# The free energy of LiN₂: bounds proved in Lean

## Problem

I want rigorous lower and upper bounds on the Helmholtz free energy of the cluster LiN₂ in a cavity, −T log Tr exp(−H/T), in hartree. The temperature T is 0.074 hartree, and the trace runs over all states of exactly 17 electrons, with all their spin states. A hard wall, on which the wave function vanishes, keeps the electrons inside a box about the origin, where |x|, |y| and |z| are below 6.7, 9.4 and 9.1 bohr. Otherwise the Hamiltonian is the nonrelativistic Coulomb one, with fixed point nuclei, and the energy includes their repulsion. The Lean file below gives their positions in bohr.

## Result

The exact value is between -122.9303 and -116.3267. The bounds differ by 5.4% of the size of the lower one.

## The claim in Lean 4

```lean
import Mathlib

open MeasureTheory

abbrev Space := EuclideanSpace ℝ (Fin 3)

/-- `N` quantum particles: their masses, their potential energy, and a condition on their wave function. -/
structure Particles (N : ℕ) where
  mass : Fin N → ℝ
  potential : (Fin N → Space) → ℝ
  Allowed : ((Fin N → Space) → ℝ) → Prop

def Particles.IsState {N : ℕ} (S : Particles N) (ψ : (Fin N → Space) → ℝ) : Prop :=
  ContDiff ℝ (⊤ : ℕ∞) ψ ∧ HasCompactSupport ψ ∧ S.Allowed ψ ∧ ∫ x, ψ x ^ 2 = 1

noncomputable def kinetic {N : ℕ} (mass : Fin N → ℝ) (ψ : (Fin N → Space) → ℝ)
    (x : Fin N → Space) : ℝ :=
  ∑ i, ∑ k, fderiv ℝ ψ x (Pi.single i (EuclideanSpace.single k 1)) ^ 2 / (2 * mass i)

noncomputable def Particles.energy {N : ℕ} (S : Particles N) (ψ : (Fin N → Space) → ℝ) : ℝ :=
  ∫ x, (kinetic S.mass ψ x + S.potential x * ψ x ^ 2)

noncomputable def Particles.groundEnergy {N : ℕ} (S : Particles N) : ℝ :=
  sInf (S.energy '' {ψ | S.IsState ψ})

/-- The Pauli principle for electrons, of which the first `up` have spin up and the rest spin down. -/
def Pauli {N : ℕ} (up : ℕ) (ψ : (Fin N → Space) → ℝ) : Prop :=
  ∀ i j : Fin N, i ≠ j → (i.val < up ↔ j.val < up) → ∀ x, ψ (x ∘ Equiv.swap i j) = -ψ x

/-- The Coulomb energy of electrons at `x`, among nuclei given as (charge, position). -/
noncomputable def coulomb {N : ℕ} (nuclei : List (ℝ × Space)) (x : Fin N → Space) : ℝ :=
  ∑ i, ((∑ j ∈ Finset.Iio i, 1 / ‖x i - x j‖) - (nuclei.map fun n => n.1 / ‖x i - n.2‖).sum)

/-- The Coulomb repulsion of the nuclei, with each pair counted once. -/
noncomputable def nuclearRepulsion : List (ℝ × Space) → ℝ
  | [] => 0
  | n :: rest => (rest.map fun m => n.1 * m.1 / ‖n.2 - m.2‖).sum + nuclearRepulsion rest

/-- `N` electrons, `up` of them with spin up, among fixed nuclei. -/
noncomputable def molecule (N up : ℕ) (nuclei : List (ℝ × Space)) : Particles N where
  mass _ := 1
  potential x := coulomb nuclei x + nuclearRepulsion nuclei
  Allowed := Pauli up

/-- The same particles, with a further condition on their wave function. -/
def Particles.restrict {N : ℕ} (S : Particles N) (P : ((Fin N → Space) → ℝ) → Prop) : Particles N :=
  { S with Allowed := fun ψ => S.Allowed ψ ∧ P ψ }

/-- The same particles, with `V` added to their potential energy. -/
def Particles.perturb {N : ℕ} (S : Particles N) (V : (Fin N → Space) → ℝ) : Particles N :=
  { S with potential := fun x => S.potential x + V x }

/-- The energy levels, by the min-max principle. They are counted from 0, with multiplicity. -/
noncomputable def Particles.level {N : ℕ} (S : Particles N) (k : ℕ) : ℝ :=
  sInf {E | ∃ ψ : Fin (k + 1) → (Fin N → Space) → ℝ, ∀ c : Fin (k + 1) → ℝ, ∑ a, c a ^ 2 = 1 →
    S.IsState (∑ a, c a • ψ a) ∧ S.energy (∑ a, c a • ψ a) ≤ E}

noncomputable def mean {N : ℕ} (f ψ : (Fin N → Space) → ℝ) : ℝ :=
  ∫ x, f x * ψ x ^ 2

/-- The value of `A` in the ground state, or its least value if there are several: the lower limit of
`A ψ` as the energy of `ψ` tends to the lowest. -/
noncomputable def Particles.groundValue {N : ℕ} (S : Particles N) (A : ((Fin N → Space) → ℝ) → ℝ) : ℝ :=
  sSup {a | ∃ ε > 0, ∀ ψ, S.IsState ψ → S.energy ψ ≤ S.groundEnergy + ε → a ≤ A ψ}

/-- The same particles, kept inside `region` by a hard wall. -/
def Particles.confine {N : ℕ} (S : Particles N) (region : Set Space) : Particles N :=
  S.restrict fun ψ => ∀ x, ψ x ≠ 0 → ∀ i, x i ∈ region

/-- The trace of exp(-H / T), as a supremum over finite orthonormal families of states. -/
noncomputable def Particles.partitionFunction {N : ℕ} (S : Particles N) (T : ℝ) : ℝ :=
  sSup {Z | ∃ (n : ℕ) (ψ : Fin n → (Fin N → Space) → ℝ), (∀ a, S.IsState (ψ a)) ∧
    (∀ a b, a ≠ b → ∫ x, ψ a x * ψ b x = 0) ∧ Z = ∑ a, Real.exp (-S.energy (ψ a) / T)}

noncomputable def nuclei : List (ℝ × Space) :=
  [(7, !₂[0, 0, 1.878]), (7, !₂[0, 0, -0.294]), (3, !₂[0, 0, -3.697])]

def region : Set Space :=
  {r | |r 0| < 6.7 ∧ |r 1| < 9.4 ∧ |r 2| < 9.1}

noncomputable def quantity : ℝ :=
  -0.074 * Real.log (∑ up ∈ Finset.range 18,
    ((molecule 17 up nuclei).confine region).partitionFunction 0.074)

def Claim (bound : ℝ) : Prop :=
  bound ≤ quantity
```

## Numerical facts

These assertions were checked in ball arithmetic. The proof assumes them, as the proposition `Facts` about exact real numbers, with their definitions in the namespace `Numerics`. A body of `...` stands for an array in the certificate.

```python
bits = 128
def KX() -> Nat: ...
def KF() -> Nat: ...
def KZ() -> Nat: ...
def nx() -> Nat: ...
def nz() -> Nat: ...
def NA() -> Nat: ...
def nP(i0: Nat) -> Nat: ...
def nM(i0: Nat) -> Nat: ...
def mM(i0: Nat) -> Nat: ...
def PX() -> Nat: ...
def QX() -> Nat: ...
def MX() -> Nat: ...
def NO() -> Nat: ...
def NS() -> Nat: ...
def FX() -> Nat: ...
def FZ() -> Nat: ...
def NC() -> Nat: ...
def NW() -> Nat: ...
def NV() -> Nat: ...
def LX() -> Nat: ...
def ND() -> Nat: ...
def NG() -> Nat: ...
def pa(i0: Nat, i1: Nat) -> Nat: ...
def cnt(i0: Nat, i1: Nat) -> Nat: ...
def ofs(i0: Nat, i1: Nat) -> Nat: ...
def fsx(i0: Nat) -> Nat: ...
def fsz(i0: Nat) -> Nat: ...
def ci(i0: Nat) -> Nat: ...
def cj(i0: Nat) -> Nat: ...
def wc(i0: Nat) -> Nat: ...
def wk(i0: Nat) -> Nat: ...
def ws(i0: Nat) -> Nat: ...
def nl(i0: Nat) -> Nat: ...
def vo(i0: Nat) -> Nat: ...
def wv(i0: Nat) -> Nat: ...
def wn(i0: Nat) -> Nat: ...
def wo(i0: Nat) -> Nat: ...
def vsrc(i0: Nat) -> Nat: ...
def vsw(i0: Nat) -> Nat: ...
def swb(i0: Nat, i1: Nat) -> Nat: ...
def tri(i0: Nat, i1: Nat) -> Nat: ...
def wsw(i0: Nat) -> Nat: ...
def ex(i0: Nat) -> Real: ...
def ez(i0: Nat) -> Real: ...
def lx(i0: Nat) -> Real: ...
def lz(i0: Nat) -> Real: ...
def ax(i0: Nat, i1: Nat) -> Real: ...
def bz(i0: Nat, i1: Nat, i2: Nat) -> Real: ...
def bmax(i0: Nat, i1: Nat) -> Real: ...
def BX(i0: Nat) -> Real: ...
def BY(i0: Nat) -> Real: ...
def capy(i0: Nat) -> Real: ...
def Ux(i0: Nat, i1: Nat, i2: Nat) -> Real: ...
def Uy(i0: Nat, i1: Nat, i2: Nat) -> Real: ...
def Uz(i0: Nat, i1: Nat) -> Real: ...
def Thx(i0: Nat, i1: Nat, i2: Nat) -> Real: ...
def Thy(i0: Nat, i1: Nat, i2: Nat) -> Real: ...
def Thz(i0: Nat, i1: Nat) -> Real: ...
def ahxd(i0: Nat, i1: Nat, i2: Nat) -> Real: ...
def ahyd(i0: Nat, i1: Nat, i2: Nat) -> Real: ...
def ahzd(i0: Nat, i1: Nat, i2: Nat) -> Real: ...
def prx(i0: Nat, i1: Nat, i2: Nat) -> Real: ...
def pry(i0: Nat, i1: Nat, i2: Nat) -> Real: ...
def prz(i0: Nat, i1: Nat, i2: Nat) -> Real: ...
def tt(i0: Nat) -> Real: ...
def ct(i0: Nat) -> Real: ...
def thx(i0: Nat) -> Real: ...
def thz(i0: Nat) -> Real: ...
def om0(i0: Nat) -> Real: ...
def px(i0: Nat) -> Real: ...
def pz(i0: Nat) -> Real: ...
def om(i0: Nat) -> Real: ...
def cw(i0: Nat) -> Real: ...
def kap(i0: Nat) -> Real: ...
def aw(i0: Nat, i1: Nat) -> Real: ...
def pw(i0: Nat, i1: Nat) -> Real: ...
def chid(i0: Nat, i1: Nat, i2: Nat) -> Real: ...
def chs(i0: Nat) -> Real: ...
def ssg(i0: Nat, i1: Nat, i2: Nat) -> Real: ...
def Rd(i0: Nat, i1: Nat, i2: Nat) -> Real: ...
def Od(i0: Nat, i1: Nat, i2: Nat) -> Real: ...
def Zd(i0: Nat, i1: Nat, i2: Nat) -> Real: ...
def Dxd(i0: Nat, i1: Nat) -> Real: ...
def Dzd(i0: Nat, i1: Nat) -> Real: ...
def Ed(i0: Nat, i1: Nat, i2: Nat) -> Real: ...
def ed(i0: Nat, i1: Nat) -> Real: ...
def chem() -> Real: ...
@table(KF())
def wdx(k: Nat) -> Real:
    return ex(k+1)-ex(k)
@table(KZ())
def wdz(k: Nat) -> Real:
    return ez(k+1)-ez(k)
@table(KF())
def cnx(k: Nat) -> Real:
    return (ex(k+1)+ex(k))/2
@table(KZ())
def cnz(k: Nat) -> Real:
    return (ez(k+1)+ez(k))/2
def mi(s: Nat, k: Nat) -> Nat:
    return KX()+k if s == 0 else KX()-1-k
def mr(s: Nat, k: Nat) -> Nat:
    return k if s == 0 else KF()-1-k
def s1(b: Nat, t: Nat) -> Real:
    return -1 if b*t == 1 else 1
assert KF() == 2*KX() and 0 < KX() and 0 < KZ() and KF()*KF()*KZ() <= 1000000000
assert all(cnx(mi(1,k)) == -cnx(mi(0,k)) and wdx(mi(1,k)) == wdx(mi(0,k)) and lx(mi(1,k)) == lx(mi(0,k)) for k in range(KX()))
assert ex(0) <= -9.4 and 9.4 <= ex(KF()) and all(0 < wdx(k) and wdx(k) <= 0.4 and 0 <= lx(k) and 0 < 0.49993-lx(k)*wdx(k)**2/9.61 for k in range(KF()))
assert all(abs(cnx(k)) <= 9.5 for k in range(KF()))
def rsx(k: Nat) -> Real:
    return wdx(k)/2/(0.49993-lx(k)*wdx(k)**2/9.61) if k < KF() else 0
@table(KF()+1)
def lkx(j: Nat) -> Real:
    return 1/(rsx(j)+(0 if j == 0 else rsx(j-1)))
@table(KF(), KF()+1)
def dfx(k: Nat, j: Nat) -> Real:
    return ((real(1) if k == j else 0)-(real(1) if k+1 == j else 0))/sqrt(wdx(k))
@table(KF(), KF())
def Tfx(k: Nat, l: Nat) -> Real:
    return sum(lkx(j)*dfx(k,j)*dfx(l,j) for j in range(KF()+1))
@table(FX(), KF())
def gx(i: Nat, k: Nat) -> Real:
    return exp(-tt(fsx(i))*(2*(cnx(k)-px(i))**2+wdx(k)**2/12))
assert ez(0) <= -9.1 and 9.1 <= ez(KZ()) and all(0 < wdz(k) and wdz(k) <= 0.4 and 0 <= lz(k) and 0 < 0.49993-lz(k)*wdz(k)**2/9.61 for k in range(KZ()))
assert all(abs(cnz(k)) <= 9.5 for k in range(KZ()))
def rsz(k: Nat) -> Real:
    return wdz(k)/2/(0.49993-lz(k)*wdz(k)**2/9.61) if k < KZ() else 0
@table(KZ()+1)
def lkz(j: Nat) -> Real:
    return 1/(rsz(j)+(0 if j == 0 else rsz(j-1)))
@table(KZ(), KZ()+1)
def dfz(k: Nat, j: Nat) -> Real:
    return ((real(1) if k == j else 0)-(real(1) if k+1 == j else 0))/sqrt(wdz(k))
@table(KZ(), KZ())
def Tfz(k: Nat, l: Nat) -> Real:
    return sum(lkz(j)*dfz(k,j)*dfz(l,j) for j in range(KZ()+1))
@table(FZ(), KZ())
def gz(i: Nat, k: Nat) -> Real:
    return exp(-tt(fsz(i))*(2*(cnz(k)-pz(i))**2+wdz(k)**2/12))
@table(2, KX(), KX())
def Tx(b: Nat, k: Nat, l: Nat) -> Real:
    return sum(s1(b,s)*s1(b,t)*Tfx(mi(s,k),mi(t,l)) for s in range(2) for t in range(2))/2-(0.000000001 if k == l else 0)
assert psd(2*KX(), lambda i, j: Tfx(mi(i//KX(),i%KX()),mi(j//KX(),j%KX()))-sum(s1(b,i//KX())*s1(b,j//KX())*Tx(b,i%KX(),j%KX()) for b in range(2))/2)
@table(2, NA(), nx(), nx())
def ahx(b: Nat, m: Nat, p: Nat, q: Nat) -> Real:
    return ahxd(b,m,tri(min(p,q),max(p,q)))
def ahy(b: Nat, m: Nat, p: Nat, q: Nat) -> Real:
    return ahyd(b,m,tri(min(p,q),max(p,q)))
def ahz(t: Nat, m: Nat, p: Nat, q: Nat) -> Real:
    return ahzd(t,m,tri(min(p,q),max(p,q)))
def a0x(b: Nat, m: Nat, i: Nat, j: Nat) -> Real:
    return ax(m,i) if i == j else 0
def a0y(b: Nat, m: Nat, i: Nat, j: Nat) -> Real:
    return ahx(b//2,m,i//nx(),j//nx())*ahx(b%2,m,i%nx(),j%nx())
def a0z(t: Nat, m: Nat, i: Nat, j: Nat) -> Real:
    return bz(t,m,i) if i == j else 0
@table(4, nx()*nx(), nx()*nx())
def Ty(b: Nat, i: Nat, j: Nat) -> Real:
    return (Thx(b//2,i//nx(),j//nx()) if i%nx() == j%nx() else 0)+(Thx(b%2,i%nx(),j%nx()) if i//nx() == j//nx() else 0)
def aUx(b: Nat, m: Nat, i: Nat, p: Nat) -> Real:
    return ax(m,i)*Ux(b,i,p)
def aUz(t: Nat, m: Nat, i: Nat, p: Nat) -> Real:
    return bz(t,m,i)*Uz(i,p)
@table(4, NA(), PX(), nx(), nx())
def aU1(b: Nat, m: Nat, p: Nat, i: Nat, j: Nat) -> Real:
    return sum(ahx(b%2,m,j,k)*Uy(b,k+nx()*i,p) for k in range(nx()))
@table(4, NA(), nx()*nx(), PX())
def aUy(b: Nat, m: Nat, i: Nat, p: Nat) -> Real:
    return sum(ahx(b//2,m,i//nx(),k)*aU1(b,m,p,k,i%nx()) for k in range(nx()))
@table(2, KX(), KX())
def UUx(b: Nat, i: Nat, j: Nat) -> Real:
    return sum(Ux(b,i,p)*Ux(b,j,p) for p in range(nx()))
def emx(b: Nat, m: Nat, i: Nat, j: Nat) -> Real:
    return prx(b,m,0)*a0x(b,m,i,j)+prx(b,m,1)*(Tx(b,i,j)-(0.85 if i == j else 0))+prx(b,m,2)*UUx(b,i,j)
@table(2, KX(), KX())
def EEx(b: Nat, i: Nat, j: Nat) -> Real:
    return sum(capy(m)*BX(m)*emx(b,m,i,j) for m in range(NA()))
@table(2, nx(), KX())
def ESx(b: Nat, p: Nat, j: Nat) -> Real:
    return sum((EEx(b,j,k)+EEx(b,k,j))*Ux(b,k,p) for k in range(KX()))
@table(2, nx(), nx())
def EMx(b: Nat, p: Nat, q: Nat) -> Real:
    return (0.85 if p == q else 0)-Thx(b,p,q)-sum(ESx(b,p,k)*Ux(b,k,q) for k in range(KX()))/2
@table(2, KX(), nx())
def EZx(b: Nat, j: Nat, p: Nat) -> Real:
    return ESx(b,p,j)+sum(EMx(b,p,q)*Ux(b,j,q) for q in range(nx()))
assert all(psd(nx(), lambda p, q: (real(1) if p == q else 0)-sum(Ux(b,k,p)*Ux(b,k,q) for k in range(KX()))) for b in range(2))
assert all(psd(KX()+nx(), lambda i, j: (emx(b,m,i,j)-a0x(b,m,i,j) if j < KX() else -2*aUx(b,m,i,j-KX())) if i < KX() else (0 if j < KX() else ahx(b,m,i-KX(),j-KX())-sum(Ux(b,k,i-KX())*aUx(b,m,k,j-KX()) for k in range(KX())))) for b in range(2) for m in range(NA()))
assert all(psd(KX(), lambda i, j: Tx(b,i,j)-EEx(b,i,j)-(0.85 if i == j else 0)+sum(Ux(b,i,p)*EZx(b,j,p) for p in range(nx()))) for b in range(2))
assert all(psd(nx(), lambda p, q: Thx(b,p,q)) and all(psd(nx(), lambda p, q: ahx(b,m,p,q)) and psd(nx(), lambda p, q: (BX(m) if p == q else 0)-ahx(b,m,p,q)) for m in range(NA())) for b in range(2))
@table(4, nx()*nx(), nx()*nx())
def UUy(b: Nat, i: Nat, j: Nat) -> Real:
    return sum(Uy(b,i,p)*Uy(b,j,p) for p in range(nP(b)))
def emy(b: Nat, m: Nat, i: Nat, j: Nat) -> Real:
    return pry(b,m,0)*a0y(b,m,i,j)+pry(b,m,1)*(Ty(b,i,j)-(0.85 if i == j else 0))+pry(b,m,2)*UUy(b,i,j)
@table(4, nx()*nx(), nx()*nx())
def EEy(b: Nat, i: Nat, j: Nat) -> Real:
    return sum(capy(m)*emy(b,m,i,j) for m in range(NA()))
@table(4, PX(), nx()*nx())
def ESy(b: Nat, p: Nat, j: Nat) -> Real:
    return sum((EEy(b,j,k)+EEy(b,k,j))*Uy(b,k,p) for k in range(nx()*nx()))
@table(4, PX(), PX())
def EMy(b: Nat, p: Nat, q: Nat) -> Real:
    return (0.85 if p == q else 0)-Thy(b,p,q)-sum(ESy(b,p,k)*Uy(b,k,q) for k in range(nx()*nx()))/2
@table(4, nx()*nx(), PX())
def EZy(b: Nat, j: Nat, p: Nat) -> Real:
    return ESy(b,p,j)+sum(EMy(b,p,q)*Uy(b,j,q) for q in range(nP(b)))
assert all(psd(nP(b), lambda p, q: (real(1) if p == q else 0)-sum(Uy(b,k,p)*Uy(b,k,q) for k in range(nx()*nx()))) for b in range(4))
assert all(psd(nx()*nx()+nP(b), lambda i, j: (emy(b,m,i,j)-a0y(b,m,i,j) if j < nx()*nx() else -2*aUy(b,m,i,j-nx()*nx())) if i < nx()*nx() else (0 if j < nx()*nx() else ahy(b,m,i-nx()*nx(),j-nx()*nx())-sum(Uy(b,k,i-nx()*nx())*aUy(b,m,k,j-nx()*nx()) for k in range(nx()*nx())))) for b in range(4) for m in range(NA()))
assert all(psd(nx()*nx(), lambda i, j: Ty(b,i,j)-EEy(b,i,j)-(0.85 if i == j else 0)+sum(Uy(b,i,p)*EZy(b,j,p) for p in range(nP(b)))) for b in range(4))
assert all(psd(nP(b), lambda p, q: Thy(b,p,q)) and all(psd(nP(b), lambda p, q: ahy(b,m,p,q)) and psd(nP(b), lambda p, q: (BY(m) if p == q else 0)-ahy(b,m,p,q)) for m in range(NA())) for b in range(4))
@table(KZ(), KZ())
def UUz(i: Nat, j: Nat) -> Real:
    return sum(Uz(i,p)*Uz(j,p) for p in range(nz()))
def emz(b: Nat, m: Nat, i: Nat, j: Nat) -> Real:
    return prz(b,m,0)*a0z(b,m,i,j)+prz(b,m,1)*(Tfz(i,j)-(0.85 if i == j else 0))+prz(b,m,2)*UUz(i,j)
@table(KZ(), KZ())
def EEz(i: Nat, j: Nat) -> Real:
    return sum(BY(m)*emz(b,m,i,j) for b in range(3) for m in range(NA()))
@table(nz(), KZ())
def ESz(p: Nat, j: Nat) -> Real:
    return sum((EEz(j,k)+EEz(k,j))*Uz(k,p) for k in range(KZ()))
@table(nz(), nz())
def EMz(p: Nat, q: Nat) -> Real:
    return (0.85 if p == q else 0)-Thz(p,q)-sum(ESz(p,k)*Uz(k,q) for k in range(KZ()))/2
@table(KZ(), nz())
def EZz(j: Nat, p: Nat) -> Real:
    return ESz(p,j)+sum(EMz(p,q)*Uz(j,q) for q in range(nz()))
assert psd(nz(), lambda p, q: (real(1) if p == q else 0)-sum(Uz(k,p)*Uz(k,q) for k in range(KZ())))
assert all(psd(KZ()+nz(), lambda i, j: (emz(b,m,i,j)-a0z(b,m,i,j) if j < KZ() else -2*aUz(b,m,i,j-KZ())) if i < KZ() else (0 if j < KZ() else ahz(b,m,i-KZ(),j-KZ())-sum(Uz(k,i-KZ())*aUz(b,m,k,j-KZ()) for k in range(KZ())))) for b in range(3) for m in range(NA()))
assert psd(KZ(), lambda i, j: Tfz(i,j)-EEz(i,j)-(0.85 if i == j else 0)+sum(Uz(i,p)*EZz(j,p) for p in range(nz())))
assert all(psd(KX(), lambda i, j: Tx(b,i,j)) for b in range(2))
assert all(0 <= BX(m) and 0 <= BY(m) and sum(bmax(t,m) for t in range(3)) <= capy(m) and all(0 <= ax(m,k) and ax(m,k) <= BX(m) for k in range(KX())) and all(0 <= bz(t,m,k) and bz(t,m,k) <= bmax(t,m) for t in range(3) for k in range(KZ())) for m in range(NA()))
def sgr(k: Nat) -> Real:
    return 0.00001*(exp(0.00002*k)-1)
assert 1100 <= sgr(NG()+1) and all(sum(ct(s)*exp(-tt(s)*sgr(k)) for s in range(NS())) <= 1/sqrt(1.00002*sgr(k+1)+0.0000000001) for k in range(NG()+1))
assert all(0 <= tt(s) and 0 <= ct(s) and 0 <= om0(s) and om0(s)*(thx(s)*thx(s)*thz(s)) <= ct(s) for s in range(NS()))
assert all(sum(sum(gx(i,mr(t,k))*gx(i,mr(t,l)) for t in range(2)) if fsx(i) == s else 0 for i in range(FX())) <= thx(s)*exp(-tt(s)*((cnx(k)-cnx(l))**2+(wdx(k)**2+wdx(l)**2)/12)) for k in range(KF()) for l in range(KF()) for s in range(NS()))
assert all(sum(gz(i,k)*gz(i,l) if fsz(i) == s else 0 for i in range(FZ())) <= thz(s)*exp(-tt(s)*((cnz(k)-cnz(l))**2+(wdz(k)**2+wdz(l)**2)/12)) for k in range(KZ()) for l in range(KZ()) for s in range(NS()))
def wi(w: Nat) -> Nat:
    return ci(wc(w))
def wj(w: Nat) -> Nat:
    return cj(wc(w))
assert all(wi(w) < FX() and wj(w) < FX() and wk(w) < FZ() and ws(w) < NS() and fsx(wi(w)) == ws(w) and fsx(wj(w)) == ws(w) and fsz(wk(w)) == ws(w) and om(w) <= om0(ws(w)) for w in range(NW()))
assert all(w == u or wi(w) != wi(u) or wj(w) != wj(u) or wk(w) != wk(u) for w in range(NW()) for u in range(NW()))
assert all(0 <= om(w) and 0 < kap(w) and 2*sum(pw(w,l) for l in range(nl(w))) <= 1 and all(0 < aw(w,l) and 0 < pw(w,l) and wv(vo(w)+l) == w for l in range(nl(w))) for w in range(NW()))
assert all(wo(k)+wn(k) <= NW() and all((wk(w) == k and wo(k) <= w and w < wo(k)+wn(k)) or (wk(w) != k and (w < wo(k) or wo(k)+wn(k) <= w)) for w in range(NW())) for k in range(FZ()))
assert all(ofs(b,p)+cnt(b,p) <= mM(b) and all((pa(b,a) == p and ofs(b,p) <= a and a < ofs(b,p)+cnt(b,p)) or (pa(b,a) != p and (a < ofs(b,p) or ofs(b,p)+cnt(b,p) <= a)) for a in range(mM(b))) for b in range(4) for p in range(nP(b)))
assert all(nM(b) <= nP(b) and all(pa(b,a) < nM(b) for a in range(mM(b))) for b in range(4))
assert all(psd(mM(b), lambda a, c: (real(1) if a == c else 0)-(sum(Zd(b,a,r)*Zd(b,c,r) for r in range(nz())) if pa(b,a) == pa(b,c) else 0)) and psd(mM(b), lambda n, k: (real(1) if n == k else 0)-sum(Ed(b,n,a)*Ed(b,k,a) for a in range(mM(b)))) for b in range(4))
def Dx(m: Nat, x: Nat, y: Nat) -> Real:
    return Dxd(m,tri(min(x,y),max(x,y)))
def Dz(m: Nat, z: Nat) -> Real:
    return Dzd(m,z)
@table(3, FX(), KX())
def GS(e: Nat, i: Nat, x: Nat) -> Real:
    return gx(i,mi(0,x))**e+gx(i,mi(1,x))**e
@table(3, NW())
def co(t: Nat, w: Nat) -> Real:
    return om(w)*cw(w) if t == 0 else (-om(w)/2 if t == 1 else om(w)/(4*kap(w)))
def po(t: Nat) -> Nat:
    return 2 if t == 1 else 1
@table(3, KX(), KX(), FZ())
def CW(t: Nat, x: Nat, y: Nat, k: Nat) -> Real:
    return sum(co(t,wo(k)+u)*(GS(po(t),wi(wo(k)+u),x)*GS(po(t),wj(wo(k)+u),y)) for u in range(wn(k)))
@table(3, KZ(), FZ())
def GZ(t: Nat, z: Nat, k: Nat) -> Real:
    return gz(k,z)**po(t)
def fld(t: Nat, x: Nat, y: Nat, z: Nat) -> Real:
    return sum(CW(t,x,y,k)*GZ(t,z,k) for k in range(FZ()))
@table(KX(), KX(), NA())
def axy(x: Nat, y: Nat, m: Nat) -> Real:
    return ax(m,x)*ax(m,y)
def ref(t: Nat, x: Nat, y: Nat, z: Nat) -> Real:
    return sum(axy(x,y,m)*bz(t,m,z) for m in range(NA()))
@table(3)
def Zn(A: Nat) -> Real:
    return (real(3) if A == 2 else 7)*1.00001
@table(3)
def Rn(A: Nat) -> Real:
    return 1.878 if A == 0 else (-0.294 if A == 1 else -3.697)
def cellq(t: Nat, c: Real, h: Real) -> Real:
    return c**2 if t == 0 else (max(abs(c)-h/2, 0)**2 if t == 1 else ((c*h)**2 if t == 2 else h**2))
@table(4, KX(), KX())
def qxy(t: Nat, x: Nat, y: Nat) -> Real:
    return cellq(t,cnx(mi(0,x)),wdx(mi(0,x)))+cellq(t,cnx(mi(0,y)),wdx(mi(0,y)))
@table(4, 3, KZ())
def qz(t: Nat, A: Nat, z: Nat) -> Real:
    return cellq(t,cnz(z)-Rn(A),wdz(z))
def pwc(x: Nat, y: Nat, z: Nat) -> Real:
    H = qxy(3,x,y)+qz(3,0,z)
    @table(3)
    def r(A: Nat) -> Real:
        return sqrt(qxy(0,x,y)+qz(0,A,z)+0.000000000009)
    @table(3)
    def m(A: Nat) -> Real:
        return sqrt(qxy(1,x,y)+qz(1,A,z)+0.000000000009)
    @table(3)
    def e(A: Nat) -> Real:
        return 0.35*(qxy(2,x,y)+qz(2,A,z))+1.3125*H**2
    @table(3)
    def v(A: Nat) -> Real:
        return sqrt(e(A))/(m(A)*r(A)*(r(A)+m(A)))
    la = min(min(lx(mi(0,x)),lx(mi(0,y))),lz(z))
    sc = 0.999*(la-5.5-sum(Zn(A)/m(A) for A in range(3)))/sum(Zn(A)*v(A) for A in range(3))
    @table(3)
    def t(A: Nat) -> Real:
        return sc*v(A)
    U = sum(Zn(A)*(1/r(A)+((m(A)+2*r(A))*e(A)/(m(A)*(r(A)+m(A))**2)-0.0833*H)/(2*r(A)**3)+e(A)/(m(A)*r(A)*(r(A)+m(A)))**2/t(A)) for A in range(3))
    W = fld(2,x,y,z)
    d = ref(0,x,y,z)+fld(0,x,y,z)+fld(1,x,y,z)-U-0.14
    k = ref(1,x,y,z)-0.06*W+d
    D = sum(Dx(j+1,x,y)*Dz(j+1,z) for j in range(ND()))
    return real(1) if all(0 < t(A) for A in range(3)) and 5.5+sum(Zn(A)*(1/m(A)+t(A)) for A in range(3)) <= la and 0 < k and d**2 <= (d-D)*k and W <= ref(2,x,y,z) else 0
assert all(wsw(w) < NW() and wsw(wsw(w)) == w and wi(wsw(w)) == wj(w) and wj(wsw(w)) == wi(w) and wk(wsw(w)) == wk(w) and om(wsw(w)) == om(w) and cw(wsw(w)) == cw(w) and kap(wsw(w)) == kap(w) for w in range(NW())) and all(y < x or all(0 < pwc(x,y,z) for z in range(KZ())) for x in range(KX()) for y in range(KX()))
assert all(Dx(0,x,y) == 1 for x in range(KX()) for y in range(KX())) and all(Dz(0,z) == 1 for z in range(KZ()))
@table(4, QX(), KX(), nx())
def Y1(b: Nat, p: Nat, y: Nat, i: Nat) -> Real:
    return sum(Ux(b%2,y,j)*Uy(b,j+nx()*i,p) for j in range(nx()))
@table(4, QX(), KX(), KX())
def Yf(b: Nat, p: Nat, x: Nat, y: Nat) -> Real:
    return sum(Ux(b//2,x,i)*Y1(b,p,y,i) for i in range(nx()))
@table(ND()+1, 4, QX(), QX())
def DY0(m: Nat, b: Nat, p: Nat, q: Nat) -> Real:
    return sum(Dx(m,x,y)*Yf(b,p,x,y)*Yf(b,q,x,y) for x in range(KX()) for y in range(KX())) if p <= q and q < nM(b) else 0
@table(ND()+1, nz(), nz())
def DZ0(m: Nat, r: Nat, s: Nat) -> Real:
    return sum(Uz(z,r)*Dz(m,z)*Uz(z,s) for z in range(KZ()))
@table(ND()+1, 4, MX(), nz())
def DZ1(m: Nat, b: Nat, a: Nat, r: Nat) -> Real:
    return sum(DZ0(m,r,s)*Zd(b,a,s) for s in range(nz()))
def DG(m: Nat, b: Nat, a: Nat, c: Nat) -> Real:
    return DY0(m,b,min(pa(b,a),pa(b,c)),max(pa(b,a),pa(b,c)))*sum(Zd(b,a,r)*DZ1(m,b,c,r) for r in range(nz()))
@table(4, MX(), MX())
def Gr(b: Nat, a: Nat, c: Nat) -> Real:
    return DG(0,b,a,c)
@table(FZ(), nz(), nz())
def GZ0(k: Nat, r: Nat, s: Nat) -> Real:
    return sum(Uz(z,r)*gz(k,z)*Uz(z,s) for z in range(KZ()))
@table(FZ(), nz(), 4, MX())
def GZ1(k: Nat, r: Nat, b: Nat, a: Nat) -> Real:
    return sum(GZ0(k,r,s)*Zd(b,a,s) for s in range(nz()))
@table(FX(), 2, 2, KX())
def gp(i: Nat, b: Nat, c: Nat, x: Nat) -> Real:
    return (gx(i,mi(0,x))+s1(b,1)*s1(c,1)*gx(i,mi(1,x)))/2
@table(FX(), 2, 2, nx(), nx())
def GX(i: Nat, b: Nat, c: Nat, j: Nat, k: Nat) -> Real:
    return sum(Ux(b,x,j)*gp(i,b,c,x)*Ux(c,x,k) for x in range(KX()))
@table(FX(), 2, 4, QX(), nx(), nx())
def A1(i: Nat, b: Nat, c: Nat, q: Nat, j: Nat, k: Nat) -> Real:
    return sum(GX(i,b,c//2,j,u)*Uy(c,k+nx()*u,q) for u in range(nx()))
@table(FX(), 4, 2, PX(), nx(), nx())
def A2(i: Nat, b: Nat, c: Nat, p: Nat, j: Nat, k: Nat) -> Real:
    return sum(Uy(b,u+nx()*j,p)*GX(i,b%2,c,u,k) for u in range(nx()))
@table(NC(), 4, PX(), 4, QX())
def AC(n: Nat, b: Nat, p: Nat, c: Nat, q: Nat) -> Real:
    return sum(A2(cj(n),b,c%2,p,j,k)*A1(ci(n),b//2,c,q,j,k) for j in range(nx()) for k in range(nx())) if p < nP(b) and q < nM(c) else 0
@table(2, NV(), 4, MX())
def vec(t: Nat, v: Nat, b: Nat, a: Nat) -> Real:
    return sum(Rd(v,b,i)*Od(b,i,a) for i in range(NO())) if t == 1 else chid(vsrc(v),swb(vsw(v),b),a)*chs(vsrc(v))*ssg(vsw(v),b,a)
@table(2, NV(), nz(), 4, QX())
def t1(t: Nat, v: Nat, r: Nat, b: Nat, q: Nat) -> Real:
    return sum(vec(t,v,b,ofs(b,q)+k)*GZ1(wk(wv(v)),r,b,ofs(b,q)+k) for k in range(cnt(b,q)))
def t2(t: Nat, v: Nat, n: Nat, r: Nat, b: Nat, p: Nat) -> Real:
    return sum(AC(n,b,p,c,q)*t1(t,v,r,c,q) for c in range(4) for q in range(nM(c)))
@table(NV(), 4, PX(), nz())
def gP(v: Nat, b: Nat, p: Nat, r: Nat) -> Real:
    return t2(0,v,wc(wv(v)),r,b,p) if p < nP(b) else 0
@table(NV(), 4, QX(), nz())
def gQ(v: Nat, b: Nat, p: Nat, r: Nat) -> Real:
    return t2(1,v,wc(wv(v)),r,b,p) if p < nM(b) else 0
@table(2, NV(), 4, MX())
def gM(t: Nat, v: Nat, b: Nat, a: Nat) -> Real:
    return sum(Zd(b,a,r)*(gP(v,b,pa(b,a),r) if t == 0 else gQ(v,b,pa(b,a),r)) for r in range(nz()))
@table(2, NV(), 4, MX())
def Sv(t: Nat, v: Nat, b: Nat, a: Nat) -> Real:
    return sum(Gr(b,a,c)*vec(t,v,b,c) for c in range(mM(b))) if a < mM(b) else 0
@table(2, 2, NW(), LX(), LX())
def ipS(s: Nat, t: Nat, w: Nat, l: Nat, m: Nat) -> Real:
    return sum(vec(s,vo(w)+l,b,a)*Sv(t,vo(w)+m,b,a) for b in range(4) for a in range(mM(b))) if l < nl(w) and m < nl(w) else 0
@table(2, NW(), LX(), LX())
def ipG(t: Nat, w: Nat, l: Nat, m: Nat) -> Real:
    return sum(vec(t,vo(w)+l,b,a)*gM(t,vo(w)+m,b,a) for b in range(4) for a in range(mM(b))) if l < nl(w) and m < nl(w) else 0
def Cw(w: Nat, l: Nat, m: Nat) -> Real:
    return 1+2*sum(aw(w,k) for k in range(nl(w)))-aw(w,l)-aw(w,m)+(aw(w,l) if l == m else 0)
@table(NW(), LX())
def Pw(w: Nat, l: Nat) -> Real:
    return 1/aw(w,l)+(2+2*sum(aw(w,k)*(1-pw(w,k)) for k in range(nl(w)))-aw(w,l)*(1-pw(w,l)))/pw(w,l)
@table(NW(), LX(), LX())
def KA(w: Nat, l: Nat, m: Nat) -> Real:
    return kap(w)*ipG(0,w,l,m)+Cw(w,l,m)*ipS(0,0,w,l,m)/2
@table(NW(), LX(), LX())
def KB(w: Nat, l: Nat, m: Nat) -> Real:
    return kap(w)/0.06*ipG(1,w,l,m)-Cw(w,l,m)*ipS(1,1,w,l,m)/2
@table(4, MX(), NW(), LX())
def AF(b: Nat, a: Nat, w: Nat, l: Nat) -> Real:
    return ipS(1,0,w,l,l)*vec(0,vo(w)+l,b,a)-sum(KA(w,l,m)*vec(1,vo(w)+m,b,a) for m in range(nl(w))) if l < nl(w) else 0
@table(4, MX(), NW(), LX())
def AG(b: Nat, a: Nat, w: Nat, l: Nat) -> Real:
    return gM(1,vo(w)+l,b,a)+Pw(w,l)*ipS(1,1,w,l,l)/2*vec(0,vo(w)+l,b,a)+sum(KB(w,l,m)*vec(0,vo(w)+m,b,a) for m in range(nl(w))) if l < nl(w) else 0
@table(2, 4, MX(), NV())
def vT(t: Nat, b: Nat, a: Nat, v: Nat) -> Real:
    return vec(t,v,b,a)
def NN(b: Nat, a: Nat, c: Nat) -> Real:
    return sum(om(w)*sum(vT(1,b,a,vo(w)+l)*AF(b,c,w,l)-vT(0,b,a,vo(w)+l)*AG(b,c,w,l) for l in range(nl(w))) for w in range(NW()))
@table(4, PX(), nz(), NO())
def vv(b: Nat, p: Nat, r: Nat, i: Nat) -> Real:
    return sum(om(w)*sum(Rd(vo(w)+l,b,i)*gP(vo(w)+l,b,p,r) for l in range(nl(w))) for w in range(NW()))
@table(4, MX(), nz(), NA())
def WZ(b: Nat, a: Nat, s: Nat, m: Nat) -> Real:
    return sum(Zd(b,a,r)*ahz(1,m,r,s) for r in range(nz()))
@table(4, MX(), PX(), nz())
def WB(b: Nat, a: Nat, q: Nat, s: Nat) -> Real:
    return sum(ahy(b,m,pa(b,a),q)*WZ(b,a,s,m) for m in range(NA()))
@table(4, MX(), MX())
def MM(b: Nat, a: Nat, c: Nat) -> Real:
    return sum(DG(m+1,b,a,c) for m in range(ND()))+4*NN(b,a,c)-sum(WB(b,a,pa(b,c),s)*Zd(b,c,s) for s in range(nz()))-sum((ed(b,n)-0.22)*Ed(b,n,a)*Ed(b,n,c) for n in range(mM(b))) if a < mM(b) and c < mM(b) else 0
@table(4, PX(), nz(), MX())
def Rr(b: Nat, q: Nat, s: Nat, a: Nat) -> Real:
    return 2*WB(b,a,q,s)+sum(MM(b,a,ofs(b,q)+k)*Zd(b,ofs(b,q)+k,s) for k in range(cnt(b,q)))+4*sum(Od(b,i,a)*vv(b,q,s,i) for i in range(NO()))
@table(4, PX(), PX(), NA())
def ayT(b: Nat, p: Nat, q: Nat, m: Nat) -> Real:
    return ahy(b,m,p,q)
@table(nz(), nz(), NA())
def azT(r: Nat, s: Nat, m: Nat) -> Real:
    return ahz(0,m,r,s)+ahz(1,m,r,s)
def KK(b: Nat, p: Nat, r: Nat, q: Nat, s: Nat) -> Real:
    return (Thy(b,p,q) if r == s else 0)+(Thz(r,s) if p == q else 0)-(0.22 if p == q and r == s else 0)-sum(ayT(b,p,q,m)*azT(r,s,m) for m in range(NA()))+sum(Zd(b,ofs(b,p)+k,r)*Rr(b,q,s,ofs(b,p)+k) for k in range(cnt(b,p)))
assert all(psd(nP(b)*nz(), lambda i, j: KK(b,i//nz(),i%nz(),j//nz(),j%nz())) for b in range(4))
def ph(x: Real) -> Real:
    return log(1+exp((chem()-x)/0.074))
LZ = 2*(real(KF())*KF()*KZ()*(8000000000000000000000000*ph(5.5)+ph(0.99))+sum(real(nP(b))*nz() for b in range(4))*ph(0.36)+sum(ph(ed(b,n)+0.14) for b in range(4) for n in range(mM(b))))-(-sum(4*(om(w)*cw(w)**2) for w in range(NW()))/2+(49/2.172+21/5.575+21/3.403)+17*chem())/0.074
Flow = show(-0.074*LZ)
assert exp(LZ)+36 <= exp(-(-122.9303)/0.074)
def uF(i0: Nat) -> Nat: ...
def uc(i0: Nat, i1: Nat) -> Nat: ...
def ub(i0: Nat, i1: Nat) -> Nat: ...
def uNB() -> Nat: ...
def uN() -> Nat: ...
def uT() -> Nat: ...
def uW() -> Nat: ...
def uG() -> Nat: ...
def uD(i0: Nat) -> Nat: ...
def uo(i0: Nat, i1: Nat, i2: Nat) -> Nat: ...
def ua(i0: Nat, i1: Nat, i2: Nat) -> Real: ...
def ux(i0: Nat, i1: Nat, i2: Nat) -> Real: ...
def uw(i0: Nat, i1: Nat, i2: Nat) -> Real: ...
def uC(i0: Nat, i1: Nat) -> Real: ...
def urt(i0: Nat) -> Real: ...
def urc(i0: Nat) -> Real: ...
def unt(i0: Nat) -> Real: ...
def unc(i0: Nat) -> Real: ...
assert all(0 < ua(q,f,k) for q in range(2) for f in range(uF(q)) for k in range(uc(q,f))) and all(ub(m,d) < uF(d//2) for m in range(uNB()) for d in range(3))
@table(2, uF(1), uF(1), 4, 4)
def uA(q: Nat, f: Nat, g: Nat, k: Nat, l: Nat) -> Real:
    return ua(q,f,k)+ua(q,g,l)
@table(2, uF(1), uF(1), 4, 4)
def uB(q: Nat, f: Nat, g: Nat, k: Nat, l: Nat) -> Real:
    return 2*(ua(q,f,k)*ux(q,f,k)+ua(q,g,l)*ux(q,g,l))
@table(2, uF(1), uF(1), 4, 4)
def uE(q: Nat, f: Nat, g: Nat, k: Nat, l: Nat) -> Real:
    return -(ua(q,f,k)*ux(q,f,k)**2+ua(q,g,l)*ux(q,g,l)**2)
def gI(A: Real, B: Real, C: Real) -> Real:
    return sqrt(pi/A)*exp(B**2/(4*A)+C)
def gJ(t: Real, A: Real, B: Real, C: Real, D: Real, E: Real, G: Real) -> Real:
    return sqrt(pi/(D+t))*gI(A+t-t**2/(D+t),B+t*E/(D+t),C+G+E**2/(4*(D+t)))
def uO(q: Nat, f: Nat, g: Nat, t: Real, b: Real, c: Real) -> Real:
    return sum(uw(q,f,k)*uw(q,g,l)*gI(uA(q,f,g,k,l)+t,uB(q,f,g,k,l)+b,uE(q,f,g,k,l)+c) for k in range(uc(q,f)) for l in range(uc(q,g)))
def uK(q: Nat, f: Nat, g: Nat) -> Real:
    return sum(uw(q,f,k)*uw(q,g,l)*(4*ua(q,f,k)*ua(q,g,l)*(((uB(q,f,g,k,l)/(2*uA(q,f,g,k,l))-ux(q,f,k))*(uB(q,f,g,k,l)/(2*uA(q,f,g,k,l))-ux(q,g,l))+1/(2*uA(q,f,g,k,l)))*gI(uA(q,f,g,k,l),uB(q,f,g,k,l),uE(q,f,g,k,l)))) for k in range(uc(q,f)) for l in range(uc(q,g)))
def uR(q: Nat, f: Nat, g: Nat, h: Nat, i: Nat, t: Nat) -> Real:
    return sum(uw(q,f,k)*uw(q,g,l)*sum(uw(q,h,m)*uw(q,i,n)*gJ(urt(t),uA(q,f,g,k,l),uB(q,f,g,k,l),uE(q,f,g,k,l),uA(q,h,i,m,n),uB(q,h,i,m,n),uE(q,h,i,m,n)) for m in range(uc(q,h)) for n in range(uc(q,i))) for k in range(uc(q,f)) for l in range(uc(q,g)))
@table(uF(0), uF(0), uF(0), uF(0), uT())
def uRX0(f: Nat, g: Nat, h: Nat, i: Nat, t: Nat) -> Real:
    return uR(0,f,g,h,i,t) if f <= g and h <= i else 0
@table(uF(0), uF(0), uF(0), uF(0), uT())
def uRX(f: Nat, g: Nat, h: Nat, i: Nat, t: Nat) -> Real:
    return uRX0(min(f,g),max(f,g),min(h,i),max(h,i),t)
@table(uF(1), uF(1), uF(1), uF(1), uT())
def uRZ0(f: Nat, g: Nat, h: Nat, i: Nat, t: Nat) -> Real:
    return urc(t)*uR(1,f,g,h,i,t) if f <= g and h <= i else 0
def uRZ(f: Nat, g: Nat, h: Nat, i: Nat, t: Nat) -> Real:
    return uRZ0(min(f,g),max(f,g),min(h,i),max(h,i),t)
@table(uNB(), uNB(), uNB(), uNB())
def uV(m: Nat, n: Nat, r: Nat, s: Nat) -> Real:
    return sum(uRX(ub(m,0),ub(n,0),ub(r,0),ub(s,0),t)*uRX(ub(m,1),ub(n,1),ub(r,1),ub(s,1),t)*uRZ(ub(m,2),ub(n,2),ub(r,2),ub(s,2),t) for t in range(uT()))
@table(uNB(), uNB())
def uS(m: Nat, n: Nat) -> Real:
    return prod(uO(d//2,ub(m,d),ub(n,d),0,0,0) for d in range(3))
def uKin(m: Nat, n: Nat) -> Real:
    return sum(prod(uK(d//2,ub(m,d),ub(n,d)) if d == e else uO(d//2,ub(m,d),ub(n,d),0,0,0) for d in range(3)) for e in range(3))
def uL(d: Nat) -> Real:
    return 6.7 if d == 0 else (9.4 if d == 1 else 9.1)
@table(uNB(), uNB())
def uTl(m: Nat, n: Nat) -> Real:
    return sum(prod(uO(d//2,ub(m,d),ub(n,d),0,8 if d == e else real(0),-8*uL(e) if d == e else 0) for d in range(3))+prod(uO(d//2,ub(m,d),ub(n,d),0,-8 if d == e else 0,-8*uL(e) if d == e else 0) for d in range(3)) for e in range(3))
def uP(A: Nat, d: Nat) -> Real:
    return (1.878 if A == 0 else (-0.294 if A == 1 else -3.697)) if d == 2 else 0
@table(uNB(), uNB())
def uNu(m: Nat, n: Nat) -> Real:
    return sum((real(3) if A == 2 else 7)*sum(unc(t)*prod(uO(d//2,ub(m,d),ub(n,d),unt(t),2*unt(t)*uP(A,d),-unt(t)*uP(A,d)**2) for d in range(3)) for t in range(uW())) for A in range(3))
@table(uN(), uN())
def uGm(a: Nat, b: Nat) -> Real:
    return sum(uC(a,m)*uC(b,n)*uS(m,n) for m in range(uNB()) for n in range(uNB()))
@table(uN(), uN())
def uGS(n: Nat, m: Nat) -> Real:
    return (real(1) if n == m else 0)-sum(sum(uGm(n,j)*uGS(k,j) for j in range(uN()))/sum(uGS(k,i)*uGm(i,j)*uGS(k,j) for i in range(uN()) for j in range(uN()))*uGS(k,m) for k in range(n))
@table(uN())
def uNr(k: Nat) -> Real:
    return sum(uGS(k,i)*uGm(i,j)*uGS(k,j) for i in range(uN()) for j in range(uN()))
assert all(0 < uNr(k) for k in range(uN()))
@table(uN(), uNB())
def uQ(a: Nat, m: Nat) -> Real:
    return sum(uC(b,m)*uGS(a,b) for b in range(uN()))/sqrt(uNr(a))
@table(uN(), uNB(), uNB())
def uQQ(a: Nat, m: Nat, n: Nat) -> Real:
    return uQ(a,m)*uQ(a,n)
@table(uN())
def uhk(a: Nat) -> Real:
    return sum(uQQ(a,m,n)*uKin(m,n) for m in range(uNB()) for n in range(uNB()))
@table(uN())
def uht(a: Nat) -> Real:
    return sum(uQQ(a,m,n)*uTl(m,n) for m in range(uNB()) for n in range(uNB()))
@table(uN())
def uhn(a: Nat) -> Real:
    return sum(uQQ(a,m,n)*uNu(m,n) for m in range(uNB()) for n in range(uNB()))
@table(uNB(), uNB(), uN())
def uJ1(m: Nat, n: Nat, b: Nat) -> Real:
    return sum(uQQ(b,r,s)*uV(m,n,r,s) for r in range(uNB()) for s in range(uNB()))
@table(uNB(), uNB(), uN())
def uK1(m: Nat, s: Nat, b: Nat) -> Real:
    return sum(uQQ(b,n,r)*uV(m,n,r,s) for n in range(uNB()) for r in range(uNB()))
@table(uN(), uN())
def uJ(a: Nat, b: Nat) -> Real:
    return sum(uQQ(a,m,n)*uJ1(m,n,b) for m in range(uNB()) for n in range(uNB()))
@table(uN(), uN())
def uX(a: Nat, b: Nat) -> Real:
    return sum(uQQ(a,m,s)*uK1(m,s,b) for m in range(uNB()) for s in range(uNB()))
def ugr(k: Nat) -> Real:
    return 0.0000000000001*(exp(0.0001*k)-1)
def uvu(s: Real) -> Real:
    return sum(urc(t)*exp(-urt(t)*s) for t in range(uT()))
def uvl(s: Real) -> Real:
    return sum(unc(t)*exp(-unt(t)*s) for t in range(uW()))
assert all(0 <= urc(t) and 0 <= urt(t) for t in range(uT())) and all(0 <= unc(t) and 0 <= unt(t) for t in range(uW())) and uvl(0) <= 3000 and 1100 <= ugr(uG()+1)
assert all(uvl(ugr(k))*sqrt(ugr(k+1)) <= 1 and (500000 <= uvu(ugr(k+1)) or 1 <= uvu(ugr(k+1))*sqrt(ugr(k))) for k in range(uG()+1))
def ucode(u: Nat, D: Nat) -> Nat:
    return sum(2**(2*uo(u,D,i)+(1 if i < u else 0)) for i in range(17))
def uEn(u: Nat, D: Nat) -> Real:
    return 0.50005*sum(uhk(uo(u,D,i)) for i in range(17))+10000000*sum(uht(uo(u,D,i)) for i in range(17))-sum(uhn(uo(u,D,i)) for i in range(17))+sum(0 if i == j else uJ(uo(u,D,i),uo(u,D,j))-(uX(uo(u,D,i),uo(u,D,j)) if (i < u and j < u) or (u <= i and u <= j) else 0) for i in range(17) for j in range(17))/2
assert all(uD(u) <= 10000 and all(uEn(u,D) <= 0 and sum(uht(uo(u,D,i)) for i in range(17)) <= 0.000001 and all(uo(u,D,i) < uN() and all(i == j or uo(u,D,i) != uo(u,D,j) or (i < u and u <= j) or (j < u and u <= i) for j in range(17)) for i in range(17)) and all(ucode(u,D) != ucode(u,E) for E in range(D)) for D in range(uD(u))) for u in range(18))
assert exp(-(-116.3267)/0.074) < sum(0.99999*exp(-(uEn(u,D)+(49/2.172+21/5.575+21/3.403))/0.074) for u in range(18) for D in range(uD(u)))
```

The certificate's arrays, by value or by size: KX = 165; KF = 330; KZ = 623; nx = 33; nz = 56; NA = 19; nP = [89, 70, 70, 58]; nM = [40, 33, 33, 26]; mM = [386, 268, 268, 177]; PX = 89; QX = 40; MX = 386; NO = 9; NS = 12; FX = 32; FZ = 107; NC = 83; NW = 619; NV = 2316; LX = 7; ND = 33; NG = 926000; pa: 4 × 386; cnt: 4 × 89; ofs: 4 × 89; fsx = [0, 1, 1, 1, 1, 1, 2, 2, 2, 2, 3, 3, 3, 3, 4, 4, 4, 5, 5, 5, 5, 6, 6, 6, 7, 7, 7, 8, 8, 8, 9, 9]; fsz: 107; ci: 83; cj: 83; wc: 619; wk: 619; ws: 619; nl: 619; vo: 619; wv: 2316; wn: 107; wo: 107; vsrc: 2316; vsw: 2316; swb = [[0, 1, 2, 3], [0, 2, 1, 3]]; tri: 165 × 165; ex: 331; ez: 624; lx: 330; lz: 623; ax: 19 × 165; bz: 3 × 19 × 623; bmax: 3 × 19; BX = [1.08, 1.08, 1.08, 1.08, 1.08, 1.08, 1.08, 1.08, 1.08, 1.2, 1.2, 1.2, 1.2, 1.2, 1.2, 1.2, 1.2, 1.2, 1.2]; BY: 19; capy: 19; Ux: 2 × 165 × 33; Uy: 4 × 1089 × 89; Uz: 623 × 56; Thx: 2 × 33 × 33; Thy: 4 × 89 × 89; Thz: 56 × 56; ahxd: 2 × 19 × 561; ahyd: 4 × 19 × 4005; ahzd: 3 × 19 × 1596; prx: 2 × 19 × 3; pry: 4 × 19 × 3; prz: 3 × 19 × 3; tt: 12; ct: 12; thx: 12; thz: 12; om0: 12; px: 32; pz: 107; om: 619; cw: 619; kap: 619; aw: 619 × 7; pw: 619 × 7; chid: 1583 × 4 × 386; chs: 1583; ssg: 2 × 4 × 386; Rd: 2316 × 4 × 9; Od: 4 × 9 × 386; ….

The calls to `show` printed:

```text
[-122.9301195007331632028068 +/- 1.42e-6]
```

## Proof

Comments that start with `-->` or `/->` are Lean's own output: what is new in the first goal and its hypotheses before the next tactic, apart from very long entries. In them, … is a subterm that hasn't changed since that goal or hypothesis was last shown.

```lean
-- Left out here: 34 repetitive declarations (f0, f1, f2, …, f33).
noncomputable section
theorem f34 (F : Facts) : (((Real.exp Numerics.«LZ») + (36 : ℝ)) ≤ (Real.exp ((-(-(122.9303 : ℝ))) / (0.074 : ℝ)))) := F.2.2.2.2.2.2.2.2.2.2.2.2.2.2.2.2.2.2.2.2.2.2.2.2.2.2.2.2.2.2.2.2.2.2.1

-- Left out here: 6 repetitive declarations (f35, f36, f37, …, f40).
section
open Finset Matrix Function
section FA
variable {α β γ : Type} [Fintype α] [Fintype β] [Fintype γ]

def Lin (l : (α → ℝ) → ℝ) : Prop := ∃ u : α → ℝ, ∀ f, l f = ∑ a, u a * f a
lemma Lin.ev (a : α) : Lin fun f => f a := by
  classical exact ⟨fun b => if b = a then 1 else 0, by simp⟩
lemma Lin.zero : Lin fun _ : α → ℝ => 0 := ⟨0, by simp⟩
lemma Lin.mul {l : (α → ℝ) → ℝ} (c : ℝ) (h : Lin l) : Lin fun f => c * l f := by
  obtain ⟨u, h⟩ := h; exact ⟨fun a => c * u a, by simp [h, mul_sum, mul_assoc]⟩
lemma Lin.sub {l m : (α → ℝ) → ℝ} (h : Lin l) (k : Lin m) : Lin fun f => l f - m f := by
  obtain ⟨u, h⟩ := h; obtain ⟨v, k⟩ := k; /-> u : α → ℝ;  h : ∀ (f : α → ℝ), l f = ∑ a, u a * f a;  v : α → ℝ;  k : ∀ (f : α → ℝ), m f = ∑ a, v a * f a -/ exact ⟨u - v, by simp [h, k, sub_mul]⟩
lemma Lin.sum {l : β → (α → ℝ) → ℝ} (h : ∀ b, Lin (l b)) : Lin fun f => ∑ b, l b f := by
  choose u h using h; /-> u : β → α → ℝ;  h : ∀ (b : β) (f : α → ℝ), l b f = ∑ a, u b a * f a -/ exact ⟨fun a => ∑ b, u b a, fun f => by simp only [h, sum_mul]; /-> f : α → ℝ  ⊢ ∑ x, ∑ a, u x a * f a = ∑ x, ∑ i, u i x * f x -/ exact sum_comm⟩
lemma Lin.comb {l : β → (α → ℝ) → ℝ} (c : β → ℝ) (h : ∀ b, Lin (l b)) : Lin fun f => ∑ b, c b * l b f :=
  Lin.sum fun b => (h b).mul _

inductive SOS : ((α → ℝ) → ℝ) → Prop
  | sq {l} : Lin l → SOS fun f => l f ^ 2
  | add {p q} : SOS p → SOS q → SOS fun f => p f + q f
lemma SOS.of {p q : (α → ℝ) → ℝ} (h : SOS p) (e : ∀ f, p f = q f) : SOS q := funext e ▸ h
lemma SOS.nn {p : (α → ℝ) → ℝ} (h : SOS p) (f) : 0 ≤ p f := by
  induction h with
  --> a✝ : Lin l✝  ⊢ 0 ≤ (fun f => l✝ f ^ 2) f
  | sq => positivity
  --> a✝¹ : SOS p✝;  a✝ : SOS q✝;  a : 0 ≤ p✝ f;  b : 0 ≤ q✝ f  ⊢ 0 ≤ (fun f => p✝ f + q✝ f) f
  | add _ _ a b => exact add_nonneg a b
lemma SOS.mul {p : (α → ℝ) → ℝ} (h : SOS p) {c : ℝ} (hc : 0 ≤ c) : SOS fun f => c * p f := by
  induction h with
  --> h : Lin l✝  ⊢ SOS fun f => c * (fun f => l✝ f ^ 2) f
  | sq h => exact (SOS.sq (h.mul √c)).of (by simp [mul_pow, hc])
  --> a✝¹ : SOS p✝;  a✝ : SOS q✝;  a : SOS fun f => c * p✝ f;  b : SOS fun f => c * q✝ f
  --> ⊢ SOS fun f => c * (fun f => p✝ f + q✝ f) f
  | add _ _ a b => exact (a.add b).of (by simp [mul_add])
lemma SOS.sum {p : β → (α → ℝ) → ℝ} (h : ∀ b, SOS (p b)) : SOS fun f => ∑ b, p b f := by
  classical
  induction (univ : Finset β) using Finset.induction with
  --> ⊢ SOS fun f => ∑ b ∈ ∅, p b f
  | empty => exact (SOS.sq Lin.zero).of (by simp)
  --> a : β;  s : Finset β;  ha : a ∉ s;  ih : SOS fun f => ∑ b ∈ s, p b f
  --> ⊢ SOS fun f => ∑ b ∈ insert a s, p b f
  | insert a s ha ih => exact ((h a).add ih).of (by simp [ha])
lemma SOS.comp {p : (α → ℝ) → ℝ} (h : SOS p) {L : (β → ℝ) → α → ℝ} (hL : ∀ a, Lin fun f => L f a) : SOS fun f => p (L f) := by
  induction h with
  --> h : Lin l✝  ⊢ SOS fun f => (fun f => l✝ f ^ 2) (L f)
  | sq h => obtain ⟨u, h⟩ := h; /-> u : α → ℝ;  h : ∀ (f : α → ℝ), l✝ f = ∑ a, u a * f a -/ exact (SOS.sq (Lin.comb u hL)).of (by simp [h])
  --> a✝¹ : SOS p✝;  a✝ : SOS q✝;  a : SOS fun f => p✝ (L f);  b : SOS fun f => q✝ (L f)
  --> ⊢ SOS fun f => (fun f => p✝ f + q✝ f) (L f)
  | add _ _ a b => exact a.add b
def n2 (f : α → ℝ) := ∑ a, f a ^ 2
lemma n2_nn (f : α → ℝ) : 0 ≤ n2 f := by unfold n2; positivity
lemma n2_dot (f : α → ℝ) : n2 f = f ⬝ᵥ f := by simp [n2, dotProduct, sq]
lemma sos_n2 : SOS (n2 (α := α)) := SOS.sum fun a => SOS.sq (Lin.ev a)
lemma sum3 (f : α → β → γ → ℝ) : ∑ a, ∑ b, ∑ c, f a b c = ∑ c, ∑ a, ∑ b, f a b c := by
  exact (sum_congr rfl fun _ _ => sum_comm).trans sum_comm
macro "sc" : tactic => `(tactic| (refine Finset.sum_congr rfl fun _ _ => ?_))
macro "scr" : tactic => `(tactic| ((repeat' sc); try ring))
lemma n2_comb (u : β → α → ℝ) (c : β → ℝ) : n2 (fun a => ∑ b, c b * u b a) = ∑ b, ∑ b', c b * c b' * ∑ a, u b a * u b' a := by
  simp only [n2, sq, sum_mul_sum]; simp only [mul_sum]; rw [← sum3]; /-> ⊢ ∑ a, ∑ b, ∑ c_1, c a * u a c_1 * (c b * u b c_1) = ∑ x, ∑ x_1, ∑ i, c x * c x_1 * (u x i * u x_1 i) -/ scr
lemma dot2 (u v : α → ℝ) : 2 * ∑ a, u a * v a ≤ n2 u + n2 v := by
  simp only [n2, mul_sum, ← sum_add_distrib]; /-> ⊢ ∑ i, 2 * (u i * v i) ≤ ∑ x, (u x ^ 2 + v x ^ 2) -/ exact sum_le_sum fun a _ => by nlinarith [sq_nonneg (u a - v a)]
lemma bes_dual (u : β → α → ℝ) (h : ∀ c : β → ℝ, n2 (fun a => ∑ b, c b * u b a) ≤ n2 c) (f : α → ℝ) :
    n2 (fun b => ∑ a, u b a * f a) ≤ n2 f := by
  set c := fun b => ∑ a, u b a * f a
  --> ⊢ n2 c ≤ n2 f
  have := dot2 (fun a => ∑ b, c b * u b a) f
  --> this : 2 * ∑ a, (∑ b, c b * u b a) * f a ≤ (n2 fun a => ∑ b, c b * u b a) + n2 f
  have e : ∑ a, (∑ b, c b * u b a) * f a = n2 c := by
    simp only [sum_mul, mul_assoc]; rw [sum_comm]; simp only [← mul_sum, n2, sq]; /-> ⊢ ∑ x, c x * ∑ i, u x i * f i = ∑ x, c x * c x -/ rfl
  linarith [h c]

variable [DecidableEq α] {N : ℕ}
abbrev Tn (N : ℕ) (α : Type) := (Fin N → α) → ℝ
lemma sum_upd (i : Fin N) (F : (Fin N → α) → α → ℝ) : ∑ c, ∑ a, F (update c i a) (c i) = ∑ c, ∑ a, F c a := by
  simp only [← Fintype.sum_prod_type']
  --> ⊢ ∑ x, F (update x.1 i x.2) (x.1 i) = ∑ x, F x.1 x.2
  exact Fintype.sum_bijective (fun p : (Fin N → α) × α => (update p.1 i p.2, p.1 i)) (Involutive.bijective fun p => by simp) _ _ fun _ => rfl
def sl (i : Fin N) (Ψ : Tn N α) (c : Fin N → α) : α → ℝ := fun a => Ψ (update c i a)
@[simp] lemma sl_upd (i : Fin N) (Ψ : Tn N α) (c a) : sl i Ψ (update c i a) = sl i Ψ c := by ext; /-> ⊢ sl i Ψ (update c i a) x✝ = sl i Ψ c x✝ -/ simp [sl]
def rh (i : Fin N) (Ψ : Tn N α) : ((α → ℝ) → ℝ) →ₗ[ℝ] ℝ where
  toFun q := (Fintype.card α : ℝ)⁻¹ * ∑ c, q (sl i Ψ c)
  map_add' := by simp [sum_add_distrib, mul_add]
  map_smul' := by intros; simp [← mul_sum]; /-> m✝ : ℝ;  x✝ : (α → ℝ) → ℝ  ⊢ (↑(Fintype.card α))⁻¹ * (m✝ * ∑ i_1, x✝ (sl i Ψ i_1)) = m✝ * ((↑(Fintype.card α))⁻¹ * ∑ i_1, x✝ (sl i Ψ i_1)) -/ ring
lemma rh_def (i : Fin N) (Ψ : Tn N α) (q) : rh i Ψ q = (Fintype.card α : ℝ)⁻¹ * ∑ c, q (sl i Ψ c) := rfl
lemma rh_mono (i : Fin N) (Ψ : Tn N α) {p q} (h : ∀ f, p f ≤ q f) : rh i Ψ p ≤ rh i Ψ q := by
  simp only [rh_def]; gcongr; /-> c : Fin N → α;  a✝ : c ∈ univ  ⊢ p (sl i Ψ c) ≤ q (sl i Ψ c) -/ apply h
lemma rh_add (i : Fin N) (Ψ : Tn N α) (p q : (α → ℝ) → ℝ) : rh i Ψ (fun f => p f + q f) = rh i Ψ p + rh i Ψ q := map_add _ p q
lemma rh_sub (i : Fin N) (Ψ : Tn N α) (p q : (α → ℝ) → ℝ) : rh i Ψ (fun f => p f - q f) = rh i Ψ p - rh i Ψ q := map_sub _ p q
lemma rh_mul (i : Fin N) (Ψ : Tn N α) (c : ℝ) (q : (α → ℝ) → ℝ) : rh i Ψ (fun f => c * q f) = c * rh i Ψ q := map_smul _ c q
lemma rh_sum (i : Fin N) (Ψ : Tn N α) (q : β → (α → ℝ) → ℝ) : rh i Ψ (fun f => ∑ b, q b f) = ∑ b, rh i Ψ (q b) := by
  rw [← map_sum]; congr 1; ext; /-> x✝ : α → ℝ  ⊢ ∑ b, q b x✝ = (∑ x, q x) x✝ -/ simp
variable [Nonempty α]
lemma sum_sl (i : Fin N) (F : Tn N α) : ∑ c, F c = (Fintype.card α : ℝ)⁻¹ * ∑ c, ∑ a, F (update c i a) := by
  rw [sum_upd i fun c _ => F c]; /-> ⊢ ∑ c, F c = (↑(Fintype.card α))⁻¹ * ∑ c, ∑ a, F c -/ simp [← mul_sum]
lemma rh_diag (i : Fin N) (Ψ : Tn N α) (v : α → ℝ) : rh i Ψ (fun f => ∑ a, v a * f a ^ 2) = ∑ c, v (c i) * Ψ c ^ 2 := by
  rw [sum_sl i]; /-> ⊢ … = (↑(Fintype.card α))⁻¹ * ∑ c, ∑ a, v (update c i a i) * Ψ (update c i a) ^ 2 -/ simp [rh_def, sl]
def op (i : Fin N) (A : Matrix α α ℝ) (Ψ : Tn N α) : Tn N α := fun c => ∑ a, A (c i) a * Ψ (update c i a)
lemma op_adj (i : Fin N) (A : Matrix α α ℝ) (Ψ Φ : Tn N α) : op i A Ψ ⬝ᵥ Φ = Ψ ⬝ᵥ op i Aᵀ Φ := by
  simp only [dotProduct, op, sum_mul, mul_sum]; rw [← sum_upd i]; sc; sc; simp; /-> x✝³ : Fin N → α;  x✝² : x✝³ ∈ univ;  x✝¹ : α;  x✝ : x✝¹ ∈ univ  ⊢ A x✝¹ (x✝³ i) * Ψ x✝³ * Φ (update x✝³ i x✝¹) = Ψ x✝³ * (A x✝¹ (x✝³ i) * Φ (update x✝³ i x✝¹)) -/ ring
lemma op2 {i j : Fin N} (h : i ≠ j) (A B : Matrix α α ℝ) (Ψ : Tn N α) (c) :
    op i A (op j B Ψ) c = ∑ a, ∑ b, A (c i) a * B (c j) b * Ψ (update (update c i a) j b) := by
  simp [op, mul_sum, h.symm, mul_assoc]
lemma op_comm {i j : Fin N} (h : i ≠ j) (A B : Matrix α α ℝ) (Ψ : Tn N α) : op i A (op j B Ψ) = op j B (op i A Ψ) := by
  ext c; rw [op2 h, op2 h.symm, sum_comm]; sc; sc; rw [update_comm h]; /-> c : Fin N → α;  x✝³ : α;  x✝² : x✝³ ∈ univ;  x✝¹ : α;  x✝ : x✝¹ ∈ univ  ⊢ A (c i) x✝¹ * B (c j) x✝³ * Ψ (update (update c j x✝³) i x✝¹) = B (c j) x✝³ * A (c i) x✝¹ * Ψ (update (update c j x✝³) i x✝¹) -/ ring
lemma op_same (i : Fin N) (A B : Matrix α α ℝ) (Ψ : Tn N α) : op i A Ψ ⬝ᵥ op i B Ψ = rh i Ψ fun f => (A *ᵥ f) ⬝ᵥ (B *ᵥ f) := by
  rw [dotProduct, sum_sl i]; /-> ⊢ (↑(Fintype.card α))⁻¹ * ∑ c, ∑ a, op i A Ψ (update c i a) * op i B Ψ (update c i a) = (rh i Ψ) fun f => A *ᵥ f ⬝ᵥ B *ᵥ f -/ simp [rh_def, sl, op, dotProduct, mulVec]
lemma op_exp (i : Fin N) (B : Matrix α α ℝ) (Ψ : Tn N α) : Ψ ⬝ᵥ op i B Ψ = rh i Ψ fun f => f ⬝ᵥ (B *ᵥ f) := by
  rw [dotProduct, sum_sl i]; /-> ⊢ (↑(Fintype.card α))⁻¹ * ∑ c, ∑ a, Ψ (update c i a) * op i B Ψ (update c i a) = (rh i Ψ) fun f => f ⬝ᵥ B *ᵥ f -/ simp [rh_def, sl, op, dotProduct, mulVec]
def DD (Ψ : Tn N α) : (Fin N → Matrix α α ℝ) →ₗ[ℝ] Tn N α where
  toFun A := ∑ i, op i (A i) Ψ
  map_add' := by intros; ext; /-> x✝¹ y✝ : Fin N → Matrix α α ℝ;  x✝ : Fin N → α  ⊢ (∑ i, op i ((x✝¹ + y✝) i) Ψ) x✝ = (∑ i, op i (x✝¹ i) Ψ + ∑ i, op i (y✝ i) Ψ) x✝ -/ simp [op, add_mul, sum_add_distrib]
  map_smul' := by intros; ext; /-> m✝ : ℝ;  x✝¹ : Fin N → Matrix α α ℝ;  x✝ : Fin N → α  ⊢ (∑ i, op i ((m✝ • x✝¹) i) Ψ) x✝ = ((RingHom.id ℝ) m✝ • ∑ i, op i (x✝¹ i) Ψ) x✝ -/ simp [op, mul_sum, mul_assoc]
def pr (Ψ : Tn N α) (A B : Fin N → Matrix α α ℝ) := ∑ i, ∑ j, if i = j then 0 else Ψ ⬝ᵥ op i (A i) (op j (B j) Ψ)
lemma pr_comm (Ψ : Tn N α) (A B) : pr Ψ A B = pr Ψ B A := by
  unfold pr; rw [sum_comm]; refine sum_congr rfl fun i _ => sum_congr rfl fun j _ => ?_
  --> i : Fin N;  x✝¹ : i ∈ univ;  j : Fin N;  x✝ : j ∈ univ
  --> ⊢ (if j = i then 0 else Ψ ⬝ᵥ op j (A j) (op i (B i) Ψ)) = if i = j then 0 else Ψ ⬝ᵥ op i (B i) (op j (A j) Ψ)
  by_cases h : i = j
  --> h : i = j
  · simp [h]
  --> h : ¬i = j
  · simp [h, Ne.symm h, op_comm h]
lemma DD_dot (Ψ : Tn N α) (A B) : DD Ψ A ⬝ᵥ DD Ψ B = pr Ψ (fun i => (A i)ᵀ) B + ∑ i, rh i Ψ fun f => (A i *ᵥ f) ⬝ᵥ (B i *ᵥ f) := by
  change (∑ i, op i (A i) Ψ) ⬝ᵥ (∑ i, op i (B i) Ψ) = _
  --> ⊢ (∑ i, op i (A i) Ψ) ⬝ᵥ ∑ i, op i (B i) Ψ = …
  rw [sum_dotProduct, pr, ← sum_add_distrib]; refine sum_congr rfl fun i _ => ?_
  --> i : Fin N;  x✝ : i ∈ univ
  --> ⊢ op i (A i) Ψ ⬝ᵥ ∑ i, op i (B i) Ψ = (∑ j, if i = j then 0 else Ψ ⬝ᵥ op i (A i)ᵀ (op j (B j) Ψ)) + …
  rw [dotProduct_sum, ← op_same, ← Fintype.sum_ite_eq i fun j => op i (A i) Ψ ⬝ᵥ op j (B j) Ψ, ← sum_add_distrib]
  --> ⊢ ∑ i_1, op i (A i) Ψ ⬝ᵥ op i_1 (B i_1) Ψ = ∑ x, ((if i = x then 0 else Ψ ⬝ᵥ op i (A i)ᵀ (op x (B x) Ψ)) + if i = x then op i (A i) Ψ ⬝ᵥ op x (B x) Ψ else 0)
  sc; /-> x✝ : x✝¹ ∈ univ  ⊢ op i (A i) Ψ ⬝ᵥ op x✝¹ (B x✝¹) Ψ = (if i = x✝¹ then 0 else Ψ ⬝ᵥ op i (A i)ᵀ (op x✝¹ (B x✝¹) Ψ)) + if i = x✝¹ then op i (A i) Ψ ⬝ᵥ op x✝¹ (B x✝¹) Ψ else 0 -/ split_ifs <;> simp [op_adj]
lemma DD_tr (Ψ : Tn N α) (A B : Fin N → Matrix α α ℝ) : DD Ψ (fun i => (A i)ᵀ) ⬝ᵥ DD Ψ (fun i => (B i)ᵀ) = DD Ψ A ⬝ᵥ DD Ψ B +
    ∑ i, rh i Ψ fun f => ((A i)ᵀ *ᵥ f) ⬝ᵥ ((B i)ᵀ *ᵥ f) - (B i *ᵥ f) ⬝ᵥ (A i *ᵥ f) := by
  rw [dotProduct_comm (DD Ψ A), DD_dot, DD_dot, pr_comm]; simp only [rh_sub, sum_sub_distrib, transpose_transpose]; /-> ⊢ ((pr Ψ (fun i => (B i)ᵀ) fun i => A i) + ∑ i, (rh i Ψ) fun f => (A i)ᵀ *ᵥ f ⬝ᵥ (B i)ᵀ *ᵥ f) = (pr Ψ (fun i => (B i)ᵀ) A + ∑ i, (rh i Ψ) fun f => B i *ᵥ f ⬝ᵥ A i *ᵥ f) + ((∑ i, (rh i Ψ) fun f => (A i)ᵀ *ᵥ f ⬝ᵥ (B i)ᵀ *ᵥ f) - ∑ i, (rh i Ψ) fun f => B i *ᵥ f ⬝ᵥ A i *ᵥ f) -/ ring
def Anti (sp : Fin N → Bool) (Ψ : Tn N α) := ∀ i j, i ≠ j → sp i = sp j → ∀ c, Ψ (c ∘ Equiv.swap i j) = -Ψ c
lemma sum_sl2 {i j : Fin N} (h : i ≠ j) (A B : Matrix α α ℝ) (Ψ : Tn N α) : Ψ ⬝ᵥ op i A (op j B Ψ) =
    (Fintype.card α : ℝ)⁻¹ * ((Fintype.card α : ℝ)⁻¹ * ∑ c, ∑ x, ∑ y, Ψ (update (update c i x) j y) * ∑ a, ∑ b, A x a * B y b * Ψ (update (update c i a) j b)) := by
  rw [dotProduct, sum_sl j, sum_sl i]; congr 2; sc; sc; sc
  --> x✝⁵ : Fin N → α;  x✝⁴ : x✝⁵ ∈ univ;  x✝³ : α;  x✝² : x✝³ ∈ univ;  x✝¹ : α;  x✝ : x✝¹ ∈ univ
  --> ⊢ Ψ (update (update x✝⁵ i x✝³) j x✝¹) * op i A (op j B Ψ) (update (update x✝⁵ i x✝³) j x✝¹) = Ψ (update (update x✝⁵ i x✝³) j x✝¹) * ∑ a, ∑ b, A x✝³ a * B x✝¹ b * Ψ (update (update x✝⁵ i a) j b)
  rw [op2 h]; congr 1; sc; sc; rw [update_comm h.symm]; /-> x✝⁸ : x✝⁹ ∈ univ;  x✝⁶ : x✝⁷ ∈ univ  ⊢ A (update (update x✝⁹ i x✝⁷) j x✝⁵ i) x✝³ * B (update (update x✝⁹ i x✝⁷) j x✝⁵ j) x✝¹ * Ψ (update (update (update (update x✝⁹ i x✝⁷) i x✝³) j x✝⁵) j x✝¹) = A x✝⁷ x✝³ * B x✝⁵ x✝¹ * Ψ (update (update x✝⁹ i x✝³) j x✝¹) -/ simp [h]
def c2 (Ψ : Tn N α) (i j : Fin N) (u v : α → ℝ) (c : Fin N → α) := ∑ a, ∑ b, u a * v b * Ψ (update (update c i a) j b)
lemma c2_eq {i j : Fin N} (h : i ≠ j) (u v u' v' : α → ℝ) (Ψ : Tn N α) : Ψ ⬝ᵥ op i (vecMulVec u u') (op j (vecMulVec v v') Ψ) =
    (Fintype.card α : ℝ)⁻¹ * ((Fintype.card α : ℝ)⁻¹ * ∑ c, c2 Ψ i j u v c * c2 Ψ i j u' v' c) := by
  rw [sum_sl2 h]; congr 2; sc; simp only [c2, sum_mul, vecMulVec_apply]; simp only [mul_sum]; /-> x✝¹ : Fin N → α;  x✝ : x✝¹ ∈ univ  ⊢ ∑ x, ∑ x_1, ∑ x_2, ∑ i_1, Ψ (update (update x✝¹ i x) j x_1) * (u x * u' x_2 * (v x_1 * v' i_1) * Ψ (update (update x✝¹ i x_2) j i_1)) = ∑ x, ∑ x_1, ∑ x_2, ∑ i_1, u x * v x_1 * Ψ (update (update x✝¹ i x) j x_1) * (u' x_2 * v' i_1 * Ψ (update (update x✝¹ i x_2) j i_1)) -/ scr
lemma c2_anti {sp} {Ψ : Tn N α} (H : Anti sp Ψ) {i j : Fin N} (h : i ≠ j) (s : sp i = sp j) (u v c) : c2 Ψ i j u v c = -c2 Ψ i j v u c := by
  unfold c2; rw [sum_comm]; simp only [← sum_neg_distrib]; sc; sc
  --> x✝³ : α;  x✝² : x✝³ ∈ univ;  x✝¹ : α;  x✝ : x✝¹ ∈ univ
  --> ⊢ u x✝¹ * v x✝³ * Ψ (update (update c i x✝¹) j x✝³) = -(v x✝³ * u x✝¹ * Ψ (update (update c i x✝³) j x✝¹))
  rw [← mul_neg, ← H i j h s]; congr 1; ring; congr 1; ext k; simp only [Function.comp, update_apply, Equiv.swap_apply_def]; /-> k : Fin N  ⊢ (if k = j then x✝³ else if k = i then x✝¹ else c k) = if (if k = i then j else if k = j then i else k) = j then x✝¹ else if (if k = i then j else if k = j then i else k) = i then x✝³ else c (if k = i then j else if k = j then i else k) -/ grind
def md (sp : Fin N → Bool) (s : Bool) (u v : α → ℝ) : Fin N → Matrix α α ℝ := fun i => vecMulVec (if sp i = s then u else 0) v
lemma md_tr (sp : Fin N → Bool) (s) (u v : α → ℝ) : (fun i => (md sp s u v i)ᵀ) = md sp s v u := by
  ext i a b; unfold md; /-> i : Fin N;  a b : α  ⊢ (vecMulVec (if sp i = s then u else 0) v)ᵀ a b = vecMulVec (if sp i = s then v else 0) u a b -/ split_ifs <;> simp [vecMulVec_apply, mul_comm]
lemma vmv (u v f : α → ℝ) : vecMulVec u v *ᵥ f = (v ⬝ᵥ f) • u := by
  ext; simp [mulVec, dotProduct, vecMulVec_apply, sum_mul]; /-> x✝ : α  ⊢ ∑ i, u x✝ * v i * f i = ∑ i, v i * f i * u x✝ -/ scr
def rs (sp : Fin N → Bool) (Ψ : Tn N α) (s : Bool) (u v : α → ℝ) := ∑ i, if sp i = s then rh i Ψ (fun f => (u ⬝ᵥ f) * (v ⬝ᵥ f)) else 0
lemma rs_comm (sp : Fin N → Bool) (Ψ : Tn N α) (s u v) : rs sp Ψ s u v = rs sp Ψ s v u := by simp [rs, mul_comm]
lemma rs_sum (sp : Fin N → Bool) (Ψ : Tn N α) (u v) : rs sp Ψ true u v + rs sp Ψ false u v = ∑ i, rh i Ψ (fun f => (u ⬝ᵥ f) * (v ⬝ᵥ f)) := by
  simp only [rs, ← sum_add_distrib]; refine sum_congr rfl fun i _ => ?_; /-> i : Fin N;  x✝ : i ∈ univ  ⊢ ((if sp i = true then (rh i Ψ) fun f => u ⬝ᵥ f * v ⬝ᵥ f else 0) + if sp i = false then (rh i Ψ) fun f => u ⬝ᵥ f * v ⬝ᵥ f else 0) = (rh i Ψ) fun f => u ⬝ᵥ f * v ⬝ᵥ f -/ cases sp i <;> simp
lemma md_dot (sp : Fin N → Bool) (Ψ : Tn N α) (s t u v u' v') : DD Ψ (md sp s u v) ⬝ᵥ DD Ψ (md sp t u' v') =
    pr Ψ (md sp s v u) (md sp t u' v') + if s = t then (u ⬝ᵥ u') * rs sp Ψ s v v' else 0 := by
  rw [DD_dot, md_tr]; congr 1
  --> ⊢ (∑ i, (rh i Ψ) fun f => md sp s u v i *ᵥ f ⬝ᵥ md sp t u' v' i *ᵥ f) = …
  have : ∀ i, (rh i Ψ fun f => (md sp s u v i *ᵥ f) ⬝ᵥ (md sp t u' v' i *ᵥ f)) = if s = t then (u ⬝ᵥ u') * if sp i = s then rh i Ψ (fun f => (v ⬝ᵥ f) * (v' ⬝ᵥ f)) else 0 else 0 := by
    intro i; simp only [md, vmv]
    --> i : Fin N
    --> ⊢ ((rh i Ψ) fun f => ((v ⬝ᵥ f) • if sp i = s then u else 0) ⬝ᵥ (v' ⬝ᵥ f) • if sp i = t then u' else 0) = …
    cases s <;> cases t <;> cases sp i <;> simp [rh_def, mul_sum] <;> scr
  simp only [this]; /-> ⊢ (∑ x, if s = t then u ⬝ᵥ u' * if sp x = s then (rh x Ψ) fun f => v ⬝ᵥ f * v' ⬝ᵥ f else 0 else 0) = … -/ split_ifs <;> simp [rs, mul_sum]
lemma pr_le {sp} {Ψ : Tn N α} (H : Anti sp Ψ) (s u v) : pr Ψ (md sp s v u) (md sp s u v) ≤ 0 := by
  refine sum_nonpos fun i _ => sum_nonpos fun j _ => ?_
  --> i : Fin N;  x✝¹ : i ∈ univ;  j : Fin N;  x✝ : j ∈ univ
  --> ⊢ (if i = j then 0 else Ψ ⬝ᵥ op i (md sp s v u i) (op j (md sp s u v j) Ψ)) ≤ 0
  split_ifs with h; /-> h : i = j  ⊢ 0 ≤ 0 -/ rfl
  --> h : ¬i = j  ⊢ Ψ ⬝ᵥ op i (md sp s v u i) (op j (md sp s u v j) Ψ) ≤ 0
  simp only [md, c2_eq h]
  --> ⊢ (↑(Fintype.card α))⁻¹ * ((↑(Fintype.card α))⁻¹ * ∑ c, c2 Ψ i j (if sp i = s then v else 0) (if sp j = s then u else 0) c * c2 Ψ i j u v c) ≤ 0
  iterate 2 apply mul_nonpos_of_nonneg_of_nonpos (by positivity)
  --> ⊢ ∑ c, c2 Ψ i j (if sp i = s then v else 0) (if sp j = s then u else 0) c * c2 Ψ i j u v c ≤ 0
  refine sum_nonpos fun c _ => ?_
  --> c : Fin N → α;  x✝ : c ∈ univ
  split_ifs with a b
  --> a : sp i = s;  b : sp j = s  ⊢ c2 Ψ i j v u c * c2 Ψ i j u v c ≤ 0
  · rw [c2_anti H h (a.trans b.symm), neg_mul]; /-> ⊢ -(c2 Ψ i j u v c * c2 Ψ i j u v c) ≤ 0 -/ exact neg_nonpos.2 (mul_self_nonneg _)
  --> a : sp i = s;  b : ¬sp j = s  ⊢ c2 Ψ i j v 0 c * c2 Ψ i j u v c ≤ 0
  all_goals simp [c2]
lemma pr_zero {sp} {Ψ : Tn N α} (H : Anti sp Ψ) (s u v) : pr Ψ (md sp s u v) (md sp s u v) = 0 := by
  refine sum_eq_zero fun i _ => sum_eq_zero fun j _ => ?_
  --> i : Fin N;  x✝¹ : i ∈ univ;  j : Fin N;  x✝ : j ∈ univ
  --> ⊢ (if i = j then 0 else Ψ ⬝ᵥ op i (md sp s u v i) (op j (md sp s u v j) Ψ)) = 0
  split_ifs with h; /-> h : i = j  ⊢ 0 = 0 -/ rfl
  --> h : ¬i = j  ⊢ Ψ ⬝ᵥ op i (md sp s u v i) (op j (md sp s u v j) Ψ) = 0
  simp only [md, c2_eq h]; rw [sum_eq_zero]; /-> ⊢ (↑(Fintype.card α))⁻¹ * ((↑(Fintype.card α))⁻¹ * 0) = 0 -/ simp
  --> ⊢ ∀ x ∈ univ, c2 Ψ i j (if sp i = s then u else 0) (if sp j = s then u else 0) x * c2 Ψ i j v v x = 0
  intro c _; split_ifs with a b
  --> c : Fin N → α;  a✝ : c ∈ univ;  a : sp i = s;  b : sp j = s  ⊢ c2 Ψ i j u u c * c2 Ψ i j v v c = 0
  · have := c2_anti H h (a.trans b.symm) u u c; /-> this : c2 Ψ i j u u c = -c2 Ψ i j u u c -/ exact mul_eq_zero_of_left (by linarith) _
  --> c : Fin N → α;  a✝ : c ∈ univ;  a : sp i = s;  b : ¬sp j = s  ⊢ c2 Ψ i j u 0 c * c2 Ψ i j v v c = 0
  all_goals simp [c2]
lemma dnn (u : γ → ℝ) : 0 ≤ u ⬝ᵥ u := n2_dot u ▸ n2_nn u
lemma wcs (s : Finset β) (b : β → γ → ℝ) (p : β → ℝ) (hp : ∀ m, 0 < p m) :
    (∑ m ∈ s, b m) ⬝ᵥ (∑ m ∈ s, b m) ≤ (∑ m ∈ s, p m) * ∑ m ∈ s, (b m ⬝ᵥ b m) / p m := by
  simp only [← n2_dot, n2, sum_div, Finset.sum_apply]; rw [sum_comm, mul_sum]; refine sum_le_sum fun x _ => ?_
  --> x : γ;  x✝ : x ∈ univ  ⊢ (∑ c ∈ s, b c x) ^ 2 ≤ (∑ m ∈ s, p m) * ∑ x_1 ∈ s, b x_1 x ^ 2 / p x_1
  apply sum_sq_le_sum_mul_sum_of_sq_le_mul <;> intro m _ <;> have := hp m
  --> m : β;  a✝ : m ∈ s;  this : 0 < p m  ⊢ 0 ≤ p m
  · positivity
  --> m : β;  a✝ : m ∈ s;  this : 0 < p m  ⊢ 0 ≤ b m x ^ 2 / p m
  · positivity
  --> m : β;  a✝ : m ∈ s;  this : 0 < p m  ⊢ b m x ^ 2 ≤ p m * (b m x ^ 2 / p m)
  · apply le_of_eq; /-> ⊢ b m x ^ 2 = p m * (b m x ^ 2 / p m) -/ field_simp
lemma ybound [DecidableEq β] (b d : β → γ → ℝ) (K : β → β → ℝ) (n a p : β → ℝ) (ha : ∀ m, 0 < a m) (hp : ∀ m, 0 < p m) (h1 : ∑ m, p m ≤ 1)
    (hK : ∀ m l, d m ⬝ᵥ d l = b m ⬝ᵥ b l + K m l) (hn : ∀ m, b m ⬝ᵥ b m ≤ n m) :
    (∑ m, d m - ∑ m, b m) ⬝ᵥ (∑ m, d m - ∑ m, b m) ≤ ∑ m, ∑ l, (1 + ∑ k, a k - a m - a l + if m = l then a m else 0) * K m l +
      ∑ m, ((1 / a m + (2 + ∑ k, a k * (1 - p k) - a m * (1 - p m)) / p m) * n m - 2 * (b m ⬝ᵥ d m)) := by
  have B (s : Finset β) (t) (h : ∑ m ∈ s, p m ≤ t) : (∑ m ∈ s, b m) ⬝ᵥ (∑ m ∈ s, b m) ≤ t * ∑ m ∈ s, n m / p m :=
    (wcs s b p hp).trans (mul_le_mul h (sum_le_sum fun m _ => div_le_div_of_nonneg_right (hn m) (hp m).le)
      (sum_nonneg fun m _ => div_nonneg (dnn _) (hp m).le) ((sum_nonneg fun m _ => (hp m).le).trans h))
  have D (s : Finset β) : (∑ m ∈ s, d m) ⬝ᵥ (∑ m ∈ s, d m) = (∑ m ∈ s, b m) ⬝ᵥ (∑ m ∈ s, b m) + ∑ m ∈ s, ∑ l ∈ s, K m l := by
    simp only [sum_dotProduct]; /-> ⊢ ∑ i ∈ s, d i ⬝ᵥ ∑ m ∈ s, d m = ∑ i ∈ s, b i ⬝ᵥ ∑ m ∈ s, b m + ∑ m ∈ s, ∑ l ∈ s, K m l -/ simp only [dotProduct_sum, hK, sum_add_distrib]
  have E (m) : -2 * (b m ⬝ᵥ ∑ l, d l) ≤ (1 / a m * n m - a m * (1 - p m) / p m * n m - 2 * (b m ⬝ᵥ d m)) + a m * (1 - p m) * (∑ l, n l / p l) + a m * (∑ k, ∑ l, K k l) - a m * ∑ l, K m l - a m * ∑ l, K l m + a m * K m m := by
    have h2 := B (univ.erase m) (1 - p m) (by simp; /-> ⊢ ∑ m, p m ≤ 1 -/ linarith)
    --> h2 : (∑ m ∈ univ.erase m, b m) ⬝ᵥ ∑ m ∈ univ.erase m, b m ≤ (1 - p m) * ∑ m ∈ univ.erase m, n m / p m
    have h3 := D (univ.erase m)
    --> h3 : (∑ m ∈ univ.erase m, d m) ⬝ᵥ ∑ m ∈ univ.erase m, d m = (∑ m ∈ univ.erase m, b m) ⬝ᵥ ∑ m ∈ univ.erase m, b m + ∑ m_1 ∈ univ.erase m, ∑ l ∈ univ.erase m, K m_1 l
    have h4 := dnn (b m + a m • ∑ l ∈ univ.erase m, d l)
    --> h4 : 0 ≤ (b m + a m • ∑ l ∈ univ.erase m, d l) ⬝ᵥ (b m + a m • ∑ l ∈ univ.erase m, d l)
    have h5 : ∑ l, d l = d m + ∑ l ∈ univ.erase m, d l := by simp
    generalize ∑ l ∈ univ.erase m, d l = x at *
    --> x : γ → ℝ
    --> h3 : x ⬝ᵥ x = (∑ m ∈ univ.erase m, b m) ⬝ᵥ ∑ m ∈ univ.erase m, b m + ∑ m_1 ∈ univ.erase m, ∑ l ∈ univ.erase m, K m_1 l
    --> h4 : 0 ≤ (b m + a m • x) ⬝ᵥ (b m + a m • x);  h5 : ∑ l, d l = d m + x
    generalize ∑ l ∈ univ.erase m, b l = y at *
    --> y : γ → ℝ;  h2 : y ⬝ᵥ y ≤ (1 - p m) * ∑ m ∈ univ.erase m, n m / p m
    --> h3 : x ⬝ᵥ x = y ⬝ᵥ y + ∑ m_1 ∈ univ.erase m, ∑ l ∈ univ.erase m, K m_1 l
    simp only [add_dotProduct, dotProduct_add, smul_dotProduct, dotProduct_smul, smul_eq_mul, dotProduct_comm x (b m), h5] at h4 ⊢
    --> h4 : 0 ≤ b m ⬝ᵥ b m + a m * b m ⬝ᵥ x + a m * (b m ⬝ᵥ x + a m * x ⬝ᵥ x)
    --> ⊢ -2 * (b m ⬝ᵥ d m + b m ⬝ᵥ x) ≤ …
    simp only [sum_erase_eq_sub (mem_univ m), sum_sub_distrib] at h2 h3
    --> h2 : y ⬝ᵥ y ≤ (1 - p m) * (∑ m, n m / p m - n m / p m)
    --> h3 : x ⬝ᵥ x = y ⬝ᵥ y + (∑ x, ∑ l, K x l - ∑ x, K x m - (∑ l, K m l - K m m))
    have h6 : -2 * (b m ⬝ᵥ x) - a m * (x ⬝ᵥ x) ≤ n m / a m := by rw [le_div_iff₀ (ha m)]; /-> ⊢ (-2 * b m ⬝ᵥ x - a m * x ⬝ᵥ x) * a m ≤ n m -/ linarith [hn m]
    linear_combination h6 + mul_le_mul_of_nonneg_left h2 (ha m).le + a m * h3
  have E := sum_le_sum fun m (_ : m ∈ univ) => E m
  --> E : ∑ i, -2 * b i ⬝ᵥ ∑ l, d l ≤ ∑ i, (1 / a i * n i - a i * (1 - p i) / p i * n i - 2 * b i ⬝ᵥ d i + a i * (1 - p i) * ∑ l, n l / p l + a i * ∑ k, ∑ l, K k l - a i * ∑ l, K i l - a i * ∑ l, K l i + a i * K i i)
  have e1 : ∑ m, ∑ l, a l * K m l = ∑ m, a m * ∑ l, K l m := by rw [sum_comm]; /-> ⊢ ∑ y, ∑ x, a y * K x y = ∑ m, a m * ∑ l, K l m -/ simp [mul_sum]
  have e2 : ∀ c m, (1 / a m + (c - a m * (1 - p m)) / p m) * n m = 1 / a m * n m - a m * (1 - p m) / p m * n m + c * (n m / p m) := by intros; /-> c✝ : ℝ;  m✝ : β  ⊢ (1 / a m✝ + (c✝ - a m✝ * (1 - p m✝)) / p m✝) * n m✝ = 1 / a m✝ * n m✝ - a m✝ * (1 - p m✝) / p m✝ * n m✝ + c✝ * (n m✝ / p m✝) -/ ring
  simp only [e2]
  --> ⊢ … ≤ … + ∑ x, (1 / a x * n x - a x * (1 - p x) / p x * n x + (2 + ∑ k, a k * (1 - p k)) * (n x / p x) - 2 * b x ⬝ᵥ d x)
  simp only [sum_add_distrib, sum_sub_distrib, ← mul_sum, ← sum_mul, ← sum_dotProduct] at E
  --> E : -2 * (∑ i, b i) ⬝ᵥ ∑ l, d l ≤ ∑ x, 1 / a x * n x - ∑ x, a x * (1 - p x) / p x * n x - 2 * ∑ i, b i ⬝ᵥ d i + (∑ i, a i * (1 - p i)) * ∑ l, n l / p l + (∑ i, a i) * ∑ k, ∑ l, K k l - ∑ x, a x * ∑ l, K x l - ∑ x, a x * ∑ l, K l x + ∑ x, a x * K x x
  simp only [add_mul, sub_mul, sum_add_distrib, sum_sub_distrib, ← mul_sum, ite_mul, zero_mul, sum_ite_eq, mem_univ, if_true, e1, sub_dotProduct, dotProduct_sub, dotProduct_comm (∑ m, d m) (∑ m, b m)]
  --> ⊢ (∑ m, d m) ⬝ᵥ ∑ m, d m - (∑ m, b m) ⬝ᵥ ∑ m, d m - ((∑ m, b m) ⬝ᵥ ∑ m, d m - (∑ m, b m) ⬝ᵥ ∑ m, b m) ≤ 1 * ∑ i, ∑ i_1, K i i_1 + (∑ k, a k) * ∑ i, ∑ i_1, K i i_1 - ∑ x, a x * ∑ i, K x i - ∑ m, a m * ∑ l, K l m + ∑ x, a x * K x x + (∑ x, 1 / a x * n x - ∑ x, a x * (1 - p x) / p x * n x + (2 * ∑ i, n i / p i + (∑ k, a k * (1 - p k)) * ∑ i, n i / p i) - 2 * ∑ i, b i ⬝ᵥ d i)
  linarith [B univ 1 h1, D univ]
def CC [DecidableEq β] (a : β → ℝ) (m l : β) := 1 + 2 * ∑ k, a k - a m - a l + if m = l then a m else 0
def PE (a p : β → ℝ) (m : β) := 1 / a m + (2 + 2 * ∑ k, a k * (1 - p k) - a m * (1 - p m)) / p m
def YY [DecidableEq β] (a p : β → ℝ) (φ χ : β → γ → ℝ) (f : γ → ℝ) :=
  ∑ m, ∑ l, CC a m l * ((χ m ⬝ᵥ χ l) * ((φ m ⬝ᵥ f) * (φ l ⬝ᵥ f)) - (φ m ⬝ᵥ φ l) * ((χ m ⬝ᵥ f) * (χ l ⬝ᵥ f))) +
    ∑ m, (PE a p m * ((φ m ⬝ᵥ φ m) * ((χ m ⬝ᵥ f) * (χ m ⬝ᵥ f))) - 2 * ((φ m ⬝ᵥ χ m) * ((χ m ⬝ᵥ f) * (φ m ⬝ᵥ f))))
def WQ [DecidableEq β] (G : (γ → ℝ) → γ → ℝ) (c : ℝ) (a p : β → ℝ) (φ χ : β → γ → ℝ) (f : γ → ℝ) :=
  2 * c * (f ⬝ᵥ G f) - G f ⬝ᵥ G f + 2 * ∑ m, ((φ m ⬝ᵥ f) * (χ m ⬝ᵥ G f) - (χ m ⬝ᵥ f) * (φ m ⬝ᵥ G f)) - YY a p φ χ f
def GA (Ψ : Tn N α) (q : (α → ℝ) → ℝ) := ∑ i, rh i Ψ q
lemma GA_add (Ψ : Tn N α) (p q : (α → ℝ) → ℝ) : GA Ψ (fun f => p f + q f) = GA Ψ p + GA Ψ q := by simp only [GA, rh_add, sum_add_distrib]
lemma GA_sub (Ψ : Tn N α) (p q : (α → ℝ) → ℝ) : GA Ψ (fun f => p f - q f) = GA Ψ p - GA Ψ q := by simp only [GA, rh_sub, sum_sub_distrib]
lemma GA_mul (Ψ : Tn N α) (c : ℝ) (q : (α → ℝ) → ℝ) : GA Ψ (fun f => c * q f) = c * GA Ψ q := by simp only [GA, rh_mul, mul_sum]
lemma GA_sum (Ψ : Tn N α) (q : β → (α → ℝ) → ℝ) : GA Ψ (fun f => ∑ b, q b f) = ∑ b, GA Ψ (q b) := by simp only [GA, rh_sum]; /-> ⊢ ∑ x, ∑ b, (rh x Ψ) (q b) = ∑ b, ∑ i, (rh i Ψ) (q b) -/ exact sum_comm
lemma GA_mono (Ψ : Tn N α) {p q} (h : ∀ f, p f ≤ q f) : GA Ψ p ≤ GA Ψ q := sum_le_sum fun i _ => rh_mono i Ψ h
lemma window [DecidableEq β] {sp} {Ψ : Tn N α} (H : Anti sp Ψ) (G : Matrix α α ℝ) (hG : Gᵀ = G) (c : ℝ) (a p : β → ℝ) (φ χ : β → α → ℝ)
    (ha : ∀ m, 0 < a m) (hp : ∀ m, 0 < p m) (h1 : 2 * ∑ m, p m ≤ 1) :
    GA Ψ (WQ (G *ᵥ ·) c a p φ χ) - c ^ 2 * n2 Ψ ≤ pr Ψ (fun _ => G) (fun _ => G) := by
  have Y := ybound (β := Bool × β) (fun m => DD Ψ (md sp m.1 (φ m.2) (χ m.2))) (fun m => DD Ψ (md sp m.1 (χ m.2) (φ m.2)))
    (fun m l => if m.1 = l.1 then (χ m.2 ⬝ᵥ χ l.2) * rs sp Ψ m.1 (φ m.2) (φ l.2) - (φ m.2 ⬝ᵥ φ l.2) * rs sp Ψ m.1 (χ m.2) (χ l.2) else 0)
    (fun m => (φ m.2 ⬝ᵥ φ m.2) * rs sp Ψ m.1 (χ m.2) (χ m.2)) (fun m => a m.2) (fun m => p m.2) (fun _ => ha _) (fun _ => hp _)
    (by simpa [Fintype.sum_prod_type] using h1)
    (by rintro ⟨s, m⟩ ⟨t, l⟩; dsimp only; rw [dotProduct_comm (DD Ψ (md sp s (φ m) _)), md_dot, md_dot, pr_comm, rs_comm _ _ t, dotProduct_comm (φ l)]
        --> s : Bool;  m : β;  t : Bool;  l : β
        --> ⊢ (pr Ψ (md sp t (χ l) (φ l)) (md sp s (φ m) (χ m)) + if s = t then χ m ⬝ᵥ χ l * rs sp Ψ s (φ m) (φ l) else 0) = (pr Ψ (md sp t (χ l) (φ l)) (md sp s (φ m) (χ m)) + if t = s then φ m ⬝ᵥ φ l * rs sp Ψ t (χ m) (χ l) else 0) + if s = t then χ m ⬝ᵥ χ l * rs sp Ψ s (φ m) (φ l) - φ m ⬝ᵥ φ l * rs sp Ψ s (χ m) (χ l) else 0
        cases s <;> cases t <;> simp)
    (by intro m; /-> m : Bool × β  ⊢ (DD Ψ) (md sp m.1 (φ m.2) (χ m.2)) ⬝ᵥ (DD Ψ) (md sp m.1 (φ m.2) (χ m.2)) ≤ φ m.2 ⬝ᵥ φ m.2 * rs sp Ψ m.1 (χ m.2) (χ m.2) -/ simp [md_dot, pr_le H])
  have S (u v : β → α → ℝ) : ∑ m : Bool × β, DD Ψ (md sp m.1 (u m.2) (v m.2)) = DD Ψ fun _ => ∑ m, vecMulVec (u m) (v m) := by
    rw [← map_sum]; congr 1; funext i; /-> i : Fin N  ⊢ (∑ x, md sp x.1 (u x.2) (v x.2)) i = ∑ m, vecMulVec (u m) (v m) -/ cases h : sp i <;> simp [Fintype.sum_prod_type, md, h]
  --> S : ∀ (u v : β → α → ℝ), ∑ m, (DD Ψ) (md sp m.1 (u m.2) (v m.2)) = (DD Ψ) fun x => ∑ m, vecMulVec (u m) (v m)
  rw [S, S] at Y
  replace Y := Y.trans_eq (c := GA Ψ (YY a p φ χ)) (by
    have r (u v) : GA Ψ (fun f => (u ⬝ᵥ f) * (v ⬝ᵥ f)) = _ := (rs_sum sp Ψ u v).symm
    --> r : ∀ (u v : α → ℝ), (GA Ψ fun f => u ⬝ᵥ f * v ⬝ᵥ f) = rs sp Ψ true u v + rs sp Ψ false u v  ⊢ (long)
    unfold YY; simp only [GA_add, GA_sum, GA_sub, GA_mul, r, md_dot, pr_zero H]
    simp only [Fintype.sum_prod_type_right, Fintype.sum_bool, ← two_mul, ← mul_sum]
    congr 1
    · sc; rw [← sum_add_distrib]; sc; simp [CC]; /-> x✝³ : β;  x✝² : x✝³ ∈ univ;  x✝¹ : β;  x✝ : x✝¹ ∈ univ  ⊢ (long) -/ ring
    · have e : ∑ x, a x * (2 * (1 - p x)) = 2 * ∑ x, a x * (1 - p x) := by rw [mul_sum]; /-> ⊢ ∑ x, a x * (2 * (1 - p x)) = ∑ i, 2 * (a i * (1 - p i)) -/ scr
      sc; simp only [PE, Fintype.sum_bool, ← two_mul, e, if_true]; /-> x✝¹ : β;  x✝ : x✝¹ ∈ univ  ⊢ (long) -/ ring)
  --> Y : (((DD Ψ) fun x => ∑ m, vecMulVec (χ m) (φ m)) - (DD Ψ) fun x => ∑ m, vecMulVec (φ m) (χ m)) ⬝ᵥ (((DD Ψ) fun x => ∑ m, vecMulVec (χ m) (φ m)) - (DD Ψ) fun x => ∑ m, vecMulVec (φ m) (χ m)) ≤ GA Ψ (YY a p φ χ)
  have tr : (∑ m, vecMulVec (φ m) (χ m))ᵀ = ∑ m, vecMulVec (χ m) (φ m) := by simp [transpose_sum]
  have c1 := DD_tr Ψ (fun _ => ∑ m, vecMulVec (φ m) (χ m)) (fun _ => G)
  --> c1 : (((DD Ψ) fun i => (∑ m, vecMulVec (φ m) (χ m))ᵀ) ⬝ᵥ (DD Ψ) fun i => Gᵀ) = (((DD Ψ) fun x => ∑ m, vecMulVec (φ m) (χ m)) ⬝ᵥ (DD Ψ) fun x => G) + ∑ i, (rh i Ψ) fun f => (∑ m, vecMulVec (φ m) (χ m))ᵀ *ᵥ f ⬝ᵥ Gᵀ *ᵥ f - G *ᵥ f ⬝ᵥ (∑ m, vecMulVec (φ m) (χ m)) *ᵥ f
  have c2 := DD_dot Ψ (fun _ => G) (fun _ => G)
  --> c2 : (((DD Ψ) fun x => G) ⬝ᵥ (DD Ψ) fun x => G) = (pr Ψ (fun i => Gᵀ) fun x => G) + ∑ i, (rh i Ψ) fun f => G *ᵥ f ⬝ᵥ G *ᵥ f
  have ex (A) : Ψ ⬝ᵥ DD Ψ (fun _ => A) = GA Ψ fun f => f ⬝ᵥ (A *ᵥ f) := by
    change Ψ ⬝ᵥ ∑ i, op i A Ψ = _; /-> ⊢ Ψ ⬝ᵥ ∑ i, op i A Ψ = GA Ψ fun f => f ⬝ᵥ A *ᵥ f -/ simp only [dotProduct_sum, op_exp, GA]
  --> ex : ∀ (A : Matrix α α ℝ), (Ψ ⬝ᵥ (DD Ψ) fun x => A) = GA Ψ fun f => f ⬝ᵥ A *ᵥ f
  have c3 : Ψ ⬝ᵥ DD Ψ (fun _ => ∑ m, vecMulVec (χ m) (φ m)) = Ψ ⬝ᵥ DD Ψ (fun _ => ∑ m, vecMulVec (φ m) (χ m)) := by
    rw [ex, ex, ← tr]; congr 1; ext f; /-> f : α → ℝ  ⊢ f ⬝ᵥ (∑ m, vecMulVec (φ m) (χ m))ᵀ *ᵥ f = f ⬝ᵥ (∑ m, vecMulVec (φ m) (χ m)) *ᵥ f -/ rw [mulVec_transpose, dotProduct_mulVec, dotProduct_comm]
  --> c3 : (Ψ ⬝ᵥ (DD Ψ) fun x => ∑ m, vecMulVec (χ m) (φ m)) = Ψ ⬝ᵥ (DD Ψ) fun x => ∑ m, vecMulVec (φ m) (χ m)
  have c4 := ex G
  --> c4 : (Ψ ⬝ᵥ (DD Ψ) fun x => G) = GA Ψ fun f => f ⬝ᵥ G *ᵥ f
  simp only [tr, hG] at c1 c2
  --> c1 : (((DD Ψ) fun i => ∑ m, vecMulVec (χ m) (φ m)) ⬝ᵥ (DD Ψ) fun i => G) = (… ⬝ᵥ (DD Ψ) fun i => G) + ∑ x, (rh x Ψ) fun f => (∑ m, vecMulVec (χ m) (φ m)) *ᵥ f ⬝ᵥ G *ᵥ f - …
  --> c2 : … = (pr Ψ (fun x => G) fun x => G) + …
  have c5 : (∑ i, rh i Ψ fun f => ((∑ m, vecMulVec (χ m) (φ m)) *ᵥ f) ⬝ᵥ (G *ᵥ f) - (G *ᵥ f) ⬝ᵥ ((∑ m, vecMulVec (φ m) (χ m)) *ᵥ f)) =
      GA Ψ fun f => ∑ m, ((φ m ⬝ᵥ f) * (χ m ⬝ᵥ G *ᵥ f) - (χ m ⬝ᵥ f) * (φ m ⬝ᵥ G *ᵥ f)) := by
    unfold GA; sc; congr 1; ext f; rw [dotProduct_comm (G *ᵥ f)]; /-> x✝¹ : Fin N;  x✝ : x✝¹ ∈ univ;  f : α → ℝ  ⊢ … - (∑ m, vecMulVec (φ m) (χ m)) *ᵥ f ⬝ᵥ G *ᵥ f = … -/ simp only [Matrix.sum_mulVec, vmv, sum_dotProduct, smul_dotProduct, smul_eq_mul, sum_sub_distrib]
  rw [c5] at c1
  --> c1 : … = … + GA Ψ fun f => ∑ m, (φ m ⬝ᵥ f * χ m ⬝ᵥ G *ᵥ f - χ m ⬝ᵥ f * φ m ⬝ᵥ G *ᵥ f)
  generalize DD Ψ (fun _ => ∑ m, vecMulVec (χ m) (φ m)) = d at *
  --> d : Tn N α;  Y : (d - …) ⬝ᵥ (d - …) ≤ GA Ψ (YY a p φ χ)
  --> c3 : Ψ ⬝ᵥ d = Ψ ⬝ᵥ (DD Ψ) fun x => ∑ m, vecMulVec (φ m) (χ m);  c1 : (d ⬝ᵥ (DD Ψ) fun i => G) = …
  generalize DD Ψ (fun _ => ∑ m, vecMulVec (φ m) (χ m)) = b at *
  --> b : Tn N α;  Y : (d - b) ⬝ᵥ (d - b) ≤ GA Ψ (YY a p φ χ);  c3 : Ψ ⬝ᵥ d = Ψ ⬝ᵥ b
  --> c1 : (d ⬝ᵥ (DD Ψ) fun i => G) = (b ⬝ᵥ (DD Ψ) fun i => G) + …
  generalize DD Ψ (fun _ => G) = A at *
  --> A : Tn N α;  c4 : Ψ ⬝ᵥ A = GA Ψ fun f => f ⬝ᵥ G *ᵥ f
  --> c2 : A ⬝ᵥ A = (pr Ψ (fun x => G) fun x => G) + ∑ i, (rh i Ψ) fun f => G *ᵥ f ⬝ᵥ G *ᵥ f
  --> c1 : d ⬝ᵥ A = b ⬝ᵥ A + GA Ψ fun f => ∑ m, (φ m ⬝ᵥ f * χ m ⬝ᵥ G *ᵥ f - χ m ⬝ᵥ f * φ m ⬝ᵥ G *ᵥ f)
  have := dnn (A - c • Ψ - (d - b))
  --> this : 0 ≤ (A - c • Ψ - (d - b)) ⬝ᵥ (A - c • Ψ - (d - b))
  unfold WQ; simp only [GA_add, GA_sub, GA_mul, n2_dot]
  --> ⊢ (((2 * c * GA Ψ fun f => f ⬝ᵥ G *ᵥ f) - GA Ψ fun f => G *ᵥ f ⬝ᵥ G *ᵥ f) + 2 * GA Ψ fun f => ∑ x, (φ x ⬝ᵥ f * χ x ⬝ᵥ G *ᵥ f - χ x ⬝ᵥ f * φ x ⬝ᵥ G *ᵥ f)) - GA Ψ (YY a p φ χ) - c ^ 2 * Ψ ⬝ᵥ Ψ ≤ pr Ψ (fun x => G) fun x => G
  change _ = _ + GA Ψ _ at c2
  --> c2 : A ⬝ᵥ A = (pr Ψ (fun x => G) fun x => G) + GA Ψ fun f => G *ᵥ f ⬝ᵥ G *ᵥ f
  simp only [sub_dotProduct, dotProduct_sub, smul_dotProduct, dotProduct_smul, smul_eq_mul, dotProduct_comm A d, dotProduct_comm A b, dotProduct_comm A Ψ, dotProduct_comm d Ψ, dotProduct_comm b Ψ, c3, c4] at this Y
  --> this : 0 ≤ (A ⬝ᵥ A - c * GA Ψ fun f => f ⬝ᵥ G *ᵥ f) - (d ⬝ᵥ A - b ⬝ᵥ A) - c * ((GA Ψ fun f => f ⬝ᵥ G *ᵥ f) - c * Ψ ⬝ᵥ Ψ - (Ψ ⬝ᵥ b - Ψ ⬝ᵥ b)) - (d ⬝ᵥ A - c * Ψ ⬝ᵥ b - (d ⬝ᵥ d - b ⬝ᵥ d) - (b ⬝ᵥ A - c * Ψ ⬝ᵥ b - (d ⬝ᵥ b - b ⬝ᵥ b)))
  --> Y : d ⬝ᵥ d - b ⬝ᵥ d - (d ⬝ᵥ b - b ⬝ᵥ b) ≤ GA Ψ (YY a p φ χ)
  linarith
end FA
end
section
open Finset Matrix Function
set_option maxHeartbeats 1000000
section FB
variable {α β γ δ : Type} [Fintype α] [Fintype β] [Fintype γ] [Fintype δ] [DecidableEq α] [Nonempty α] {N : ℕ}
def ONB (v : α → α → ℝ) := (∀ s t, ∑ a, v s a * v t a = if s = t then 1 else 0) ∧ ∀ a b, ∑ s, v s a * v s b = if a = b then 1 else 0
lemma spec {α : Type} [Fintype α] [DecidableEq α] (K : α → α → ℝ) (h : ∀ a b, K a b = K b a) : ∃ (v : α → α → ℝ) (e : α → ℝ), ONB v ∧ ∀ a b, K a b = ∑ s, e s * v s a * v s b := by
  have H : (Matrix.of K).IsHermitian := by ext a b; /-> a b : α  ⊢ (of K)ᴴ a b = of K a b -/ simp [h a b]
  refine ⟨fun s a => H.eigenvectorUnitary a s, H.eigenvalues, ⟨fun s t => ?_, fun a b => ?_⟩, fun a b => ?_⟩
  --> s t : α
  --> ⊢ ∑ a, (fun s a => ↑H.eigenvectorUnitary a s) s a * (fun s a => ↑H.eigenvectorUnitary a s) t a = if s = t then 1 else 0
  · simpa [Matrix.mul_apply, one_apply] using congrFun₂ H.eigenvectorUnitary.2.1 s t
  --> a b : α
  --> ⊢ ∑ s, (fun s a => ↑H.eigenvectorUnitary a s) s a * (fun s a => ↑H.eigenvectorUnitary a s) s b = if a = b then 1 else 0
  · simpa [Matrix.mul_apply, one_apply] using congrFun₂ H.eigenvectorUnitary.2.2 a b
  --> a b : α
  --> ⊢ K a b = ∑ s, H.eigenvalues s * (fun s a => ↑H.eigenvectorUnitary a s) s a * (fun s a => ↑H.eigenvectorUnitary a s) s b
  · refine (congrFun₂ H.spectral_theorem a b).trans ?_
    --> ⊢ ((Unitary.conjStarAlgAut ℝ (Matrix α α ℝ)) H.eigenvectorUnitary) (diagonal (RCLike.ofReal ∘ H.eigenvalues)) a b = …
    simp [Matrix.mul_apply, diagonal_apply]; /-> ⊢ ∑ x, (H.eigenvectorBasis x).ofLp a * H.eigenvalues x * (H.eigenvectorBasis x).ofLp b = ∑ s, H.eigenvalues s * (H.eigenvectorBasis s).ofLp a * (H.eigenvectorBasis s).ofLp b -/ scr
lemma pars {α : Type} [Fintype α] [DecidableEq α] {v : β → α → ℝ} (h : ∀ a b, ∑ s, v s a * v s b = if a = b then 1 else 0) (f : α → ℝ) : ∑ s, (∑ a, v s a * f a) ^ 2 = n2 f := by
  have := n2_comb (fun a s => v s a) f
  --> this : (n2 fun a => ∑ b, f b * v a b) = ∑ b, ∑ b', f b * f b' * ∑ a, v a b * v a b'
  simpa [h, n2, mul_comm, sq] using this
def qf (K : β → β → ℝ) (f : β → ℝ) := ∑ a, ∑ b, f a * K a b * f b
lemma qf_gram (e : γ → ℝ) (v : γ → β → ℝ) (f) : qf (fun a b => ∑ s, e s * v s a * v s b) f = ∑ s, e s * (∑ a, v s a * f a) ^ 2 := by
  simp only [qf, sq, sum_mul_sum]; simp only [mul_sum, sum_mul]; rw [sum3]; /-> ⊢ ∑ c, ∑ a, ∑ b, f a * (e c * v c a * v c b) * f b = ∑ x, ∑ x_1, ∑ i, e x * (v x x_1 * f x_1 * (v x i * f i)) -/ scr
lemma qf_add (A B : β → β → ℝ) (f) : qf (fun a b => A a b + B a b) f = qf A f + qf B f := by simp [qf, mul_add, add_mul, sum_add_distrib]
lemma qf_sub (A B : β → β → ℝ) (f) : qf (fun a b => A a b - B a b) f = qf A f - qf B f := by simp [qf, mul_sub, sub_mul]
lemma qf_mul (c : ℝ) (B : β → β → ℝ) (f) : qf (fun a b => c * B a b) f = c * qf B f := by simp only [qf, mul_sum]; scr
lemma qf_sum (B : γ → β → β → ℝ) (f) : qf (fun a b => ∑ c, B c a b) f = ∑ c, qf (B c) f := by simp only [qf, mul_sum, sum_mul]; rw [sum3]
def dg [DecidableEq β] (v : β → ℝ) (a b : β) := if a = b then v a else 0
lemma qf_dg [DecidableEq β] (v f : β → ℝ) : qf (dg v) f = ∑ a, v a * f a ^ 2 := by simp [qf, dg]; /-> ⊢ ∑ x, f x * v x * f x = ∑ a, v a * f a ^ 2 -/ scr
lemma qf_id [DecidableEq β] (c : ℝ) (f : β → ℝ) : qf (fun a b => if a = b then c else 0) f = c * n2 f := by simp [qf, n2, mul_sum]; /-> ⊢ ∑ x, f x * c * f x = ∑ i, c * f i ^ 2 -/ scr
def IsQ (q : (β → ℝ) → ℝ) := ∃ K : β → β → ℝ, (∀ a b, K a b = K b a) ∧ ∀ f, q f = qf K f
lemma IsQ.add {p q : (β → ℝ) → ℝ} (h : IsQ p) (k : IsQ q) : IsQ fun f => p f + q f := by
  obtain ⟨A, a, h⟩ := h; obtain ⟨B, b, k⟩ := k
  --> A : β → β → ℝ;  a : ∀ (a b : β), A a b = A b a;  h : ∀ (f : β → ℝ), p f = qf A f;  B : β → β → ℝ
  --> b : ∀ (a b : β), B a b = B b a;  k : ∀ (f : β → ℝ), q f = qf B f
  exact ⟨fun i j => A i j + B i j, fun i j => by simp only [a i j, b i j], by simp [qf_add, h, k]⟩
lemma isq_sum (e : γ → ℝ) {l : γ → (β → ℝ) → ℝ} (h : ∀ c, Lin (l c)) : IsQ fun f => ∑ c, e c * l c f ^ 2 := by
  choose u h using h
  --> u : γ → β → ℝ;  h : ∀ (c : γ) (f : β → ℝ), l c f = ∑ a, u c a * f a
  exact ⟨fun a b => ∑ s, e s * u s a * u s b, fun a b => by dsimp only; scr, by simp [qf_gram, h]⟩
lemma IsQ.diag {α : Type} [Fintype α] [DecidableEq α] {q : (α → ℝ) → ℝ} (h : IsQ q) : ∃ v, ONB v ∧ ∀ f, q f = ∑ s, q (v s) * (∑ a, v s a * f a) ^ 2 := by
  obtain ⟨K, k, h⟩ := h; obtain ⟨v, e, o, H⟩ := spec K k
  --> K : α → α → ℝ;  k : ∀ (a b : α), K a b = K b a;  h : ∀ (f : α → ℝ), q f = qf K f;  v : α → α → ℝ
  --> e : α → ℝ;  o : ONB v;  H : ∀ (a b : α), K a b = ∑ s, e s * v s a * v s b
  refine ⟨v, o, fun f => ?_⟩; /-> f : α → ℝ -/ simp [h, funext₂ H, qf_gram, o.1]
def Ph (μ x : ℝ) := Real.log (1 + Real.exp ((μ - x) / 0.074))
lemma Ph_nn (μ x) : 0 ≤ Ph μ x := Real.log_nonneg (by simp [Real.exp_nonneg])
lemma Ph_tan (μ x) : ∃ s, ∀ y, Ph μ x + s * (y - x) ≤ Ph μ y := by
  set t := Real.exp ((μ - x) / 0.074)
  have ht : 0 < t := Real.exp_pos _
  refine ⟨-(t / (1 + t)) / 0.074, fun y => ?_⟩
  --> y : ℝ  ⊢ Ph μ x + -(t / (1 + t)) / 74e-3 * (y - x) ≤ Ph μ y
  have := convexOn_exp.2 (Set.mem_univ 0) (Set.mem_univ ((x - y) / 0.074)) (by positivity : 0 ≤ 1 / (1 + t)) (by positivity : 0 ≤ t / (1 + t)) (by field_simp)
  --> this : Real.exp ((1 / (1 + t)) • 0 + (t / (1 + t)) • ((x - y) / 74e-3)) ≤ (1 / (1 + t)) • Real.exp 0 + (t / (1 + t)) • Real.exp ((x - y) / 74e-3)
  unfold Ph; rw [Real.le_log_iff_exp_le (by positivity), Real.exp_add, Real.exp_log (by positivity)]
  --> ⊢ (1 + Real.exp ((μ - x) / 74e-3)) * Real.exp (-(t / (1 + t)) / 74e-3 * (y - x)) ≤ 1 + Real.exp ((μ - y) / 74e-3)
  have e : Real.exp ((μ - y) / 0.074) = t * Real.exp ((x - y) / 0.074) := by rw [← Real.exp_add]; congr 1; /-> ⊢ (μ - y) / 74e-3 = (μ - x) / 74e-3 + (x - y) / 74e-3 -/ ring
  rw [e]; simp only [smul_eq_mul, Real.exp_zero] at this
  --> this : Real.exp (1 / (1 + t) * 0 + t / (1 + t) * ((x - y) / 74e-3)) ≤ 1 / (1 + t) * 1 + t / (1 + t) * Real.exp ((x - y) / 74e-3)
  --> ⊢ … ≤ 1 + t * Real.exp ((x - y) / 74e-3)
  refine le_trans (le_of_eq ?_) ((mul_le_mul_of_nonneg_left this (by positivity : 0 ≤ 1 + t)).trans (le_of_eq ?_))
  --> ⊢ … = (1 + t) * Real.exp (1 / (1 + t) * 0 + t / (1 + t) * ((x - y) / 74e-3))
  · congr 2; /-> ⊢ -(t / (1 + t)) / 74e-3 * (y - x) = 1 / (1 + t) * 0 + t / (1 + t) * ((x - y) / 74e-3) -/ ring
  --> ⊢ (1 + t) * (1 / (1 + t) * 1 + t / (1 + t) * Real.exp ((x - y) / 74e-3)) = 1 + t * Real.exp ((x - y) / 74e-3)
  · field_simp
lemma lin_tr {v : α → α → ℝ} (o : ONB v) {l : β → (α → ℝ) → ℝ} (h : ∀ b, Lin (l b)) (k : ∀ f, n2 (l · f) ≤ n2 f) (b) : ∑ s, l b (v s) ^ 2 ≤ 1 := by
  obtain ⟨u, h⟩ := h b
  --> u : α → ℝ;  h : ∀ (f : α → ℝ), l b f = ∑ a, u a * f a
  have := (single_le_sum (f := fun b => l b u ^ 2) (fun _ _ => sq_nonneg _) (mem_univ b)).trans (k u)
  --> this : l b u ^ 2 ≤ n2 u
  simp only [h, mul_comm (u _)] at this ⊢; rw [pars o.2]
  --> this : (∑ x, u x * u x) ^ 2 ≤ n2 u  ⊢ n2 u ≤ 1
  simp only [← sq] at this; change n2 u ^ 2 ≤ _ at this; /-> this : n2 u ^ 2 ≤ n2 u -/ nlinarith
def Good (q : (α → ℝ) → ℝ) (μ F : ℝ) := ∃ (v : α → α → ℝ) (e : α → ℝ), ONB v ∧ (∀ f, ∑ s, e s * (∑ a, v s a * f a) ^ 2 ≤ q f) ∧ ∑ s, Ph μ (e s) ≤ F
lemma good3 (q : (α → ℝ) → ℝ) (μ e0 e1 e2 : ℝ) (e3 : δ → ℝ) (l1 : β → (α → ℝ) → ℝ) (l2 : γ → (α → ℝ) → ℝ) (l3 : δ → (α → ℝ) → ℝ)
    (h1 : ∀ b, Lin (l1 b)) (h2 : ∀ b, Lin (l2 b)) (h3 : ∀ b, Lin (l3 b))
    (k1 : ∀ f, n2 (l1 · f) ≤ n2 f) (k2 : ∀ f, n2 (l2 · f) ≤ n2 (l1 · f)) (k3 : ∀ f, n2 (l3 · f) ≤ n2 (l2 · f))
    (h : ∀ f, e0 * n2 f + (e1 - e0) * n2 (l1 · f) + (e2 - e1) * n2 (l2 · f) + ∑ n, (e3 n - e2) * l3 n f ^ 2 ≤ q f) :
    Good q μ (Fintype.card α * Ph μ e0 + Fintype.card β * Ph μ e1 + Fintype.card γ * Ph μ e2 + ∑ n, Ph μ (e3 n)) := by
  set k := fun f => e0 * n2 f + (e1 - e0) * n2 (l1 · f) + (e2 - e1) * n2 (l2 · f) + ∑ n, (e3 n - e2) * l3 n f ^ 2
  have : IsQ k := by
    simp only [k, n2, mul_sum]; /-> ⊢ IsQ fun f => ∑ i, e0 * f i ^ 2 + ∑ i, (e1 - e0) * l1 i f ^ 2 + ∑ i, (e2 - e1) * l2 i f ^ 2 + ∑ n, (e3 n - e2) * l3 n f ^ 2 -/ exact (((isq_sum _ Lin.ev).add (isq_sum _ h1)).add (isq_sum _ h2)).add (isq_sum _ h3)
  obtain ⟨v, o, H⟩ := this.diag
  --> v : α → α → ℝ;  o : ONB v;  H : ∀ (f : α → ℝ), k f = ∑ s, k (v s) * (∑ a, v s a * f a) ^ 2
  refine ⟨v, fun s => k (v s), o, fun f => (H f).ge.trans (h f), ?_⟩
  --> ⊢ ∑ s, Ph μ ((fun s => k (v s)) s) ≤ … + ∑ n, Ph μ (e3 n)
  have P (f) (n : n2 f = 1) : Ph μ (k f) ≤ Ph μ e0 + n2 (l1 · f) * Ph μ e1 + n2 (l2 · f) * Ph μ e2 + ∑ n, l3 n f ^ 2 * Ph μ (e3 n) := by
    obtain ⟨s, t⟩ := Ph_tan μ (k f)
    --> s : ℝ;  t : ∀ (y : ℝ), Ph μ (k f) + s * (y - k f) ≤ Ph μ y
    have a0 := mul_le_mul_of_nonneg_left (t e0) (sub_nonneg.2 (k1 f))
    --> a0 : (n2 f - n2 fun x => l1 x f) * (Ph μ (k f) + s * (e0 - k f)) ≤ (n2 f - n2 fun x => l1 x f) * Ph μ e0
    have a1 := mul_le_mul_of_nonneg_left (t e1) (sub_nonneg.2 (k2 f))
    --> a1 : ((n2 fun x => l1 x f) - n2 fun x => l2 x f) * (Ph μ (k f) + s * (e1 - k f)) ≤ ((n2 fun x => l1 x f) - n2 fun x => l2 x f) * Ph μ e1
    have a2 := mul_le_mul_of_nonneg_left (t e2) (sub_nonneg.2 (k3 f))
    --> a2 : ((n2 fun x => l2 x f) - n2 fun x => l3 x f) * (Ph μ (k f) + s * (e2 - k f)) ≤ ((n2 fun x => l2 x f) - n2 fun x => l3 x f) * Ph μ e2
    have a3 : n2 (l3 · f) * (Ph μ (k f) + s * (e2 - k f)) + s * ∑ n, (e3 n - e2) * l3 n f ^ 2 ≤ ∑ n, l3 n f ^ 2 * Ph μ (e3 n) := by
      rw [n2, sum_mul, mul_sum, ← sum_add_distrib]; /-> ⊢ ∑ x, (l3 x f ^ 2 * (Ph μ (k f) + s * (e2 - k f)) + s * ((e3 x - e2) * l3 x f ^ 2)) ≤ ∑ n, l3 n f ^ 2 * Ph μ (e3 n) -/ exact sum_le_sum fun n _ => by linarith [mul_le_mul_of_nonneg_left (t (e3 n)) (sq_nonneg (l3 n f))]
    have e : k f = e0 * n2 f + (e1 - e0) * n2 (l1 · f) + (e2 - e1) * n2 (l2 · f) + ∑ n, (e3 n - e2) * l3 n f ^ 2 := rfl
    rw [n] at e a0
    --> a0 : (1 - n2 fun x => l1 x f) * (Ph μ (k f) + s * (e0 - k f)) ≤ (1 - n2 fun x => l1 x f) * Ph μ e0
    --> e : k f = ((e0 * 1 + (e1 - e0) * n2 fun x => l1 x f) + (e2 - e1) * n2 fun x => l2 x f) + ∑ n, (e3 n - e2) * l3 n f ^ 2
    linarith [congrArg (s * ·) e, mul_nonneg (n2_nn (l1 · f)) (Ph_nn μ e0), mul_nonneg (n2_nn (l2 · f)) (Ph_nn μ e1), mul_nonneg (n2_nn (l3 · f)) (Ph_nn μ e2)]
  refine (sum_le_sum fun s _ => P (v s) (by simp [n2, sq, o.1])).trans ?_
  --> ⊢ ∑ i, (Ph μ e0 + (n2 fun x => l1 x (v i)) * Ph μ e1 + (n2 fun x => l2 x (v i)) * Ph μ e2 + ∑ n, l3 n (v i) ^ 2 * Ph μ (e3 n)) ≤ …
  simp only [sum_add_distrib, ← sum_mul]
  --> ⊢ ∑ x, Ph μ e0 + (∑ i, n2 fun x => l1 x (v i)) * Ph μ e1 + (∑ i, n2 fun x => l2 x (v i)) * Ph μ e2 + ∑ x, ∑ n, l3 n (v x) ^ 2 * Ph μ (e3 n) ≤ …
  refine add_le_add (add_le_add (add_le_add (by simp) (mul_le_mul_of_nonneg_right ?_ (Ph_nn _ _))) (mul_le_mul_of_nonneg_right ?_ (Ph_nn _ _))) ?_
  --> ⊢ (∑ i, n2 fun x => l1 x (v i)) ≤ ↑(Fintype.card β)
  · unfold n2; rw [sum_comm]; /-> ⊢ ∑ y, ∑ x, (fun x_1 => l1 x_1 (v x)) y ^ 2 ≤ ↑(Fintype.card β) -/ exact (sum_le_sum fun b _ => lin_tr o h1 k1 b).trans (by simp)
  --> ⊢ (∑ i, n2 fun x => l2 x (v i)) ≤ ↑(Fintype.card γ)
  · unfold n2; rw [sum_comm]; /-> ⊢ ∑ y, ∑ x, (fun x_1 => l2 x_1 (v x)) y ^ 2 ≤ ↑(Fintype.card γ) -/ exact (sum_le_sum fun b _ => lin_tr o h2 (fun f => (k2 f).trans (k1 f)) b).trans (by simp)
  --> ⊢ ∑ x, ∑ n, l3 n (v x) ^ 2 * Ph μ (e3 n) ≤ ∑ n, Ph μ (e3 n)
  · rw [sum_comm]; refine sum_le_sum fun b _ => ?_
    --> b : δ;  x✝ : b ∈ univ  ⊢ ∑ x, l3 b (v x) ^ 2 * Ph μ (e3 b) ≤ Ph μ (e3 b)
    rw [← sum_mul]; /-> ⊢ (∑ i, l3 b (v i) ^ 2) * Ph μ (e3 b) ≤ Ph μ (e3 b) -/ exact mul_le_of_le_one_left (Ph_nn _ _) (lin_tr o h3 (fun f => (k3 f).trans ((k2 f).trans (k1 f))) b)

def rot (v : α → α → ℝ) (Ψ : Tn N α) : Tn N α := fun s => ∑ c, (∏ i, v (s i) (c i)) * Ψ c
lemma rot_n2 {v : α → α → ℝ} (o : ONB v) (Ψ : Tn N α) : n2 (rot v Ψ) = n2 Ψ := by
  apply pars; intro a b; simp only [← prod_mul_distrib]
  --> a b : Fin N → α  ⊢ ∑ x, ∏ x_1, v (x x_1) (a x_1) * v (x x_1) (b x_1) = if a = b then 1 else 0
  rw [← Fintype.prod_sum (fun i s => v s (a i) * v s (b i))]; /-> ⊢ ∏ i, ∑ j, v j (a i) * v j (b i) = if a = b then 1 else 0 -/ simp [o.2, prod_ite_zero, funext_iff]
lemma rot_op (v : α → α → ℝ) (o : ONB v) (Ψ : Tn N α) (i t) : rot v (op i (vecMulVec (v t) (v t)) Ψ) = fun s => if s i = t then rot v Ψ s else 0 := by
  ext s
  --> s : Fin N → α  ⊢ rot v (op i (vecMulVec (v t) (v t)) Ψ) s = if s i = t then rot v Ψ s else 0
  have : op i (vecMulVec (v t) (v t)) (fun c => ∏ j, v (s j) (c j)) = fun c => if s i = t then ∏ j, v (s j) (c j) else 0 := by
    ext c
    --> c : Fin N → α
    --> ⊢ op i (vecMulVec (v t) (v t)) (fun c => ∏ j, v (s j) (c j)) c = if s i = t then ∏ j, v (s j) (c j) else 0
    have this (a) : ∏ j, v (s j) (update c i a j) = v (s i) a * ∏ j ∈ univ.erase i, v (s j) (c j) := by
      rw [← mul_prod_erase _ _ (mem_univ i)]; simp only [update_self]; congr 1; /-> ⊢ ∏ x ∈ univ.erase i, v (s x) (update c i a x) = ∏ j ∈ univ.erase i, v (s j) (c j) -/ exact prod_congr rfl fun j h => by simp [ne_of_mem_erase h]
    simp only [op, this, vecMulVec_apply]; rw [← mul_prod_erase _ _ (mem_univ i)]
    --> ⊢ ∑ a, v t (c i) * v t a * (v (s i) a * ∏ j ∈ univ.erase i, v (s j) (c j)) = if s i = t then v (s i) (c i) * ∏ x ∈ univ.erase i, v (s x) (c x) else 0
    trans (∑ a, v (s i) a * v t a) * (v t (c i) * ∏ j ∈ univ.erase i, v (s j) (c j))
    --> ⊢ … = (∑ a, v (s i) a * v t a) * (v t (c i) * ∏ j ∈ univ.erase i, v (s j) (c j))
    · rw [sum_mul]; /-> ⊢ … = ∑ i_1, v (s i) i_1 * v t i_1 * … -/ scr
    --> ⊢ (∑ a, v (s i) a * v t a) * (v t (c i) * ∏ j ∈ univ.erase i, v (s j) (c j)) = …
    rw [o.1]; /-> ⊢ (if s i = t then 1 else 0) * … = … -/ split_ifs with h <;> simp [h]
  have e := op_adj i (vecMulVec (v t) (v t)) (fun c => ∏ j, v (s j) (c j)) Ψ
  --> e : (op i (vecMulVec (v t) (v t)) fun c => ∏ j, v (s j) (c j)) ⬝ᵥ Ψ = (fun c => ∏ j, v (s j) (c j)) ⬝ᵥ op i (vecMulVec (v t) (v t))ᵀ Ψ
  rw [this, transpose_vecMulVec] at e; refine e.symm.trans ?_; /-> e : (fun c => if s i = t then ∏ j, v (s j) (c j) else 0) ⬝ᵥ Ψ = (fun c => ∏ j, v (s j) (c j)) ⬝ᵥ op i (vecMulVec (v t) (v t)) Ψ  ⊢ (fun c => if s i = t then ∏ j, v (s j) (c j) else 0) ⬝ᵥ Ψ = if s i = t then rot v Ψ s else 0 -/ split_ifs <;> simp [rot, dotProduct]
lemma rot_GA {v : α → α → ℝ} (o : ONB v) (e : α → ℝ) (Ψ : Tn N α) : GA Ψ (fun f => ∑ s, e s * (∑ a, v s a * f a) ^ 2) = ∑ s, (∑ i, e (s i)) * rot v Ψ s ^ 2 := by
  have this (i t) : rh i Ψ (fun f => (∑ a, v t a * f a) ^ 2) = ∑ s, if s i = t then rot v Ψ s ^ 2 else 0 := by
    have := rot_n2 o (op i (vecMulVec (v t) (v t)) Ψ)
    --> this : n2 (rot v (op i (vecMulVec (v t) (v t)) Ψ)) = n2 (op i (vecMulVec (v t) (v t)) Ψ)
    rw [rot_op v o, n2_dot (op _ _ _), op_same] at this
    --> this : (n2 fun s => if s i = t then rot v Ψ s else 0) = (rh i Ψ) fun f => vecMulVec (v t) (v t) *ᵥ f ⬝ᵥ vecMulVec (v t) (v t) *ᵥ f
    simp only [vmv, smul_dotProduct, dotProduct_smul] at this
    --> this : (n2 fun s => if s i = t then rot v Ψ s else 0) = (rh i Ψ) fun f => (v t ⬝ᵥ f) • (v t ⬝ᵥ f) • (v t ⬝ᵥ v t)
    simpa [dotProduct, o.1, n2, ← sq (∑ a, v t a * _)] using this.symm
  simp only [GA, rh_sum, rh_mul, this, mul_sum, sum_mul]; rw [sum3]; /-> ⊢ (∑ c, ∑ a, ∑ b, e b * if c a = b then rot v Ψ c ^ 2 else 0) = ∑ x, ∑ i, e (x i) * rot v Ψ x ^ 2 -/ simp
lemma rot_anti (v : α → α → ℝ) {sp} {Ψ : Tn N α} (H : Anti sp Ψ) : Anti sp (rot v Ψ) := by
  intro i j h k s; simp only [rot, ← sum_neg_distrib]
  --> i j : Fin N;  h : i ≠ j;  k : sp i = sp j;  s : Fin N → α
  --> ⊢ ∑ c, (∏ i_1, v ((s ∘ ⇑(Equiv.swap i j)) i_1) (c i_1)) * Ψ c = ∑ x, -((∏ i, v (s i) (x i)) * Ψ x)
  refine Fintype.sum_bijective (fun c => c ∘ Equiv.swap i j) (Involutive.bijective fun c => by ext; simp) _ _ fun c => ?_
  --> c : Fin N → α  ⊢ … = -((∏ i_1, v (s i_1) ((c ∘ ⇑(Equiv.swap i j)) i_1)) * Ψ (c ∘ ⇑(Equiv.swap i j)))
  rw [H i j h k, ← Equiv.prod_comp (Equiv.swap i j)]; /-> ⊢ (∏ i_1, v ((s ∘ ⇑(Equiv.swap i j)) ((Equiv.swap i j) i_1)) (c ((Equiv.swap i j) i_1))) * Ψ c = -(… * -Ψ c) -/ simp
def occ (sp : Fin N → Bool) (s : Fin N → α) := univ.image fun i => (s i, sp i)
lemma anti_sign (sp : Fin N → Bool) (s t : Fin N → α) (hs : Injective fun i => (s i, sp i)) (h : occ sp s ⊆ occ sp t) :
    ∃ e : ℝ, e ^ 2 = 1 ∧ ∀ Ψ, Anti sp Ψ → Ψ t = e * Ψ s := by
  have this (A : Finset (Fin N)) : ∃ u : Fin N → α, (∀ i ∈ A, u i = s i) ∧ (∀ i, ∃ j, u j = s i ∧ sp j = sp i) ∧ ∃ e : ℝ, e ^ 2 = 1 ∧ ∀ Ψ, Anti sp Ψ → Ψ t = e * Ψ u := by
    induction A using Finset.induction with
    --> ⊢ ∃ u, (∀ i ∈ ∅, u i = s i) ∧ …
    | empty => exact ⟨t, by simp, by simpa [occ, image_subset_iff] using h, 1, by simp⟩
    | insert i A hi ih =>
      --> i : Fin N;  hi : i ∉ A
      --> ih : ∃ u, (∀ i ∈ A, u i = s i) ∧ (∀ (i : Fin N), ∃ j, u j = s i ∧ sp j = sp i) ∧ ∃ e, e ^ 2 = 1 ∧ ∀ (Ψ : Tn N α), Anti sp Ψ → Ψ t = e * Ψ u
      --> ⊢ ∃ u, (∀ i_1 ∈ insert i A, u i_1 = s i_1) ∧ …
      obtain ⟨u, a, b, e, c, d⟩ := ih; obtain ⟨j, p, q⟩ := b i
      --> u : Fin N → α;  a : ∀ i ∈ A, u i = s i;  b : ∀ (i : Fin N), ∃ j, u j = s i ∧ sp j = sp i;  e : ℝ
      --> c : e ^ 2 = 1;  d : ∀ (Ψ : Tn N α), Anti sp Ψ → Ψ t = e * Ψ u;  j : Fin N;  p : u j = s i
      --> q : sp j = sp i
      by_cases k : i = j
      --> k : i = j
      · exact ⟨u, by grind, b, e, c, d⟩
      --> k : ¬i = j
      have : j ∉ A := fun m => k (hs (by simp [q, ← p, a j m]))
      refine ⟨u ∘ Equiv.swap i j, by simp only [Function.comp, Equiv.swap_apply_def]; grind, fun l => ?_, -e, by simpa using c, fun Ψ H => by simp [H i j k q.symm, d Ψ H]⟩
      --> l : Fin N  ⊢ ∃ j_1, (u ∘ ⇑(Equiv.swap i j)) j_1 = s l ∧ sp j_1 = sp l
      obtain ⟨m, x, y⟩ := b l; /-> m : Fin N;  x : u m = s l;  y : sp m = sp l -/ exact ⟨Equiv.swap i j m, by simpa, by simp only [Equiv.swap_apply_def]; /-> ⊢ sp (if m = i then j else if m = j then i else m) = sp l -/ grind⟩
  obtain ⟨u, a, -, c⟩ := this univ; /-> u : Fin N → α;  a : ∀ i ∈ univ, u i = s i;  c : ∃ e, e ^ 2 = 1 ∧ ∀ (Ψ : Tn N α), Anti sp Ψ → Ψ t = e * Ψ u -/ rwa [show u = s from funext (by simpa using a)] at c
def Bes (Ψ : β → γ → ℝ) := ∀ c : β → ℝ, n2 (fun a => ∑ b, c b * Ψ b a) ≤ n2 c
lemma Bes.cls {sp} {Ψ : β → Tn N α} (B : Bes Ψ) (H : ∀ b, Anti sp (Ψ b)) (A) :
    ∑ s with (Injective fun i => (s i, sp i)) ∧ occ sp s = A, ∑ b, Ψ b s ^ 2 ≤ 1 := by
  set S := univ.filter fun s : Fin N → α => (Injective fun i => (s i, sp i)) ∧ occ sp s = A
  --> ⊢ ∑ s ∈ S, ∑ b, Ψ b s ^ 2 ≤ 1
  obtain h | ⟨s, h⟩ := S.eq_empty_or_nonempty; /-> h : S = ∅ -/ simp [h]
  --> s : Fin N → α;  h : s ∈ S
  have this (t) (k : t ∈ S) : ∑ b, Ψ b t ^ 2 = n2 (Ψ · s) ∧ (∑ b, Ψ b s * Ψ b t) ^ 2 = n2 (Ψ · s) ^ 2 := by
    simp only [S, mem_filter] at h k
    --> h : s ∈ univ ∧ (Injective fun i => (s i, sp i)) ∧ occ sp s = A
    --> k : t ∈ univ ∧ (Injective fun i => (t i, sp i)) ∧ occ sp t = A
    obtain ⟨e, a, d⟩ := anti_sign sp s t h.2.1 (by rw [h.2.2, k.2.2])
    --> e : ℝ;  a : e ^ 2 = 1;  d : ∀ (Ψ : Tn N α), Anti sp Ψ → Ψ t = e * Ψ s
    simp [d _ (H _), mul_pow, a, n2, mul_left_comm _ e, ← mul_sum, ← sq]
  have b := (sum_le_sum_of_subset_of_nonneg (subset_univ S) fun _ _ _ => sq_nonneg _).trans (B (Ψ · s))
  --> b : ∑ i ∈ S, (∑ b, Ψ b s * Ψ b i) ^ 2 ≤ n2 fun x => Ψ x s
  rw [sum_congr rfl fun t k => (this t k).2] at b; rw [sum_congr rfl fun t k => (this t k).1]
  --> b : ∑ t ∈ S, (n2 fun x => Ψ x s) ^ 2 ≤ n2 fun x => Ψ x s  ⊢ (∑ t ∈ S, n2 fun x => Ψ x s) ≤ 1
  simp only [sum_const, nsmul_eq_mul] at b ⊢
  --> b : ↑(#S) * (n2 fun x => Ψ x s) ^ 2 ≤ n2 fun x => Ψ x s  ⊢ (↑(#S) * n2 fun x => Ψ x s) ≤ 1
  rcases (n2_nn (Ψ · s)).eq_or_lt with z | z; simp [← z]; /-> z : 0 < n2 fun x => Ψ x s -/ nlinarith
def zup (x : α → ℝ) (u : ℕ) := ∑ A : Finset (α × Bool) with #(A.filter (·.2 = true)) = u, ∏ a ∈ A, x a.1
lemma zup_sum (x : α → ℝ) (h : ∀ a, 0 ≤ x a) (S : Finset ℕ) : ∑ u ∈ S, zup x u ≤ (∏ a, (1 + x a)) ^ 2 := by
  refine (sum_fiberwise_le_sum_of_sum_fiber_nonneg fun _ _ => sum_nonneg fun _ _ => prod_nonneg fun _ _ => h _).trans ?_
  --> ⊢ ∑ x_1, ∏ i ∈ x_1, x i.1 ≤ (∏ a, (1 + x a)) ^ 2
  rw [← powerset_univ, ← prod_one_add]; /-> ⊢ ∏ i, (1 + x i.1) ≤ (∏ a, (1 + x a)) ^ 2 -/ simp [Fintype.prod_prod_type, prod_pow]
lemma Bes.z {sp} {Ψ : β → Tn N α} (B : Bes Ψ) (H : ∀ b, Anti sp (Ψ b)) (x : α → ℝ) (h : ∀ a, 0 ≤ x a) :
    ∑ b, ∑ s, Ψ b s ^ 2 * ∏ i, x (s i) ≤ zup x #{i | sp i = true} := by
  rw [sum_comm]; simp only [← sum_mul]
  --> ⊢ ∑ x_1, (∑ i, Ψ i x_1 ^ 2) * ∏ i, x (x_1 i) ≤ zup x #{i | sp i = true}
  rw [← sum_filter_of_ne (p := fun s : Fin N → α => Injective fun i => (s i, sp i)),
    ← sum_fiberwise_of_maps_to (g := occ sp) (t := {A : Finset (α × Bool) | #(A.filter (·.2 = true)) = #{i | sp i = true}})]
  --> ⊢ ∑ j with #({x ∈ j | x.2 = true}) = #{i | sp i = true}, ∑ i ∈ {x | Injective fun i => (x i, sp i)} with occ sp i = j, (∑ i_1, Ψ i_1 i ^ 2) * ∏ i_1, x (i i_1) ≤ zup x #{i | sp i = true}
  · refine sum_le_sum fun A _ => le_trans (le_of_eq ?_) (mul_le_of_le_one_left (prod_nonneg fun _ _ => h _) (B.cls H A))
    --> A : Finset (α × Bool);  x✝ : A ∈ {A | #({x ∈ A | x.2 = true}) = #{i | sp i = true}}
    --> ⊢ ∑ i ∈ … with occ sp i = A, … = (∑ s with (Injective fun i => (s i, sp i)) ∧ occ sp s = A, ∑ b, Ψ b s ^ 2) * ∏ a ∈ A, x a.1
    rw [filter_filter, sum_mul]; refine sum_congr rfl fun s k => ?_
    --> s : Fin N → α;  k : s ∈ {s | (Injective fun i => (s i, sp i)) ∧ occ sp s = A}
    --> ⊢ (∑ i, Ψ i s ^ 2) * ∏ i, x (s i) = (∑ b, Ψ b s ^ 2) * ∏ a ∈ A, x a.1
    obtain ⟨a, rfl⟩ := (mem_filter.1 k).2; /-> a : Injective fun i => (s i, sp i);  x✝ : occ sp s ∈ {A | #({x ∈ A | x.2 = true}) = #{i | sp i = true}};  k : s ∈ {s_1 | (Injective fun i => (s_1 i, sp i)) ∧ occ sp s_1 = occ sp s}  ⊢ (∑ i, Ψ i s ^ 2) * ∏ i, x (s i) = (∑ b, Ψ b s ^ 2) * ∏ a ∈ occ sp s, x a.1 -/ rw [occ, prod_image a.injOn]
  --> ⊢ ∀ i ∈ {x | Injective fun i => (x i, sp i)}, occ sp i ∈ {A | #({x ∈ A | x.2 = true}) = #{i | sp i = true}}
  · intro s k; /-> s : Fin N → α;  k : s ∈ {x | Injective fun i => (x i, sp i)}  ⊢ occ sp s ∈ {A | #({x ∈ A | x.2 = true}) = #{i | sp i = true}} -/ simp [occ, filter_image, card_image_of_injective _ (mem_filter.1 k).2]
  --> ⊢ ∀ x_1 ∈ univ, (∑ i, Ψ i x_1 ^ 2) * ∏ i, x (x_1 i) ≠ 0 → Injective fun i => (x_1 i, sp i)
  · intro s _ k i j e; by_contra n; apply k; simp only [Prod.mk.injEq] at e
    --> s : Fin N → α;  a✝ : s ∈ univ;  k : (∑ i, Ψ i s ^ 2) * ∏ i, x (s i) ≠ 0;  i j : Fin N;  n : ¬i = j
    --> e : s i = s j ∧ sp i = sp j  ⊢ (∑ i, Ψ i s ^ 2) * ∏ i, x (s i) = 0
    have this (b) : Ψ b s = 0 := by
      have := H b i j n e.2 s
      --> this : Ψ b (s ∘ ⇑(Equiv.swap i j)) = -Ψ b s
      rw [show s ∘ Equiv.swap i j = s by ext; simp only [Function.comp, Equiv.swap_apply_def]; grind] at this; /-> this : Ψ b s = -Ψ b s -/ linarith
    simp [this]
lemma Bes.rot {v : α → α → ℝ} (o : ONB v) {Ψ : β → Tn N α} (B : Bes Ψ) : Bes fun b => rot v (Ψ b) := by
  intro c; refine le_trans (le_of_eq ?_) (B c); rw [← rot_n2 o fun a => ∑ b, c b * Ψ b a]; congr 1; ext s
  --> c : β → ℝ;  s : Fin N → α
  --> ⊢ ∑ b, c b * (fun b => _root_.rot v (Ψ b)) b s = _root_.rot v (fun a => ∑ b, c b * Ψ b a) s
  simp only [_root_.rot, mul_sum]; rw [sum_comm]; /-> ⊢ ∑ y, ∑ x, c x * ((∏ i, v (s i) (y i)) * Ψ x y) = ∑ x, ∑ i, (∏ i, v (s i) (x i)) * (c i * Ψ i x) -/ scr
lemma Bes.tr {Ψ : β → γ → ℝ} (B : Bes Ψ) : ∑ b, n2 (Ψ b) ≤ Fintype.card γ := by
  classical
  unfold n2; rw [sum_comm]
  --> ⊢ ∑ y, ∑ x, Ψ x y ^ 2 ≤ ↑(Fintype.card γ)
  refine (sum_le_sum (g := fun _ => 1) fun s _ => ?_).trans (by simp)
  --> s : γ;  x✝ : s ∈ univ  ⊢ ∑ x, Ψ x s ^ 2 ≤ 1
  simpa [n2] using bes_dual Ψ B fun t => if t = s then 1 else 0
lemma jens (w e : β → ℝ) (E L : ℝ) (hw : ∀ b, 0 ≤ w b) (h1 : ∑ b, w b ≤ 1) (h : E ≤ ∑ b, w b * e b + (1 - ∑ b, w b) * L) :
    Real.exp E ≤ ∑ b, w b * Real.exp (e b) + Real.exp L := by
  have t (y) : Real.exp E * (y - E + 1) ≤ Real.exp y := by
    have := mul_le_mul_of_nonneg_left (Real.add_one_le_exp (y - E)) (Real.exp_nonneg E); /-> this : Real.exp E * (y - E + 1) ≤ Real.exp E * Real.exp (y - E) -/ simpa [← Real.exp_add] using this
  have a : Real.exp E * (∑ b, w b * e b + (1 - E) * ∑ b, w b) ≤ ∑ b, w b * Real.exp (e b) := by
    simp only [mul_sum, ← sum_add_distrib]; /-> ⊢ ∑ i, Real.exp E * (w i * e i + (1 - E) * w i) ≤ ∑ b, w b * Real.exp (e b) -/ exact sum_le_sum fun b _ => by linarith [mul_le_mul_of_nonneg_left (t (e b)) (hw b)]
  linarith [mul_le_mul_of_nonneg_left (t L) (sub_nonneg.2 h1), mul_le_mul_of_nonneg_left h (Real.exp_nonneg E), mul_nonneg (sum_nonneg fun b (_ : b ∈ univ) => hw b) (Real.exp_nonneg L)]
lemma Good.th {q : (α → ℝ) → ℝ} {μ F} (g : Good q μ F) (C : ℝ) : ∃ z : ℕ → ℝ, (∀ u, 0 ≤ z u) ∧ ∑ u ∈ range 18, z u ≤ Real.exp (2 * F - (C + 17 * μ) / 0.074) ∧
    ∀ (n : ℕ) sp (Ψ : Fin n → Tn 17 α), Bes Ψ → (∀ b, Anti sp (Ψ b)) → ∃ m : Fin n → ℝ, (∀ b, 0 ≤ m b) ∧ ∑ b, m b ≤ z #{i | sp i = true} ∧
      ∀ b E, GA (Ψ b) q + C * n2 (Ψ b) + (1 - n2 (Ψ b)) * 1000 ≤ E → Real.exp (-E / 0.074) ≤ m b + Real.exp (-13000) := by
  obtain ⟨v, e, o, h, k⟩ := g
  --> v : α → α → ℝ;  e : α → ℝ;  o : ONB v;  h : ∀ (f : α → ℝ), ∑ s, e s * (∑ a, v s a * f a) ^ 2 ≤ q f
  --> k : ∑ s, Ph μ (e s) ≤ F
  let x := fun a => Real.exp ((μ - e a) / 0.074)
  have hx (a) : 0 ≤ x a := Real.exp_nonneg _
  refine ⟨fun u => Real.exp (-((C + 17 * μ) / 0.074)) * zup x u, fun u => by unfold zup; positivity, ?_, fun n sp Ψ B H => ?_⟩
  --> ⊢ ∑ u ∈ range 18, (fun u => Real.exp (-((C + 17 * μ) / 74e-3)) * zup x u) u ≤ …
  · rw [← mul_sum, sub_eq_neg_add, Real.exp_add]; gcongr
    --> ⊢ ∑ i ∈ range 18, zup x i ≤ Real.exp (2 * F)
    refine (zup_sum x hx _).trans ?_
    --> ⊢ (∏ a, (1 + x a)) ^ 2 ≤ Real.exp (2 * F)
    rw [two_mul, Real.exp_add, ← sq]; gcongr
    --> ⊢ ∏ a, (1 + x a) ≤ Real.exp F
    refine le_trans (le_of_eq ?_) (Real.exp_le_exp.2 k)
    --> ⊢ ∏ a, (1 + x a) = Real.exp (∑ s, Ph μ (e s))
    rw [Real.exp_sum]; /-> ⊢ ∏ a, (1 + x a) = ∏ x, Real.exp (Ph μ (e x)) -/ exact prod_congr rfl fun a _ => (Real.exp_log (by positivity)).symm
  --> n : ℕ;  sp : Fin 17 → Bool;  Ψ : Fin n → Tn 17 α;  B : Bes Ψ;  H : ∀ (b : Fin n), Anti sp (Ψ b)
  --> ⊢ ∃ m, (∀ (b : Fin n), 0 ≤ m b) ∧ ∑ b, m b ≤ (fun u => Real.exp (-((C + 17 * μ) / 74e-3)) * zup x u) #{i | sp i = true} ∧ …
  refine ⟨fun b => Real.exp (-((C + 17 * μ) / 0.074)) * ∑ s, rot v (Ψ b) s ^ 2 * ∏ i, x (s i), fun b => by positivity, ?_, fun b E hE => ?_⟩
  --> ⊢ ∑ b, (fun b => Real.exp (-((C + 17 * μ) / 74e-3)) * ∑ s, rot v (Ψ b) s ^ 2 * ∏ i, x (s i)) b ≤ …
  · rw [← mul_sum]; /-> ⊢ Real.exp (-((C + 17 * μ) / 74e-3)) * ∑ i, ∑ s, rot v (Ψ i) s ^ 2 * ∏ i, x (s i) ≤ … -/ exact mul_le_mul_of_nonneg_left ((B.rot o).z (fun b => rot_anti v (H b)) x hx) (Real.exp_nonneg _)
  --> b : Fin n;  E : ℝ;  hE : GA (Ψ b) q + C * n2 (Ψ b) + (1 - n2 (Ψ b)) * 1000 ≤ E
  --> ⊢ Real.exp (-E / 74e-3) ≤ (fun b => Real.exp (-((C + 17 * μ) / 74e-3)) * ∑ s, rot v (Ψ b) s ^ 2 * ∏ i, x (s i)) b + Real.exp (-13000)
  have a := GA_mono (Ψ b) h; rw [rot_GA o] at a
  --> a : ∑ s, (∑ i, e (s i)) * rot v (Ψ b) s ^ 2 ≤ GA (Ψ b) q
  have n1 : n2 (Ψ b) ≤ 1 := by simpa [n2] using B fun t => if t = b then 1 else 0
  have r : ∑ s, rot v (Ψ b) s ^ 2 = _ := rot_n2 o (Ψ b)
  --> r : ∑ s, rot v (Ψ b) s ^ 2 = n2 (Ψ b)
  refine (jens (fun s => rot v (Ψ b) s ^ 2) (fun s => -(∑ i, e (s i) + C) / 0.074) _ (-13000) (fun _ => sq_nonneg _) (r ▸ n1) ?_).trans (le_of_eq ?_)
  --> ⊢ -E / 74e-3 ≤ ∑ b_1, rot v (Ψ b) b_1 ^ 2 * (-(∑ i, e (b_1 i) + C) / 74e-3) + (1 - ∑ b_1, rot v (Ψ b) b_1 ^ 2) * -13000
  · have this (x y : ℝ) : x * (-(y + C) / 0.074) = (-1 / 0.074) * (y * x) - C / 0.074 * x := by ring
    simp only [this, sum_sub_distrib, ← mul_sum, r]; norm_num; /-> ⊢ -E / (37 / 500) + (1 - n2 (Ψ b)) * 13000 ≤ -(500 / 37 * ∑ i, (∑ i_1, e (i i_1)) * rot v (Ψ b) i ^ 2) - C / (37 / 500) * n2 (Ψ b) -/ linarith
  --> ⊢ ∑ b_1, rot v (Ψ b) b_1 ^ 2 * Real.exp (-(∑ i, e (b_1 i) + C) / 74e-3) + Real.exp (-13000) = …
  · congr 1; beta_reduce; rw [mul_sum]; sc; simp only [x, ← Real.exp_sum]; rw [mul_left_comm, ← Real.exp_add]; congr 2; simp [← sum_div]; /-> x✝¹ : Fin 17 → α;  x✝ : x✝¹ ∈ univ  ⊢ (-C + -∑ i, e (x✝¹ i)) / 74e-3 = -((C + 17 * μ) / 74e-3) + (17 * μ - ∑ i, e (x✝¹ i)) / 74e-3 -/ ring
end FB
end
section

open Finset Matrix Function
set_option maxHeartbeats 1000000

open MeasureTheory
def nu (a h : ℝ) : Measure ℝ := (ENNReal.ofReal h)⁻¹ • volume.restrict (Set.Ioc a (a + h))
lemma nu_p (a : ℝ) {h : ℝ} (H : 0 < h) : IsProbabilityMeasure (nu a h) := ⟨by simp [nu, ENNReal.inv_mul_cancel, H]⟩
lemma nu_ae (a h : ℝ) : ∀ᵐ t ∂nu a h, t ∈ Set.Icc a (a + h) :=
  Measure.ae_smul_measure ((ae_restrict_mem measurableSet_Ioc).mono fun _ h => Set.Ioc_subset_Icc_self h) _
lemma nu_int (a : ℝ) {h : ℝ} (H : 0 < h) (g : ℝ → ℝ) : ∫ t, g t ∂nu a h = (∫ t in a..a + h, g t) / h := by
  rw [intervalIntegral.integral_of_le (by linarith)]; simp [nu, H.le]; /-> ⊢ h⁻¹ * ∫ (t : ℝ) in Set.Ioc a (a + h), g t ∂volume = (∫ (t : ℝ) in Set.Ioc a (a + h), g t ∂volume) / h -/ ring
lemma cint {E : Type} [TopologicalSpace E] [T2Space E] [MeasurableSpace E] [OpensMeasurableSpace E] {μ : Measure E} [IsFiniteMeasure μ] {K : Set E} (k : IsCompact K) (h : ∀ᵐ x ∂μ, x ∈ K) {f : E → ℝ} (c : Continuous f) : Integrable f μ := by
  rw [← Measure.restrict_eq_self_of_ae_mem h]; /-> ⊢ Integrable f (μ.restrict K) -/ exact c.continuousOn.integrableOn_compact k
structure CP {E : Type} [TopologicalSpace E] [MeasurableSpace E] (μ : Measure E) : Prop where
  p : IsProbabilityMeasure μ
  i : ∀ f : E → ℝ, Continuous f → Integrable f μ
lemma nu_cp (a : ℝ) {h : ℝ} (H : 0 < h) : CP (nu a h) := have := nu_p a H; ⟨this, fun _ => cint isCompact_Icc (nu_ae a h)⟩
section
variable {E κ : Type} [Fintype κ] [TopologicalSpace E] [MeasurableSpace E] {μ : Measure E} (H : CP μ)
include H
lemma CP.mono {f g : E → ℝ} (h : ∀ x, f x ≤ g x) (a : Continuous f := by fun_prop) (b : Continuous g := by fun_prop) : ∫ x, f x ∂μ ≤ ∫ x, g x ∂μ := integral_mono (H.i _ a) (H.i _ b) h
lemma CP.add (f g : E → ℝ) (a : Continuous f := by fun_prop) (b : Continuous g := by fun_prop) : ∫ x, (f x + g x) ∂μ = ∫ x, f x ∂μ + ∫ x, g x ∂μ := integral_add (H.i _ a) (H.i _ b)
lemma CP.var {f : E → ℝ} (c : Continuous f) (m : ℝ) : ∫ x, (f x - m) ^ 2 ∂μ = ∫ x, f x ^ 2 ∂μ - 2 * m * ∫ x, f x ∂μ + m ^ 2 := by
  have := H.p
  --> this : IsProbabilityMeasure μ
  have e (x) : (f x - m) ^ 2 = f x ^ 2 + (-2 * m) * f x + m ^ 2 := by ring
  simp only [e]; rw [H.add _ _, H.add _ _, integral_const_mul]; simp; /-> ⊢ ∫ (x : E), f x ^ 2 ∂μ + -(2 * m * ∫ (a : E), f a ∂μ) = ∫ (x : E), f x ^ 2 ∂μ - 2 * m * ∫ (a : E), f a ∂μ -/ ring
lemma CP.sq {f : E → ℝ} (c : Continuous f) : (∫ x, f x ∂μ) ^ 2 ≤ ∫ x, f x ^ 2 ∂μ := by
  have : 0 ≤ ∫ x, (f x - ∫ x, f x ∂μ) ^ 2 ∂μ := by positivity
  rw [H.var c] at this; /-> this : 0 ≤ ∫ (x : E), f x ^ 2 ∂μ - (2 * ∫ (x : E), f x ∂μ) * ∫ (x : E), f x ∂μ + (∫ (x : E), f x ∂μ) ^ 2 -/ linarith
lemma CP.comb (u : κ → ℝ) {f : κ → E → ℝ} (c : ∀ k, Continuous (f k)) : ∫ x, ∑ k, u k * f k x ∂μ = ∑ k, u k * ∫ x, f k x ∂μ := by
  rw [integral_finset_sum _ fun k _ => H.i _ (by fun_prop)]; /-> ⊢ ∑ i, ∫ (a : E), u i * f i a ∂μ = ∑ k, u k * ∫ (x : E), f k x ∂μ -/ simp only [integral_const_mul]
lemma CP.sos {Q : (κ → ℝ) → ℝ} (q : SOS Q) {f : κ → E → ℝ} (c : ∀ k, Continuous (f k)) :
    Continuous (fun x => Q (f · x)) ∧ Q (fun k => ∫ x, f k x ∂μ) ≤ ∫ x, Q (f · x) ∂μ := by
  induction q with
  --> h : Lin l✝
  --> ⊢ (Continuous fun x => (fun f => l✝ f ^ 2) fun x_1 => f x_1 x) ∧ ((fun f => l✝ f ^ 2) fun k => ∫ (x : E), f k x ∂μ) ≤ ∫ (x : E), (fun f => l✝ f ^ 2) fun x_1 => f x_1 x ∂μ
  | sq h => obtain ⟨u, h⟩ := h; simp only [h]; refine ⟨by fun_prop, ?_⟩; rw [← H.comb u c]; /-> u : κ → ℝ;  h : ∀ (f : κ → ℝ), l✝ f = ∑ a, u a * f a  ⊢ (∫ (x : E), ∑ k, u k * f k x ∂μ) ^ 2 ≤ ∫ (x : E), (∑ a, u a * f a x) ^ 2 ∂μ -/ exact H.sq (by fun_prop)
  --> a✝¹ : SOS p✝;  a✝ : SOS q✝
  --> a : (Continuous fun x => p✝ fun x_1 => f x_1 x) ∧ (p✝ fun k => ∫ (x : E), f k x ∂μ) ≤ ∫ (x : E), p✝ fun x_1 => f x_1 x ∂μ
  --> b : (Continuous fun x => q✝ fun x_1 => f x_1 x) ∧ (q✝ fun k => ∫ (x : E), f k x ∂μ) ≤ ∫ (x : E), q✝ fun x_1 => f x_1 x ∂μ
  --> ⊢ (Continuous fun x => (fun f => p✝ f + q✝ f) fun x_1 => f x_1 x) ∧ ((fun f => p✝ f + q✝ f) fun k => ∫ (x : E), f k x ∂μ) ≤ ∫ (x : E), (fun f => p✝ f + q✝ f) fun x_1 => f x_1 x ∂μ
  | add _ _ a b => exact ⟨a.1.add b.1, (add_le_add a.2 b.2).trans (H.add _ _ a.1 b.1).ge⟩
end
structure D1 (g g' : ℝ → ℝ) : Prop where
  d : ∀ t, HasDerivAt g (g' t) t
  c' : Continuous g'
lemma D1.c {g g'} (H : D1 g g') : Continuous g := continuous_iff_continuousAt.2 fun t => (H.d t).continuousAt
lemma ftc_le {F F' u : ℝ → ℝ} {a h : ℝ} (H : 0 < h) (d : ∀ t ∈ Set.Icc a (a + h), HasDerivAt F (F' t) t) (c : Continuous u) (l : ∀ t ∈ Set.Icc a (a + h), F' t ≤ u t) :
    F (a + h) - F a ≤ h * ∫ t, u t ∂nu a h := by
  rw [nu_int a H, mul_div_cancel₀ _ H.ne']
  --> ⊢ F (a + h) - F a ≤ ∫ (t : ℝ) in a..a + h, u t
  exact intervalIntegral.sub_le_integral_of_hasDeriv_right_of_le (by linarith) (fun t m => (d t m).continuousAt.continuousWithinAt)
    (fun t m => (d t (Set.Ioo_subset_Icc_self m)).hasDerivWithinAt) c.integrableOn_Icc fun t m => l t (Set.Ioo_subset_Icc_self m)
lemma prim {g : ℝ → ℝ} (c : Continuous g) (a : ℝ) {h : ℝ} (H : 0 < h) : ∃ s : ℝ → ℝ, s a = 0 ∧ s (a + h) = 0 ∧ ∀ t, HasDerivAt s (g t - ∫ t, g t ∂nu a h) t := by
  refine ⟨fun t => ∫ x in a..t, (g x - ∫ t, g t ∂nu a h), by simp, ?_, fun t => ((c.sub continuous_const).integral_hasStrictDerivAt a t).hasDerivAt⟩
  --> ⊢ (fun t => ∫ (x : ℝ) in a..t, g x - ∫ (t : ℝ), g t ∂nu a h) (a + h) = 0
  beta_reduce; rw [intervalIntegral.integral_sub (c.intervalIntegrable _ _) (by simp), nu_int a H]; simp; field_simp; /-> ⊢ (∫ (x : ℝ) in a..a + h, g x) * (1 - 1) = 0 -/ ring
lemma D1.poi {g g'} (D : D1 g g') (a : ℝ) {h : ℝ} (H : 0 < h) : ∫ t, (g t - ∫ t, g t ∂nu a h) ^ 2 ∂nu a h ≤ h ^ 2 / 9.61 * ∫ t, g' t ^ 2 ∂nu a h := by
  obtain ⟨s, s0, s1, d⟩ := prim D.c a H
  --> s : ℝ → ℝ;  s0 : s a = 0;  s1 : s (a + h) = 0
  --> d : ∀ (t : ℝ), HasDerivAt s (g t - ∫ (t : ℝ), g t ∂nu a h) t
  have := D.c; have := D.c'
  --> this✝ : Continuous g;  this : Continuous g'
  set m := ∫ t, g t ∂nu a h
  --> ⊢ ∫ (t : ℝ), (g t - m) ^ 2 ∂nu a h ≤ h ^ 2 / 9.61 * ∫ (t : ℝ), g' t ^ 2 ∂nu a h
  obtain ⟨k, hk⟩ : ∃ k, k * h = 3.1 := ⟨3.1 / h, by field_simp⟩
  have k0 : 0 < k := by nlinarith
  have T (t) (z : t ∈ Set.Icc a (a + h)) : HasDerivAt (fun t => Real.tan (k * (t - a) - 1.55)) (k * (1 + Real.tan (k * (t - a) - 1.55) ^ 2)) t := by
    have p : 0 < Real.cos (k * (t - a) - 1.55) := Real.cos_pos_of_mem_Ioo ⟨by nlinarith [z.1, Real.pi_gt_d2], by nlinarith [z.2, Real.pi_gt_d2]⟩
    refine ((Real.hasDerivAt_tan p.ne').comp t ((((hasDerivAt_id' t).sub_const a).const_mul k).sub_const 1.55)).congr_deriv ?_
    --> ⊢ 1 / Real.cos (k * (t - a) - 1.55) ^ 2 * (k * 1) = k * (1 + Real.tan (k * (t - a) - 1.55) ^ 2)
    rw [← Real.inv_one_add_tan_sq p.ne']; simp; /-> ⊢ (1 + Real.tan (k * (t - a) - 1.55) ^ 2) * k = k * (1 + Real.tan (k * (t - a) - 1.55) ^ 2) -/ ring
  have F := ftc_le (u := fun t => (1 / k) ^ 2 * g' t ^ 2 + (-1) * (g t - m) ^ 2) H
    (fun t z => (((d t).fun_mul ((D.d t).sub_const m)).const_mul (-2)).fun_add ((((d t).fun_mul (d t)).fun_mul (T t z)).const_mul (-k))) (by fun_prop)
    (fun t _ => by
      --> t : ℝ;  x✝ : t ∈ Set.Icc a (a + h)
      --> ⊢ -2 * ((g t - m) * (g t - m) + s t * g' t) + -k * (((g t - m) * s t + s t * (g t - m)) * Real.tan (k * (t - a) - 1.55) + s t * s t * (k * (1 + Real.tan (k * (t - a) - 1.55) ^ 2))) ≤ (1 / k) ^ 2 * g' t ^ 2 + -1 * (g t - m) ^ 2
      have : s t * g' t * (k * (1 / k)) = s t * g' t := by field_simp
      linarith [sq_nonneg (1 / k * g' t + k * s t), sq_nonneg (g t - m + k * s t * Real.tan (k * (t - a) - 1.55))])
  --> F : -2 * (s (a + h) * (g (a + h) - m)) + -k * (s (a + h) * s (a + h) * Real.tan (k * (a + h - a) - 1.55)) - (-2 * (s a * (g a - m)) + -k * (s a * s a * Real.tan (k * (a - a) - 1.55))) ≤ h * ∫ (t : ℝ), (1 / k) ^ 2 * g' t ^ 2 + -1 * (g t - m) ^ 2 ∂nu a h
  rw [(nu_cp a H).add _ _, integral_const_mul, integral_const_mul, show (1 / k) ^ 2 = h ^ 2 / 9.61 by field_simp; nlinarith] at F
  --> F : … ≤ h * (h ^ 2 / 9.61 * ∫ (a : ℝ), g' a ^ 2 ∂nu a h + -1 * ∫ (a : ℝ), (g a - m) ^ 2 ∂nu a h)
  simp only [s0, s1] at F; /-> F : -2 * (0 * (g (a + h) - m)) + -k * (0 * 0 * Real.tan (k * (a + h - a) - 1.55)) - (-2 * (0 * (g a - m)) + -k * (0 * 0 * Real.tan (k * (a - a) - 1.55))) ≤ … -/ nlinarith
lemma D1.ends {g g'} (D : D1 g g') (a : ℝ) {h : ℝ} (H : 0 < h) : 2 / h * ((∫ t, g t ∂nu a h - g a) ^ 2 + (∫ t, g t ∂nu a h - g (a + h)) ^ 2) ≤ h * ∫ t, g' t ^ 2 ∂nu a h := by
  obtain ⟨s, s0, s1, d⟩ := prim D.c a H
  --> s : ℝ → ℝ;  s0 : s a = 0;  s1 : s (a + h) = 0
  --> d : ∀ (t : ℝ), HasDerivAt s (g t - ∫ (t : ℝ), g t ∂nu a h) t
  have := D.c'
  --> this : Continuous g'
  set m := ∫ t, g t ∂nu a h
  --> ⊢ 2 / h * ((m - g a) ^ 2 + (m - g (a + h)) ^ 2) ≤ h * ∫ (t : ℝ), g' t ^ 2 ∂nu a h
  obtain ⟨p, hp⟩ : ∃ p, g a = m - p * h ^ 2 / 2 := ⟨2 * (m - g a) / h ^ 2, by field_simp; /-> ⊢ g a = m - (m - g a) -/ ring⟩
  obtain ⟨q, hq⟩ : ∃ q, g (a + h) = m + q * h ^ 2 / 2 := ⟨2 * (g (a + h) - m) / h ^ 2, by field_simp; /-> ⊢ g (a + h) = m + (g (a + h) - m) -/ ring⟩
  have I (t : ℝ) := (hasDerivAt_id' t).sub_const a
  --> I : ∀ (t : ℝ), HasDerivAt (fun x => x - a) 1 t
  have F := ftc_le (a := a) (u := fun t => g' t ^ 2) H (fun t _ =>
    (((((((I t).const_mul (q - p)).add_const (p * h)).fun_mul ((D.d t).sub_const m)).fun_sub ((d t).const_mul (q - p))).const_mul 2).fun_sub
      ((I t).fun_mul (((I t).const_mul ((q ^ 2 - p ^ 2) * h / 2)).add_const (p ^ 2 * h ^ 2))))) (by fun_prop)
    (fun t z => by linarith [sq_nonneg (g' t - ((q - p) * (t - a) + p * h)), mul_nonneg (mul_nonneg (sub_nonneg.2 z.1) (sub_nonneg.2 z.2)) (sq_nonneg (q - p))])
  --> F : 2 * (((q - p) * (a + h - a) + p * h) * (g (a + h) - m) - (q - p) * s (a + h)) - (a + h - a) * ((q ^ 2 - p ^ 2) * h / 2 * (a + h - a) + p ^ 2 * h ^ 2) - (2 * (((q - p) * (a - a) + p * h) * (g a - m) - (q - p) * s a) - (a - a) * ((q ^ 2 - p ^ 2) * h / 2 * (a - a) + p ^ 2 * h ^ 2)) ≤ h * ∫ (t : ℝ), g' t ^ 2 ∂nu a h
  refine le_trans (le_of_eq ?_) F; simp only [s0, s1, hp, hq]; field_simp; /-> ⊢ (2 * m - (2 * m - h ^ 2 * p)) ^ 2 + (2 * m - (2 * m + h ^ 2 * q)) ^ 2 = h * (2 * (((q - p) * (a + h - a) + h * p) * (2 * m + h ^ 2 * q - 2 * m) - 2 * (q - p) * 0) - h * (a + h - a) * ((a + h - a) * (q ^ 2 - p ^ 2) + 2 * h * p ^ 2) - (2 * (((q - p) * a * (1 - 1) + h * p) * (2 * m - h ^ 2 * p - 2 * m) - 2 * (q - p) * 0) - h * a * (1 - 1) * (a * (q ^ 2 - p ^ 2) * (1 - 1) + 2 * h * p ^ 2))) -/ ring

section
variable {ι : Type} [Fintype ι] [DecidableEq ι]
def mu (a h : ι → ℝ) := Measure.pi fun i => nu (a i) (h i)
lemma mu_ae (a : ι → ℝ) {h : ι → ℝ} (H : ∀ i, 0 < h i) : ∀ᵐ x ∂mu a h, x ∈ Set.Icc a (a + h) := by
  have := fun i => nu_p (a i) (H i)
  --> this : ∀ (i : ι), IsProbabilityMeasure (nu (a i) (h i))
  filter_upwards [ae_all_iff.2 fun i => (Measure.tendsto_eval_ae_ae (μ := fun i => nu (a i) (h i)) (i := i)).eventually (nu_ae (a i) (h i))] with x k
  --> x : ι → ℝ;  k : ∀ (i : ι), eval i x ∈ Set.Icc (a i) (a i + h i)
  exact ⟨fun i => (k i).1, fun i => (k i).2⟩
lemma mu_cp (a : ι → ℝ) {h : ι → ℝ} (H : ∀ i, 0 < h i) : CP (mu a h) := by
  have := fun i => nu_p (a i) (H i)
  --> this : ∀ (i : ι), IsProbabilityMeasure (nu (a i) (h i))
  have p : IsProbabilityMeasure (mu a h) := by unfold mu; /-> ⊢ IsProbabilityMeasure (Measure.pi fun i => nu (a i) (h i)) -/ infer_instance
  exact ⟨p, fun _ => cint isCompact_Icc (mu_ae a H)⟩
lemma av_cont (i : ι) (b : ℝ) {k : ℝ} (K : 0 < k) {f : (ι → ℝ) → ℝ} (c : Continuous f) : Continuous fun x => ∫ t, f (update x i t) ∂nu b k := by
  simp only [nu_int b K]
  --> ⊢ Continuous fun x => (∫ (t : ℝ) in b..b + k, f (update x i t)) / k
  exact (intervalIntegral.continuous_parametric_intervalIntegral_of_continuous' (by unfold uncurry; fun_prop) _ _).div_const _
lemma slice (a b : ι → ℝ) {h k : ι → ℝ} (H : ∀ i, 0 < h i) (K : ∀ i, 0 < k i) (i : ι) (e : ∀ j, j ≠ i → b j = a j ∧ k j = h j) {f : (ι → ℝ) → ℝ} (c : Continuous f) :
    ∫ x, f x ∂mu b k = ∫ x, ∫ t, f (update x i t) ∂nu (b i) (k i) ∂mu a h := by
  have := fun i => nu_p (a i) (H i)
  --> this : ∀ (i : ι), IsProbabilityMeasure (nu (a i) (h i))
  have := fun i => nu_p (b i) (K i)
  --> this : ∀ (i : ι), IsProbabilityMeasure (nu (b i) (k i))
  have := (mu_cp a H).p
  --> this : IsProbabilityMeasure (mu a h)
  have m : Measurable fun p : (ι → ℝ) × ℝ => update p.1 i p.2 := measurable_update'
  have E : mu b k = ((mu a h).prod (nu (b i) (k i))).map fun p => update p.1 i p.2 := by
    refine Measure.pi_eq fun s hs => ?_
    --> s : ι → Set ℝ;  hs : ∀ (i : ι), MeasurableSet (s i)
    --> ⊢ (Measure.map (fun p => update p.1 i p.2) ((mu a h).prod (nu (b i) (k i)))) (Set.univ.pi s) = ∏ i, (nu (b i) (k i)) (s i)
    rw [Measure.map_apply m (.univ_pi hs), show (fun p : (ι → ℝ) × ℝ => update p.1 i p.2) ⁻¹' Set.univ.pi s = Set.univ.pi (update s i Set.univ) ×ˢ s i by ext; simp [update_apply]; /-> x✝ : (ι → ℝ) × ℝ  ⊢ (∀ (i_1 : ι), (if i_1 = i then x✝.2 else x✝.1 i_1) ∈ s i_1) ↔ (∀ (i_1 : ι), ¬i_1 = i → x✝.1 i_1 ∈ s i_1) ∧ x✝.2 ∈ s i -/ grind,
      Measure.prod_prod, mu, Measure.pi_pi, ← prod_erase_mul _ _ (mem_univ i), ← prod_erase_mul univ _ (mem_univ i)]
    --> ⊢ (∏ x ∈ univ.erase i, (nu (a x) (h x)) (update s i Set.univ x)) * (nu (a i) (h i)) (update s i Set.univ i) * (nu (b i) (k i)) (s i) = (∏ x ∈ univ.erase i, (nu (b x) (k x)) (s x)) * (nu (b i) (k i)) (s i)
    simp only [update_self, measure_univ, mul_one]; congr 1
    --> ⊢ ∏ x ∈ univ.erase i, (nu (a x) (h x)) (update s i Set.univ x) = ∏ x ∈ univ.erase i, (nu (b x) (k x)) (s x)
    exact prod_congr rfl fun j z => by simp [ne_of_mem_erase z, e j (ne_of_mem_erase z)]
  have I := (mu_cp b K).i f c
  --> I : Integrable f (mu b k)
  rw [E] at I ⊢; rw [integral_map m.aemeasurable c.aestronglyMeasurable]; /-> I : Integrable f (Measure.map (fun p => update p.1 i p.2) ((mu a h).prod (nu (b i) (k i))))  ⊢ ∫ (x : (ι → ℝ) × ℝ), f (update x.1 i x.2) ∂(mu a h).prod (nu (b i) (k i)) = … -/ exact integral_prod _ (I.comp_measurable m)
def pd (ψ : (ι → ℝ) → ℝ) (i : ι) (x : ι → ℝ) := fderiv ℝ ψ x (Pi.single i 1)
abbrev Sm (ψ : (ι → ℝ) → ℝ) := ContDiff ℝ (⊤ : ℕ∞) ψ
lemma pd_c {ψ : (ι → ℝ) → ℝ} (s : Sm ψ) (i) : Continuous (pd ψ i) := (s.continuous_fderiv (by simp)).clm_apply continuous_const
lemma pd_d {ψ : (ι → ℝ) → ℝ} (s : Sm ψ) (i x) : D1 (fun t => ψ (update x i t)) fun t => pd ψ i (update x i t) :=
  ⟨fun t => (s.differentiable (by simp) _).hasFDerivAt.comp_hasDerivAt t (hasDerivAt_update x i t), (pd_c s i).comp (by fun_prop)⟩
lemma poinc (a : ι → ℝ) {h : ι → ℝ} (H : ∀ i, 0 < h i) {ψ : (ι → ℝ) → ℝ} (s : Sm ψ) :
    ∫ x, ψ x ^ 2 ∂mu a h - (∫ x, ψ x ∂mu a h) ^ 2 ≤ ∑ i, h i ^ 2 / 9.61 * ∫ x, pd ψ i x ^ 2 ∂mu a h := by
  have c := s.continuous; have M := mu_cp a H
  --> c : Continuous ψ;  M : CP (mu a h)
  have P (A : Finset ι) : ∃ g, Continuous g ∧ (∀ x y : ι → ℝ, (∀ i ∉ A, x i = y i) → g x = g y) ∧ ∫ x, (ψ x - g x) ^ 2 ∂mu a h ≤ ∑ i ∈ A, h i ^ 2 / 9.61 * ∫ x, pd ψ i x ^ 2 ∂mu a h := by
    induction A using Finset.induction with
    --> ⊢ ∃ g, Continuous g ∧ (∀ (x y : ι → ℝ), (∀ i ∉ ∅, x i = y i) → g x = g y) ∧ … ≤ ∑ i ∈ ∅, …
    | empty => exact ⟨ψ, c, fun x y e => congrArg ψ (funext (by simpa using e)), by simp⟩
    | insert i A hi ih =>
      --> i : ι;  hi : i ∉ A
      --> ih : ∃ g, Continuous g ∧ (∀ (x y : ι → ℝ), (∀ i ∉ A, x i = y i) → g x = g y) ∧ ∫ (x : ι → ℝ), (ψ x - g x) ^ 2 ∂mu a h ≤ ∑ i ∈ A, h i ^ 2 / 9.61 * ∫ (x : ι → ℝ), pd ψ i x ^ 2 ∂mu a h
      --> ⊢ ∃ g, Continuous g ∧ (∀ (x y : ι → ℝ), (∀ i_1 ∉ insert i A, x i_1 = y i_1) → g x = g y) ∧ … ≤ ∑ i ∈ insert i A, …
      obtain ⟨g, gc, ge, gl⟩ := ih
      --> g : (ι → ℝ) → ℝ;  gc : Continuous g;  ge : ∀ (x y : ι → ℝ), (∀ i ∉ A, x i = y i) → g x = g y
      --> gl : ∫ (x : ι → ℝ), (ψ x - g x) ^ 2 ∂mu a h ≤ ∑ i ∈ A, h i ^ 2 / 9.61 * ∫ (x : ι → ℝ), pd ψ i x ^ 2 ∂mu a h
      have Gc := av_cont i (a i) (H i) gc; have pc := pd_c s i; have n := nu_cp (a i) (H i)
      --> Gc : Continuous fun x => ∫ (t : ℝ), g (update x i t) ∂nu (a i) (h i);  pc : Continuous (pd ψ i)
      --> n : CP (nu (a i) (h i))
      refine ⟨_, Gc, fun x y e => by congr 1; ext t; apply ge; simp only [update_apply]; grind, ?_⟩
      --> ⊢ ∫ (x : ι → ℝ), (ψ x - ∫ (t : ℝ), g (update x i t) ∂nu (a i) (h i)) ^ 2 ∂mu a h ≤ …
      rw [sum_insert hi]; refine le_trans ?_ (add_le_add le_rfl gl)
      --> ⊢ … ≤ … + ∫ (x : ι → ℝ), (ψ x - g x) ^ 2 ∂mu a h
      rw [← integral_const_mul, ← M.add _ _]
      --> ⊢ … ≤ ∫ (x : ι → ℝ), h i ^ 2 / 9.61 * pd ψ i x ^ 2 + (ψ x - g x) ^ 2 ∂mu a h
      have c1 : Continuous fun x => (ψ x - ∫ t, g (update x i t) ∂nu (a i) (h i)) ^ 2 := (c.sub Gc).pow 2
      have c2 : Continuous fun x => h i ^ 2 / 9.61 * pd ψ i x ^ 2 + (ψ x - g x) ^ 2 := by fun_prop
      rw [slice a a H H i (by simp) c1, slice a a H H i (by simp) c2]
      --> ⊢ ∫ (x : ι → ℝ), ∫ (t : ℝ), (ψ (update x i t) - ∫ (t_1 : ℝ), g (update (update x i t) i t_1) ∂nu (a i) (h i)) ^ 2 ∂nu (a i) (h i) ∂mu a h ≤ ∫ (x : ι → ℝ), ∫ (t : ℝ), h i ^ 2 / 9.61 * pd ψ i (update x i t) ^ 2 + (ψ (update x i t) - g (update x i t)) ^ 2 ∂nu (a i) (h i) ∂mu a h
      refine M.mono (fun x => ?_) (av_cont i _ (H i) c1) (av_cont i _ (H i) c2)
      --> x : ι → ℝ
      --> ⊢ ∫ (t : ℝ), (ψ (update x i t) - ∫ (t_1 : ℝ), g (update (update x i t) i t_1) ∂nu (a i) (h i)) ^ 2 ∂nu (a i) (h i) ≤ ∫ (t : ℝ), h i ^ 2 / 9.61 * pd ψ i (update x i t) ^ 2 + (ψ (update x i t) - g (update x i t)) ^ 2 ∂nu (a i) (h i)
      have p := (pd_d s i x).poi (a i) (H i)
      --> p : ∫ (t : ℝ), (ψ (update x i t) - ∫ (t : ℝ), ψ (update x i t) ∂nu (a i) (h i)) ^ 2 ∂nu (a i) (h i) ≤ h i ^ 2 / 9.61 * ∫ (t : ℝ), pd ψ i (update x i t) ^ 2 ∂nu (a i) (h i)
      have q := n.sq (f := fun t => ψ (update x i t) - g (update x i t)) (by fun_prop)
      --> q : (∫ (x_1 : ℝ), ψ (update x i x_1) - g (update x i x_1) ∂nu (a i) (h i)) ^ 2 ≤ ∫ (x_1 : ℝ), (ψ (update x i x_1) - g (update x i x_1)) ^ 2 ∂nu (a i) (h i)
      rw [integral_sub (n.i _ (by fun_prop)) (n.i _ (by fun_prop))] at q
      --> q : (∫ (a : ℝ), ψ (update x i a) ∂nu (a i) (h i) - ∫ (a : ℝ), g (update x i a) ∂nu (a i) (h i)) ^ 2 ≤ …
      simp only [update_idem]; rw [n.var (by fun_prop)] at p ⊢; rw [n.add _ _, integral_const_mul]; linarith
  obtain ⟨g, -, e, l⟩ := P univ
  --> g : (ι → ℝ) → ℝ;  e : ∀ (x y : ι → ℝ), (∀ i ∉ univ, x i = y i) → g x = g y
  --> l : ∫ (x : ι → ℝ), (ψ x - g x) ^ 2 ∂mu a h ≤ ∑ i, h i ^ 2 / 9.61 * ∫ (x : ι → ℝ), pd ψ i x ^ 2 ∂mu a h
  obtain ⟨m, rfl⟩ : ∃ m, g = fun _ => m := ⟨g 0, funext fun x => e _ _ (by simp)⟩
  --> m : ℝ;  e : ∀ (x y : ι → ℝ), (∀ i ∉ univ, x i = y i) → (fun x => m) x = (fun x => m) y
  --> l : ∫ (x : ι → ℝ), (ψ x - (fun x => m) x) ^ 2 ∂mu a h ≤ ∑ i, h i ^ 2 / 9.61 * ∫ (x : ι → ℝ), pd ψ i x ^ 2 ∂mu a h
  rw [M.var c] at l; /-> l : ∫ (x : ι → ℝ), ψ x ^ 2 ∂mu a h - 2 * m * ∫ (x : ι → ℝ), ψ x ∂mu a h + m ^ 2 ≤ … -/ linarith [sq_nonneg (m - ∫ x, ψ x ∂mu a h)]
end

abbrev Ix := Fin 17 × Fin 3
abbrev XX := Ix → ℝ
def LB : Fin 3 → ℝ := ![6.7, 9.4, 9.1]
def spn (u : ℕ) (i : Fin 17) : Bool := i.val < u
def swp (i j : Fin 17) : Ix ≃ Ix := (Equiv.swap i j).prodCongr (Equiv.refl _)
structure St (u : ℕ) (ψ : XX → ℝ) : Prop where
  s : Sm ψ
  b : ∀ x, ψ x ≠ 0 → ∀ p, |x p| < LB p.2
  a : ∀ i j, i ≠ j → spn u i = spn u j → ∀ x, ψ (x ∘ swp i j) = -ψ x
lemma St.k {u ψ} (H : St u ψ) : HasCompactSupport ψ :=
  .intro (isCompact_Icc (a := fun p => -LB p.2) (b := fun p => LB p.2)) fun x h => by
    --> ⊢ ψ x = 0
    by_contra n; /-> n : ¬ψ x = 0  ⊢ False -/ exact h ⟨fun p => (abs_lt.1 (H.b x n p)).1.le, fun p => (abs_lt.1 (H.b x n p)).2.le⟩
lemma kint {f g : XX → ℝ} (k : HasCompactSupport f) (z : ∀ x, f x = 0 → g x = 0) (c : Continuous g) : Integrable g :=
  c.integrable_of_hasCompactSupport (k.mono fun x h e => h (z x e))
lemma St.kd {u ψ} (H : St u ψ) (p) : HasCompactSupport (pd ψ p) := H.k.fderiv_apply ℝ _
lemma St.i2 {u ψ} (H : St u ψ) {v : XX → ℝ} (c : Continuous v) : Integrable fun x => v x * ψ x ^ 2 :=
  kint H.k (by simp +contextual) (c.mul (H.s.continuous.pow 2))
lemma St.id {u ψ} (H : St u ψ) (p) : Integrable fun x => pd ψ p x ^ 2 := kint (H.kd p) (by simp) ((pd_c H.s p).pow 2)
lemma St.im {u ψ φ} (H : St u ψ) (K : St u φ) : Integrable fun x => ψ x * φ x := kint H.k (by simp +contextual) (H.s.continuous.mul K.s.continuous)
def Kin (ψ : XX → ℝ) := ∑ p, ∫ x, pd ψ p x ^ 2
lemma Kin_nn (ψ) : 0 ≤ Kin ψ := by unfold Kin; /-> ⊢ 0 ≤ ∑ p, ∫ (x : Ix → ℝ), pd ψ p x ^ 2 -/ positivity
lemma St.comb {β : Type} [Fintype β] {u} {ψ : β → XX → ℝ} (H : ∀ b, St u (ψ b)) (c : β → ℝ) : St u fun x => ∑ b, c b * ψ b x :=
  ⟨ContDiff.sum fun b _ => contDiff_const.mul (H b).s, fun x n => by
    --> ⊢ ∀ (p : Ix), |x p| < LB p.2
    obtain ⟨b, -, k⟩ := exists_ne_zero_of_sum_ne_zero n; /-> b : β;  k : c b * ψ b x ≠ 0 -/ exact (H b).b x (right_ne_zero_of_mul k),
   fun i j h k x => by simp [(H _).a i j h k]⟩
lemma int_comb {β : Type} [Fintype β] {f : β → XX → ℝ} (v : XX → ℝ) (I : ∀ a b, Integrable fun x => v x * (f a x * f b x)) (c d : β → ℝ) :
    ∫ x, v x * ((∑ b, c b * f b x) * ∑ b, d b * f b x) = ∑ a, ∑ b, c a * (∫ x, v x * (f a x * f b x)) * d b := by
  simp only [← integral_const_mul, ← integral_mul_const]; simp only [← Fintype.sum_prod_type']
  --> ⊢ … = ∑ x, ∫ (a : XX), c x.1 * (v a * (f x.1 a * f x.2 a)) * d x.2
  rw [← integral_finset_sum _ fun p _ => ((I _ _).const_mul _).mul_const _]; congr 1; ext x
  --> x : XX
  --> ⊢ v x * ((∑ b, c b * f b x) * ∑ b, d b * f b x) = ∑ i, c i.1 * (v x * (f i.1 x * f i.2 x)) * d i.2
  rw [sum_mul_sum, Fintype.sum_prod_type]; simp only [mul_sum]; /-> ⊢ ∑ x_1, ∑ i, v x * (c x_1 * f x_1 x * (d i * f i x)) = ∑ x_1, ∑ x_2, c x_1 * (v x * (f x_1 x * f x_2 x)) * d x_2 -/ scr
structure Cells (α : Type) [Fintype α] where
  a : α → Fin 3 → ℝ
  h : α → Fin 3 → ℝ
  p : ∀ k d, 0 < h k d
  B : Fin 3 → Set ℝ
  b : ∀ d t, |t| < LB d → t ∈ B d
  s : ∀ s : Fin 3 → Set ℝ, ∑ k, ∏ d, volume.restrict (Set.Ioc (a k d) (a k d + h k d)) (s d) = ∏ d, volume.restrict (B d) (s d)
namespace Cells
variable {α : Type} [Fintype α] [DecidableEq α] [Nonempty α] (S : Cells α)
def m (c : Fin 17 → α) : Measure XX := mu (fun p => S.a (c p.1) p.2) fun p => S.h (c p.1) p.2
def v (c : Fin 17 → α) := ∏ p : Ix, S.h (c p.1) p.2
lemma v0 (c) : 0 ≤ S.v c := prod_nonneg fun _ _ => (S.p _ _).le
lemma cp (c) : CP (S.m c) := mu_cp _ fun _ => S.p _ _
def T (ψ : XX → ℝ) : Tn 17 α := fun c => √(S.v c) * ∫ x, ψ x ∂S.m c
lemma T2 (ψ c) : S.T ψ c ^ 2 = S.v c * (∫ x, ψ x ∂S.m c) ^ 2 := by simp [T, mul_pow, S.v0]
lemma tot {f : XX → ℝ} (k : Continuous f) : ∑ c, S.v c * ∫ x, f x ∂S.m c = ∫ x in Set.univ.pi fun p : Ix => S.B p.2, f x := by
  have : (volume : Measure XX).restrict (Set.univ.pi fun p : Ix => S.B p.2) = ∑ c, ENNReal.ofReal (S.v c) • S.m c := by
    rw [volume_pi, Measure.restrict_pi_pi]; refine Measure.pi_eq fun s _ => ?_
    --> s : Ix → Set ℝ;  x✝ : ∀ (i : Ix), MeasurableSet (s i)
    --> ⊢ (∑ c, ENNReal.ofReal (S.v c) • S.m c) (Set.univ.pi s) = ∏ i, (volume.restrict (S.B i.2)) (s i)
    rw [Fintype.prod_prod_type]; simp only [← S.s]; rw [Fintype.prod_sum, Measure.finset_sum_apply]
    --> ⊢ ∑ i, (ENNReal.ofReal (S.v i) • S.m i) (Set.univ.pi s) = ∑ x, ∏ i, ∏ d, (volume.restrict (Set.Ioc (S.a (x i) d) (S.a (x i) d + S.h (x i) d))) (s (i, d))
    refine sum_congr (by rfl) fun c _ => ?_
    --> c : Fin 17 → α;  x✝ : c ∈ univ
    --> ⊢ (ENNReal.ofReal (S.v c) • S.m c) (Set.univ.pi s) = ∏ i, ∏ d, (volume.restrict (Set.Ioc (S.a (c i) d) (S.a (c i) d + S.h (c i) d))) (s (i, d))
    have := fun p : Ix => nu_p (S.a (c p.1) p.2) (S.p (c p.1) p.2)
    --> this : ∀ (p : Ix), IsProbabilityMeasure (nu (S.a (c p.1) p.2) (S.h (c p.1) p.2))
    rw [Measure.smul_apply, m, mu, Measure.pi_pi, v, ENNReal.ofReal_prod_of_nonneg fun _ _ => (S.p _ _).le, smul_eq_mul, ← prod_mul_distrib, Fintype.prod_prod_type]
    --> ⊢ ∏ x, ∏ y, ENNReal.ofReal (S.h (c (x, y).1) (x, y).2) * (nu (S.a (c (x, y).1) (x, y).2) (S.h (c (x, y).1) (x, y).2)) (s (x, y)) = …
    simp [nu, ← mul_assoc, ENNReal.mul_inv_cancel, S.p]
  rw [this, integral_finset_sum_measure fun c _ => ((S.cp c).i f k).smul_measure (by simp)]; /-> ⊢ ∑ c, S.v c * ∫ (x : XX), f x ∂S.m c = ∑ i, ∫ (a : XX), f a ∂ENNReal.ofReal (S.v i) • S.m i -/ simp [S.v0]
lemma tot2 {u ψ} (H : St u ψ) {w : XX → ℝ} (k : Continuous w) : ∑ c, S.v c * ∫ x, w x * ψ x ^ 2 ∂S.m c = ∫ x, w x * ψ x ^ 2 := by
  have := H.s.continuous
  --> this : Continuous ψ
  rw [S.tot (by fun_prop)]; refine setIntegral_eq_integral_of_forall_compl_eq_zero fun x h => ?_
  --> x : Ix → ℝ;  h : x ∉ Set.univ.pi fun p => S.B p.2  ⊢ w x * ψ x ^ 2 = 0
  by_cases n : ψ x = 0; simp [n]; /-> n : ¬ψ x = 0 -/ exact (h fun p _ => S.b _ _ (H.b x n p)).elim
lemma tot1 {u ψ} (H : St u ψ) : ∑ c, S.v c * ∫ x, ψ x ^ 2 ∂S.m c = ∫ x, ψ x ^ 2 := by simpa only [one_mul] using S.tot2 H (continuous_const (y := 1))
lemma totd {u ψ} (H : St u ψ) (p) : ∑ c, S.v c * ∫ x, pd ψ p x ^ 2 ∂S.m c ≤ ∫ x, pd ψ p x ^ 2 := by
  have := pd_c H.s p
  --> this : Continuous (pd ψ p)
  rw [S.tot (by fun_prop)]; /-> ⊢ ∫ (x : Ix → ℝ) in Set.univ.pi fun p => S.B p.2, pd ψ p x ^ 2 ≤ ∫ (x : Ix → ℝ), pd ψ p x ^ 2 -/ exact setIntegral_le_integral (H.id p) (ae_of_all _ fun _ => sq_nonneg _)
lemma le1 {u ψ} (H : St u ψ) : n2 (S.T ψ) ≤ ∫ x, ψ x ^ 2 := by
  rw [← S.tot1 H]; refine sum_le_sum fun c _ => ?_; rw [T2]; /-> c : Fin 17 → α;  x✝ : c ∈ univ  ⊢ S.v c * (∫ (x : XX), ψ x ∂S.m c) ^ 2 ≤ S.v c * ∫ (x : XX), ψ x ^ 2 ∂S.m c -/ exact mul_le_mul_of_nonneg_left ((S.cp c).sq H.s.continuous) (S.v0 c)
lemma rem {u ψ} (H : St u ψ) (e : ℝ) (l : ∀ k d, S.h k d ≤ e) : (∫ x, ψ x ^ 2) - n2 (S.T ψ) ≤ e ^ 2 / 9.61 * Kin ψ := by
  refine le_trans ?_ (mul_le_mul_of_nonneg_left (sum_le_sum fun p _ => S.totd H p) (by positivity))
  --> ⊢ (∫ (x : XX), ψ x ^ 2) - n2 (S.T ψ) ≤ e ^ 2 / 9.61 * ∑ i, ∑ c, S.v c * ∫ (x : XX), pd ψ i x ^ 2 ∂S.m c
  rw [← S.tot1 H, n2, ← sum_sub_distrib, sum_comm, mul_sum]; refine sum_le_sum fun c _ => ?_
  --> c : Fin 17 → α;  x✝ : c ∈ univ
  --> ⊢ S.v c * ∫ (x : XX), ψ x ^ 2 ∂S.m c - S.T ψ c ^ 2 ≤ e ^ 2 / 9.61 * ∑ x, S.v c * ∫ (x_1 : XX), pd ψ x x_1 ^ 2 ∂S.m c
  rw [T2, ← mul_sub, ← mul_sum, mul_left_comm, mul_sum]
  --> ⊢ S.v c * (∫ (x : XX), ψ x ^ 2 ∂S.m c - (∫ (x : XX), ψ x ∂S.m c) ^ 2) ≤ S.v c * ∑ i, e ^ 2 / 9.61 * ∫ (x : XX), pd ψ i x ^ 2 ∂S.m c
  refine mul_le_mul_of_nonneg_left ((poinc _ (fun _ => S.p _ _) H.s).trans (sum_le_sum fun p _ => mul_le_mul_of_nonneg_right ?_ (by positivity))) (S.v0 c)
  --> p : Ix;  x✝ : p ∈ univ  ⊢ S.h (c p.1) p.2 ^ 2 / 9.61 ≤ e ^ 2 / 9.61
  gcongr; /-> ⊢ 0 ≤ S.h (c p.1) p.2 -/ exacts [(S.p _ _).le, l _ _]
lemma pot {u ψ} (H : St u ψ) {w : XX → ℝ} (k : Continuous w) (U : Tn 17 α) (C : ℝ) (hC : ∀ c, -C ≤ U c)
    (l : ∀ (c : Fin 17 → α) (x : XX), (∀ i d, |x (i, d) - (S.a (c i) d + S.h (c i) d / 2)| ≤ S.h (c i) d / 2) → U c ≤ w x) :
    ∑ c, U c * S.T ψ c ^ 2 - C * ((∫ x, ψ x ^ 2) - n2 (S.T ψ)) ≤ ∫ x, w x * ψ x ^ 2 := by
  have q := H.s.continuous
  --> q : Continuous ψ
  rw [← S.tot2 H k, ← S.tot1 H, n2, ← sum_sub_distrib, mul_sum, ← sum_sub_distrib]; refine sum_le_sum fun c _ => ?_
  --> c : Fin 17 → α;  x✝ : c ∈ univ
  --> ⊢ U c * S.T ψ c ^ 2 - C * (S.v c * ∫ (x : XX), ψ x ^ 2 ∂S.m c - S.T ψ c ^ 2) ≤ S.v c * ∫ (x : XX), w x * ψ x ^ 2 ∂S.m c
  have : ∫ x, U c * ψ x ^ 2 ∂S.m c ≤ ∫ x, w x * ψ x ^ 2 ∂S.m c := by
    refine integral_mono_ae ((S.cp c).i _ (by fun_prop)) ((S.cp c).i _ (by fun_prop)) ((mu_ae _ fun _ => S.p _ _).mono fun x h => ?_)
    --> x : Ix → ℝ
    --> h : x ∈ Set.Icc (fun p => S.a (c p.1) p.2) ((fun p => S.a (c p.1) p.2) + fun x => S.h (c x.1) x.2)
    --> ⊢ (fun x => U c * ψ x ^ 2) x ≤ (fun x => w x * ψ x ^ 2) x
    refine mul_le_mul_of_nonneg_right (l c x fun i d => ?_) (sq_nonneg _)
    --> i : Fin 17;  d : Fin 3  ⊢ |x (i, d) - (S.a (c i) d + S.h (c i) d / 2)| ≤ S.h (c i) d / 2
    have a := h.1 (i, d); have b := h.2 (i, d); simp at a b; rw [abs_le]; /-> a : S.a (c i) d ≤ x (i, d);  b : x (i, d) ≤ S.a (c i) d + S.h (c i) d  ⊢ -(S.h (c i) d / 2) ≤ … ∧ x (i, d) - (S.a (c i) d + S.h (c i) d / 2) ≤ S.h (c i) d / 2 -/ constructor <;> linarith
  rw [integral_const_mul] at this; rw [T2]
  --> this : U c * ∫ (a : XX), ψ a ^ 2 ∂S.m c ≤ ∫ (x : XX), w x * ψ x ^ 2 ∂S.m c
  --> ⊢ U c * (S.v c * (∫ (x : XX), ψ x ∂S.m c) ^ 2) - C * (S.v c * ∫ (x : XX), ψ x ^ 2 ∂S.m c - S.v c * (∫ (x : XX), ψ x ∂S.m c) ^ 2) ≤ …
  linarith [mul_le_mul_of_nonneg_left this (S.v0 c), mul_nonneg (S.v0 c) (mul_nonneg (sub_nonneg.2 (hC c)) (sub_nonneg.2 ((S.cp c).sq q)))]
lemma anti {u ψ} (H : St u ψ) : Anti (spn u) (S.T ψ) := by
  intro i j h k c
  --> i j : Fin 17;  h : i ≠ j;  k : spn u i = spn u j;  c : Fin 17 → α
  --> ⊢ S.T ψ (c ∘ ⇑(Equiv.swap i j)) = -S.T ψ c
  have := fun k d => nu_p (S.a k d) (S.p k d)
  --> this : ∀ (k : α) (d : Fin 3), IsProbabilityMeasure (nu (S.a k d) (S.h k d))
  have e : S.v (c ∘ Equiv.swap i j) = S.v c := Equiv.prod_comp (swp i j) fun p => S.h (c p.1) p.2
  unfold T; rw [e, ← mul_neg, ← integral_neg]; congr 1; simp only [← H.a i j h k]
  --> ⊢ ∫ (x : XX), ψ x ∂S.m (c ∘ ⇑(Equiv.swap i j)) = ∫ (a : XX), ψ (a ∘ ⇑(swp i j)) ∂S.m c
  exact ((measurePreserving_piCongrLeft (fun p : Ix => nu (S.a (c p.1) p.2) (S.h (c p.1) p.2)) (swp i j)).symm.integral_comp' ψ).symm
lemma bes {n u} {ψ : Fin n → XX → ℝ} (H : ∀ b, St u (ψ b)) (o : ∀ a b, ∫ x, ψ a x * ψ b x = if a = b then 1 else 0) : Bes fun b => S.T (ψ b) := by
  intro c
  --> c : Fin n → ℝ  ⊢ (n2 fun a => ∑ b, c b * (fun b => S.T (ψ b)) b a) ≤ n2 c
  have e := int_comb (f := ψ) (fun _ => 1) (fun a b => ((H a).im (H b)).const_mul 1) c c
  --> e : ∫ (x : XX), 1 * ((∑ b, c b * ψ b x) * ∑ b, c b * ψ b x) = ∑ a, ∑ b, (c a * ∫ (x : XX), 1 * (ψ a x * ψ b x)) * c b
  simp only [one_mul, o, ← sq] at e
  --> e : ∫ (x : XX), (∑ b, c b * ψ b x) ^ 2 = ∑ x, ∑ x_1, (c x * if x = x_1 then 1 else 0) * c x_1
  refine le_trans (le_of_eq ?_) ((S.le1 (St.comb H c)).trans (by rw [e]; /-> ⊢ ∑ x, ∑ x_1, (c x * if x = x_1 then 1 else 0) * c x_1 ≤ n2 c -/ simp [n2, sq]))
  --> ⊢ (n2 fun a => ∑ b, c b * (fun b => S.T (ψ b)) b a) = n2 (S.T fun x => ∑ b, c b * ψ b x)
  congr 1; ext k; simp only [T]; rw [(S.cp k).comb c fun b => (H b).s.continuous, mul_sum]; /-> k : Fin 17 → α  ⊢ ∑ b, c b * (√(S.v k) * ∫ (x : XX), ψ b x ∂S.m k) = ∑ i, √(S.v k) * (c i * ∫ (x : XX), ψ i x ∂S.m k) -/ scr
lemma kin {u ψ} (H : St u ψ) {κ β : Type} [Fintype κ] [Fintype β] (e : κ × β ≃ α) (i : Fin 17) (d : Fin 3) (a h : κ → ℝ)
    (e1 : ∀ k b, S.a (e (k, b)) d = a k ∧ S.h (e (k, b)) d = h k)
    (e2 : ∀ k l b j, j ≠ d → S.a (e (k, b)) j = S.a (e (l, b)) j ∧ S.h (e (k, b)) j = S.h (e (l, b)) j)
    (Q : (κ → ℝ) → ℝ) (q : SOS Q)
    (hq : ∀ g g', D1 g g' → (∀ t, LB d ≤ |t| → g t = 0) → Q (fun k => √(h k) * ∫ t, g t ∂nu (a k) (h k)) ≤ ∑ k, h k * ∫ t, g' t ^ 2 ∂nu (a k) (h k)) :
    rh i (S.T ψ) (fun f => ∑ b, Q fun k => f (e (k, b))) ≤ ∫ x, pd ψ (i, d) x ^ 2 := by
  refine le_trans ?_ (S.totd H _)
  --> ⊢ ((rh i (S.T ψ)) fun f => ∑ b, Q fun k => f (e (k, b))) ≤ ∑ c, S.v c * ∫ (x : XX), pd ψ (i, d) x ^ 2 ∂S.m c
  rw [sum_sl i, rh_def]; refine mul_le_mul_of_nonneg_left (sum_le_sum fun c _ => ?_) (by positivity)
  --> c : Fin 17 → α;  x✝ : c ∈ univ
  --> ⊢ (∑ b, Q fun k => sl i (S.T ψ) c (e (k, b))) ≤ ∑ a, S.v (update c i a) * ∫ (x : XX), pd ψ (i, d) x ^ 2 ∂S.m (update c i a)
  rw [← e.sum_comp, Fintype.sum_prod_type_right]; refine sum_le_sum fun b _ => ?_
  --> b : β;  x✝ : b ∈ univ
  --> ⊢ (Q fun k => sl i (S.T ψ) c (e (k, b))) ≤ ∑ x, S.v (update c i (e (x, b))) * ∫ (x : XX), pd ψ (i, d) x ^ 2 ∂S.m (update c i (e (x, b)))
  let l := (e.symm (c i)).1
  let C := fun k => update c i (e (k, b))
  have E (k) (p : Ix) (n : p ≠ (i, d)) : S.a (C k p.1) p.2 = S.a (C l p.1) p.2 ∧ S.h (C k p.1) p.2 = S.h (C l p.1) p.2 := by
    by_cases z : p.1 = i
    --> z : p.1 = i
    · simpa [C, z] using e2 k l b p.2 fun y => n (Prod.ext z y)
    --> z : ¬p.1 = i
    · simp [C, z]
  have hp (k) : 0 < h k := (e1 k b).2 ▸ S.p _ _
  obtain ⟨W, W0, V⟩ : ∃ W, 0 ≤ W ∧ ∀ k, S.v (C k) = h k * W := by
    refine ⟨∏ p ∈ univ.erase (i, d), S.h (C l p.1) p.2, prod_nonneg fun _ _ => (S.p _ _).le, fun k => ?_⟩
    --> k : κ  ⊢ S.v (C k) = h k * ∏ p ∈ univ.erase (i, d), S.h (C l p.1) p.2
    rw [v, ← mul_prod_erase _ _ (mem_univ (i, d)), prod_congr rfl fun p z => (E k p (ne_of_mem_erase z)).2]; /-> ⊢ S.h (C k (i, d).1) (i, d).2 * … = h k * ∏ p ∈ univ.erase (i, d), S.h (C l p.1) p.2 -/ simp [C, e1]
  have M (k) {f : XX → ℝ} (z : Continuous f) : ∫ x, f x ∂S.m (C k) = ∫ x, ∫ t, f (update x (i, d) t) ∂nu (a k) (h k) ∂S.m (C l) := by
    refine (slice _ _ (fun _ => S.p _ _) (fun _ => S.p _ _) (i, d) (E k) z).trans ?_
    --> ⊢ (∫ (x : Fin 17 × Fin 3 → ℝ), ∫ (t : ℝ), f (update x (i, d) t) ∂nu (S.a (C k (i, d).1) (i, d).2) (S.h (C k (i, d).1) (i, d).2) ∂mu (fun j => S.a (C l j.1) j.2) fun x => S.h (C l x.1) x.2) = …
    simp only [C, update_self, e1]; /-> ⊢ (∫ (x : Fin 17 × Fin 3 → ℝ), … ∂mu (fun j => S.a (update c i (e (l, b)) j.1) j.2) fun x => S.h (update c i (e (l, b)) x.1) x.2) = ∫ (x : XX), ∫ (t : ℝ), f (update x (i, d) t) ∂nu (a k) (h k) ∂S.m (update c i (e (l, b))) -/ rfl
  have c0 := H.s.continuous; have c1 := pd_c H.s (i, d)
  --> c0 : Continuous ψ;  c1 : Continuous (pd ψ (i, d))
  have c2 : Continuous fun x => √W * ψ x := by fun_prop
  have c3 : Continuous fun x => (√W * pd ψ (i, d) x) ^ 2 := by fun_prop
  have J := (S.cp (C l)).sos q fun k => (av_cont (i, d) (a k) (hp k) c2).const_mul √(h k)
  --> J : (Continuous fun x => Q fun x_1 => √(h x_1) * ∫ (t : ℝ), √W * ψ (update x (i, d) t) ∂nu (a x_1) (h x_1)) ∧ (Q fun k => ∫ (x : XX), √(h k) * ∫ (t : ℝ), √W * ψ (update x (i, d) t) ∂nu (a k) (h k) ∂S.m (C l)) ≤ ∫ (x : XX), Q fun x_1 => √(h x_1) * ∫ (t : ℝ), √W * ψ (update x (i, d) t) ∂nu (a x_1) (h x_1) ∂S.m (C l)
  have c4 := fun k => av_cont (i, d) (a k) (hp k) c3
  --> c4 : ∀ (k : κ), Continuous fun x => ∫ (t : ℝ), (√W * pd ψ (i, d) (update x (i, d) t)) ^ 2 ∂nu (a k) (h k)
  have K := J.2.trans ((S.cp (C l)).mono (fun x => hq _ _ ⟨fun t => ((pd_d H.s (i, d) x).d t).const_mul √W, by fun_prop⟩ fun t z =>
    mul_eq_zero_of_right _ (by by_contra n; have := H.b _ n (i, d); simp at this; linarith)) J.1 (continuous_finset_sum _ fun k _ => (c4 k).const_mul _))
  --> K : (Q fun k => ∫ (x : XX), √(h k) * ∫ (t : ℝ), √W * ψ (update x (i, d) t) ∂nu (a k) (h k) ∂S.m (C l)) ≤ ∫ (x : XX), ∑ k, h k * ∫ (t : ℝ), (√W * pd ψ (i, d) (update x (i, d) t)) ^ 2 ∂nu (a k) (h k) ∂S.m (C l)
  rw [(S.cp _).comb h c4] at K
  --> K : … ≤ ∑ k, h k * ∫ (x : XX), … ∂S.m (C l)
  refine le_trans (le_of_eq ?_) (K.trans (le_of_eq ?_))
  --> ⊢ … = Q fun k => ∫ (x : XX), √(h k) * ∫ (t : ℝ), √W * ψ (update x (i, d) t) ∂nu (a k) (h k) ∂S.m (C l)
  · congr 1; ext k; rw [integral_const_mul, ← M k c2, integral_const_mul, ← mul_assoc, ← Real.sqrt_mul' _ W0, ← V]; /-> k : κ  ⊢ sl i (S.T ψ) c (e (k, b)) = √(S.v (C k)) * ∫ (a : XX), ψ a ∂S.m (C k) -/ rfl
  --> ⊢ ∑ k, h k * ∫ (x : XX), ∫ (t : ℝ), (√W * pd ψ (i, d) (update x (i, d) t)) ^ 2 ∂nu (a k) (h k) ∂S.m (C l) = …
  · refine sum_congr rfl fun k _ => ?_; rw [← M k c3]; simp only [mul_pow, Real.sq_sqrt W0, integral_const_mul]; /-> k : κ;  x✝ : k ∈ univ  ⊢ h k * (W * ∫ (a : XX), pd ψ (i, d) a ^ 2 ∂S.m (C k)) = S.v (update c i (e (k, b))) * ∫ (x : XX), pd ψ (i, d) x ^ 2 ∂S.m (update c i (e (k, b))) -/ rw [← mul_assoc, ← V]
end Cells
end
section

open Finset Matrix Function
set_option maxHeartbeats 1000000

open MeasureTheory Filter
lemma St.ld {u ψ} (H : St u ψ) (p x) : HasDerivAt (fun t : ℝ => ψ (x + t • Pi.single p 1)) (pd ψ p x) 0 :=
  (H.s.differentiable (by simp) x).hasFDerivAt.hasLineDerivAt _
structure Rel3 (i : Fin 17) (y : XX → Fin 3 → ℝ) : Prop where
  c : ∀ d, Continuous (y · d)
  l : ∀ x d e (t : ℝ), y (x + t • Pi.single (i, d) 1) e = y x e + t * if e = d then 1 else 0
lemma Rel3.cn {i y} (R : Rel3 i y) : Continuous fun x => n2 (y x) := continuous_finset_sum _ fun d _ => (R.c d).pow 2
lemma hardy0 {u ψ i y} (H : St u ψ) (R : Rel3 i y) {e : ℝ} (he : 0 < e) : ∫ x, (n2 (y x) + e)⁻¹ * ψ x ^ 2 ≤ 4 * ∑ d, ∫ x, pd ψ (i, d) x ^ 2 := by
  have p (x) : 0 < n2 (y x) + e := by linarith [n2_nn (y x)]
  let w := fun x => (n2 (y x) + e)⁻¹
  have cw : Continuous w := (R.cn.add_const e).inv₀ fun x => (p x).ne'
  have cy := R.c; have c0 := H.s.continuous
  --> cy : ∀ (d : Fin 3), Continuous fun x => y x d;  c0 : Continuous ψ
  have A (d) : ∫ x, (2 * w x - 5 * (y x d * w x) ^ 2) * ψ x ^ 2 ≤ 4 * ∫ x, pd ψ (i, d) x ^ 2 := by
    have c1 := pd_c H.s (i, d)
    --> c1 : Continuous (pd ψ (i, d))
    have I1 : Integrable fun x => (w x - 2 * (y x d * w x) ^ 2) * ψ x ^ 2 := H.i2 (by fun_prop)
    have I2 : Integrable fun x => y x d * w x * (2 * ψ x * pd ψ (i, d) x) := kint H.k (by simp +contextual) (by fun_prop)
    have B := integral_bilinear_hasLineDerivAt_right_eq_neg_left_of_integrable (μ := volume) (B := ContinuousLinearMap.mul ℝ ℝ) (v := (Pi.single (i, d) 1 : XX))
      (f := fun x => y x d * w x) (f' := fun x => w x - 2 * (y x d * w x) ^ 2) (g := fun x => ψ x ^ 2) (g' := fun x => 2 * ψ x * pd ψ (i, d) x) I1 I2 (H.i2 (by fun_prop))
      (fun x _ => by
        --> x : XX;  x✝ : x ∈ tsupport fun x => ψ x ^ 2
        --> ⊢ HasLineDerivAt ℝ (fun x => y x d * w x) (w x - 2 * (y x d * w x) ^ 2) x (Pi.single (i, d) 1)
        have Y (k) := ((hasDerivAt_id' (0 : ℝ)).mul_const (if k = d then (1 : ℝ) else 0)).const_add (y x k)
        --> Y : ∀ (k : Fin 3), HasDerivAt (fun x_1 => y x k + x_1 * if k = d then 1 else 0) (1 * if k = d then 1 else 0) 0
        change HasDerivAt (fun t : ℝ => y (x + t • Pi.single (i, d) 1) d * w (x + t • Pi.single (i, d) 1)) _ 0
        --> ⊢ HasDerivAt (fun t => y (x + t • Pi.single (i, d) 1) d * w (x + t • Pi.single (i, d) 1)) (w x - 2 * (y x d * w x) ^ 2) 0
        simp only [w, n2, R.l]
        --> ⊢ HasDerivAt (fun t => (y x d + t * if True then 1 else 0) * (∑ x_1, (y x x_1 + t * if x_1 = d then 1 else 0) ^ 2 + e)⁻¹) ((∑ a, y x a ^ 2 + e)⁻¹ - 2 * (y x d * (∑ a, y x a ^ 2 + e)⁻¹) ^ 2) 0
        have Yd := Y d; simp only [if_true] at Yd ⊢
        --> Yd : HasDerivAt (fun x_1 => y x d + x_1 * 1) (1 * 1) 0
        --> ⊢ HasDerivAt (fun t => (y x d + t * 1) * …) … 0
        refine (Yd.fun_mul (((HasDerivAt.fun_sum (u := univ) fun k _ => (Y k).fun_pow 2).add_const e).fun_inv (by simpa [n2] using (p x).ne'))).congr_deriv ?_
        --> ⊢ 1 * 1 * (∑ i, (y x i + 0 * if i = d then 1 else 0) ^ 2 + e)⁻¹ + (y x d + 0 * 1) * ((-∑ i, ↑2 * (y x i + 0 * if i = d then 1 else 0) ^ (2 - 1) * (1 * if i = d then 1 else 0)) / (∑ i, (y x i + 0 * if i = d then 1 else 0) ^ 2 + e) ^ 2) = (∑ a, y x a ^ 2 + e)⁻¹ - …
        simp; generalize ∑ k, y x k ^ 2 + e = z; /-> z : ℝ  ⊢ z⁻¹ + y x d * (-(2 * y x d) / z ^ 2) = z⁻¹ - 2 * (y x d * z⁻¹) ^ 2 -/ ring)
      (fun x _ => ((H.ld (i, d) x).fun_pow 2).congr_deriv (by simp))
    --> B : ∫ (x : XX), ((ContinuousLinearMap.mul ℝ ℝ) (y x d * w x)) (2 * ψ x * pd ψ (i, d) x) = -∫ (x : XX), ((ContinuousLinearMap.mul ℝ ℝ) (w x - 2 * (y x d * w x) ^ 2)) (ψ x ^ 2)
    simp only [ContinuousLinearMap.mul_apply'] at B
    --> B : ∫ (x : XX), y x d * w x * (2 * ψ x * pd ψ (i, d) x) = -∫ (x : XX), (w x - 2 * (y x d * w x) ^ 2) * ψ x ^ 2
    have M := integral_mono (H.i2 (v := fun x => 2 * w x - 5 * (y x d * w x) ^ 2) (by fun_prop)) (((H.id (i, d)).const_mul 4).fun_add ((I1.fun_add I2).const_mul 2))
      fun x => by dsimp only; /-> x : XX  ⊢ … ≤ 4 * pd ψ (i, d) x ^ 2 + 2 * ((w x - 2 * (y x d * w x) ^ 2) * ψ x ^ 2 + y x d * w x * (2 * ψ x * pd ψ (i, d) x)) -/ linarith [sq_nonneg (2 * pd ψ (i, d) x + y x d * w x * ψ x)]
    --> M : ∫ (x : XX), (2 * w x - 5 * (y x d * w x) ^ 2) * ψ x ^ 2 ≤ ∫ (x : XX), 4 * pd ψ (i, d) x ^ 2 + 2 * ((w x - 2 * (y x d * w x) ^ 2) * ψ x ^ 2 + y x d * w x * (2 * ψ x * pd ψ (i, d) x))
    rw [integral_add ((H.id _).const_mul 4) ((I1.fun_add I2).const_mul 2), integral_const_mul, integral_const_mul, integral_add I1 I2] at M; /-> M : … ≤ (4 * ∫ (a : Ix → ℝ), pd ψ (i, d) a ^ 2) + 2 * ((∫ (a : XX), (w a - 2 * (y a d * w a) ^ 2) * ψ a ^ 2) + ∫ (a : XX), y a d * w a * (2 * ψ a * pd ψ (i, d) a)) -/ linarith
  rw [mul_sum]; refine le_trans ?_ (sum_le_sum fun d _ => A d)
  --> ⊢ ∫ (x : XX), (n2 (y x) + e)⁻¹ * ψ x ^ 2 ≤ ∑ i, ∫ (x : XX), (2 * w x - 5 * (y x i * w x) ^ 2) * ψ x ^ 2
  rw [← integral_finset_sum _ fun d _ => H.i2 (by fun_prop)]; simp only [← sum_mul]
  --> ⊢ ∫ (x : XX), (n2 (y x) + e)⁻¹ * ψ x ^ 2 ≤ ∫ (a : XX), (∑ i, (2 * w a - 5 * (y a i * w a) ^ 2)) * ψ a ^ 2
  refine integral_mono (H.i2 cw) (H.i2 (by fun_prop)) fun x => mul_le_mul_of_nonneg_right ?_ (sq_nonneg _)
  --> x : XX  ⊢ (n2 (y x) + e)⁻¹ ≤ ∑ i, (2 * w x - 5 * (y x i * w x) ^ 2)
  have a : w x * (n2 (y x) + e) = 1 := inv_mul_cancel₀ (p x).ne'
  change w x ≤ _; simp only [n2, Fin.sum_univ_three] at a ⊢
  --> a : w x * (y x 0 ^ 2 + y x 1 ^ 2 + y x 2 ^ 2 + e) = 1
  --> ⊢ w x ≤ 2 * w x - 5 * (y x 0 * w x) ^ 2 + (2 * w x - 5 * (y x 1 * w x) ^ 2) + (2 * w x - 5 * (y x 2 * w x) ^ 2)
  linarith [congrArg (w x * ·) a, mul_nonneg he.le (sq_nonneg (w x))]
lemma hardy {u ψ i y} (H : St u ψ) (R : Rel3 i y) : Integrable (fun x => (n2 (y x))⁻¹ * ψ x ^ 2) ∧ ∫ x, (n2 (y x))⁻¹ * ψ x ^ 2 ≤ 4 * ∑ d, ∫ x, pd ψ (i, d) x ^ 2 := by
  have c0 := H.s.continuous; have cn := R.cn
  --> c0 : Continuous ψ;  cn : Continuous fun x => n2 (y x)
  have p (x) (n : ℕ) : 0 < n2 (y x) + 1 / (n + 1) := by have := n2_nn (y x); /-> this : 0 ≤ n2 (y x) -/ positivity
  have z : 0 ≤ᵐ[volume] fun x => (n2 (y x))⁻¹ * ψ x ^ 2 := ae_of_all _ fun x => mul_nonneg (inv_nonneg.2 (n2_nn _)) (sq_nonneg _)
  have m : AEStronglyMeasurable (fun x => (n2 (y x))⁻¹ * ψ x ^ 2) := (cn.measurable.inv.mul (by fun_prop)).aestronglyMeasurable
  have I (n : ℕ) := H.i2 ((cn.add_const (1 / (n + 1))).inv₀ fun x => (p x n).ne')
  --> I : ∀ (n : ℕ), Integrable (fun x => (fun x => n2 (y x) + 1 / (↑n + 1))⁻¹ x * ψ x ^ 2) volume
  have L : ∫⁻ x, ENNReal.ofReal ((n2 (y x))⁻¹ * ψ x ^ 2) ≤ ENNReal.ofReal (4 * ∑ d, ∫ x, pd ψ (i, d) x ^ 2) := by
    refine le_trans (lintegral_mono fun x => ?_) ((lintegral_liminf_le' (u := atTop) fun n => (I n).aemeasurable.ennreal_ofReal).trans (liminf_le_of_frequently_le' (.of_forall fun n => ?_)))
    --> x : XX
    --> ⊢ … ≤ liminf (fun i => ENNReal.ofReal ((fun x => n2 (y x) + 1 / (↑i + 1))⁻¹ x * ψ x ^ 2)) atTop
    · by_cases h : n2 (y x) = 0; /-> h : n2 (y x) = 0 -/ simp [h]
      --> h : ¬n2 (y x) = 0
      refine (ENNReal.tendsto_ofReal ((Tendsto.inv₀ ?_ h).mul_const _)).liminf_eq.ge
      --> ⊢ Tendsto (fun i => (fun x => n2 (y x) + 1 / (↑i + 1)) x) atTop (nhds (n2 (y x)))
      simpa using tendsto_one_div_add_atTop_nhds_zero_nat.const_add (n2 (y x))
    --> n : ℕ  ⊢ ∫⁻ (a : XX), ENNReal.ofReal ((fun x => n2 (y x) + 1 / (↑n + 1))⁻¹ a * ψ a ^ 2) ≤ …
    · rw [← ofReal_integral_eq_lintegral_ofReal (I n) (ae_of_all _ fun x => mul_nonneg (inv_nonneg.2 (p x n).le) (sq_nonneg _))]
      --> ⊢ ENNReal.ofReal (∫ (x : XX), … x * ψ x ^ 2) ≤ …
      exact ENNReal.ofReal_le_ofReal (hardy0 H R (by positivity))
  refine ⟨⟨m, (hasFiniteIntegral_iff_ofReal z).2 (L.trans_lt (by finiteness))⟩, ?_⟩
  --> ⊢ ∫ (x : XX), (n2 (y x))⁻¹ * ψ x ^ 2 ≤ 4 * ∑ d, ∫ (x : Ix → ℝ), pd ψ (i, d) x ^ 2
  rw [integral_eq_lintegral_of_nonneg_ae z m]; /-> ⊢ (∫⁻ (a : XX), ENNReal.ofReal ((n2 (y a))⁻¹ * ψ a ^ 2)).toReal ≤ 4 * ∑ d, ∫ (x : Ix → ℝ), pd ψ (i, d) x ^ 2 -/ exact ENNReal.toReal_le_of_le_ofReal (by positivity) L
def CI (y : XX → Fin 3 → ℝ) (ψ : XX → ℝ) := ∫ x, (√(n2 (y x)))⁻¹ * ψ x ^ 2
lemma CI_int {u ψ i y} (H : St u ψ) (R : Rel3 i y) : Integrable fun x => (√(n2 (y x)))⁻¹ * ψ x ^ 2 := by
  have c0 := H.s.continuous
  --> c0 : Continuous ψ
  refine ((hardy H R).1.fun_add (H.i2 (continuous_const (y := 1)))).mono' (R.cn.sqrt.measurable.inv.mul (by fun_prop)).aestronglyMeasurable (ae_of_all _ fun x => ?_)
  --> x : XX  ⊢ ‖(√(n2 (y x)))⁻¹ * ψ x ^ 2‖ ≤ (n2 (y x))⁻¹ * ψ x ^ 2 + 1 * ψ x ^ 2
  rw [Real.norm_of_nonneg (by positivity), ← add_mul]; gcongr
  --> ⊢ (√(n2 (y x)))⁻¹ ≤ (n2 (y x))⁻¹ + 1
  have : (√(n2 (y x)))⁻¹ ^ 2 = (n2 (y x))⁻¹ := by simp [n2_nn]
  nlinarith [sq_nonneg ((√(n2 (y x)))⁻¹ - 1)]
lemma CI_le {u ψ i y} (H : St u ψ) (R : Rel3 i y) {w : XX → ℝ} (c : Continuous w) {e : ℝ} (he : 0 ≤ e) (l : ∀ x, ψ x ≠ 0 → (√(n2 (y x)))⁻¹ ≤ w x + e * (n2 (y x))⁻¹) :
    CI y ψ ≤ (∫ x, w x * ψ x ^ 2) + 4 * e * ∑ d, ∫ x, pd ψ (i, d) x ^ 2 := by
  obtain ⟨a, b⟩ := hardy H R
  --> a : Integrable (fun x => (n2 (y x))⁻¹ * ψ x ^ 2) volume
  --> b : ∫ (x : XX), (n2 (y x))⁻¹ * ψ x ^ 2 ≤ 4 * ∑ d, ∫ (x : Ix → ℝ), pd ψ (i, d) x ^ 2
  refine (integral_mono (CI_int H R) ((H.i2 c).fun_add (a.const_mul e)) fun x => ?_).trans ?_
  --> x : XX  ⊢ (√(n2 (y x)))⁻¹ * ψ x ^ 2 ≤ w x * ψ x ^ 2 + e * ((n2 (y x))⁻¹ * ψ x ^ 2)
  · by_cases h : ψ x = 0; simp [h]; dsimp only; /-> h : ¬ψ x = 0 -/ linarith [mul_le_mul_of_nonneg_right (l x h) (sq_nonneg (ψ x))]
  --> ⊢ ∫ (x : XX), w x * ψ x ^ 2 + e * ((n2 (y x))⁻¹ * ψ x ^ 2) ≤ …
  rw [integral_add (H.i2 c) (a.const_mul e), integral_const_mul]; /-> ⊢ (∫ (a : XX), w a * ψ a ^ 2) + e * ∫ (a : XX), (n2 (y a))⁻¹ * ψ a ^ 2 ≤ … -/ nlinarith
lemma Rel3.ae {i y} (R : Rel3 i y) : ∀ᵐ x, 0 < n2 (y x) := by
  have : ∀ᵐ x, x ∈ {x | y x 0 ≠ 0} := by
    apply ae_mem_of_ae_add_linearMap_mem (LinearMap.toSpanSingleton ℝ XX (Pi.single (i, 0) 1)) volume volume (isOpen_ne_fun (R.c 0) continuous_const).measurableSet
    --> ⊢ ∀ (y_1 : XX), ∀ᵐ (x : ℝ), y_1 + (LinearMap.toSpanSingleton ℝ XX (Pi.single (i, 0) 1)) x ∈ {y_2 | y y_2 0 ≠ 0}
    intro x; filter_upwards [Measure.ae_ne volume (-y x 0)] with t h
    --> x : XX;  t : ℝ;  h : t ≠ -y x 0
    --> ⊢ y (x + (LinearMap.toSpanSingleton ℝ XX (Pi.single (i, 0) 1)) t) 0 ≠ 0
    simp [R.l]; /-> ⊢ ¬y x 0 + t = 0 -/ grind
  exact this.mono fun x (h : y x 0 ≠ 0) => by simp only [n2, Fin.sum_univ_three]; /-> x : XX;  h : y x 0 ≠ 0  ⊢ 0 < y x 0 ^ 2 + y x 1 ^ 2 + y x 2 ^ 2 -/ positivity
lemma CI_ge {u ψ i y} (H : St u ψ) (R : Rel3 i y) {w : XX → ℝ} (c : Continuous w) (l : ∀ x, ψ x ≠ 0 → 0 < n2 (y x) → w x ≤ (√(n2 (y x)))⁻¹) :
    ∫ x, w x * ψ x ^ 2 ≤ CI y ψ :=
  integral_mono_ae (H.i2 c) (CI_int H R) (R.ae.mono fun x p => by
    --> ⊢ (fun x => w x * ψ x ^ 2) x ≤ (fun x => (√(n2 (y x)))⁻¹ * ψ x ^ 2) x
    by_cases h : ψ x = 0; simp [h]; exact mul_le_mul_of_nonneg_right (l x h p) (sq_nonneg _))
def ZZ : Fin 3 → ℝ := ![7, 7, 3]
def RZ : Fin 3 → ℝ := ![1.878, -0.294, -3.697]
def RR (A : Fin 3) : Fin 3 → ℝ := ![0, 0, RZ A]
lemma ZZ_p (A) : 0 ≤ ZZ A := by fin_cases A <;> simp [ZZ]
lemma ZZ_s : ∑ A, ZZ A = 17 := by simp [ZZ, Fin.sum_univ_three]; /-> ⊢ 7 + 7 + 3 = 17 -/ norm_num
def yn (i : Fin 17) (A : Fin 3) (x : XX) (d : Fin 3) := x (i, d) - RR A d
def ye (i j : Fin 17) (x : XX) (d : Fin 3) := x (i, d) - x (j, d)
lemma rn (i A) : Rel3 i (yn i A) := ⟨fun d => by unfold yn; fun_prop, by intros; simp [yn, Pi.single_apply]; /-> x✝ : XX;  t✝ : ℝ  ⊢ (x✝ (i, e✝) + if e✝ = d✝ then t✝ else 0) - RR A e✝ = x✝ (i, e✝) - RR A e✝ + if e✝ = d✝ then t✝ else 0 -/ ring⟩
lemma re {i j} (h : j ∈ Iio i) : Rel3 i (ye i j) := ⟨fun d => by unfold ye; fun_prop, by intros; simp [ye, Pi.single_apply, (mem_Iio.1 h).ne]; /-> x✝ : XX;  d✝ e✝ : Fin 3;  t✝ : ℝ  ⊢ (x✝ (i, e✝) + if e✝ = d✝ then t✝ else 0) - x✝ (j, e✝) = x✝ (i, e✝) - x✝ (j, e✝) + if e✝ = d✝ then t✝ else 0 -/ ring⟩
def ENN : ℝ := 49 / 2.172 + 21 / 5.575 + 21 / 3.403
def VV (v w : ℝ → ℝ) (x : XX) := ∑ i, (∑ j ∈ Iio i, v (n2 (ye i j x)) - ∑ A, ZZ A * w (n2 (yn i A x)))
lemma VV_int (v w : ℝ → ℝ) (f : XX → ℝ) (a : ∀ i, ∀ j ∈ Iio i, Integrable fun x => v (n2 (ye i j x)) * f x) (b : ∀ i A, Integrable fun x => w (n2 (yn i A x)) * f x) :
    Integrable (fun x => VV v w x * f x) ∧ ∫ x, VV v w x * f x = ∑ i, ((∑ j ∈ Iio i, ∫ x, v (n2 (ye i j x)) * f x) - ∑ A, ZZ A * ∫ x, w (n2 (yn i A x)) * f x) := by
  simp only [VV, sum_mul, sub_mul, mul_assoc]
  --> ⊢ Integrable (fun x => ∑ x_1, (∑ i < x_1, v (n2 (ye x_1 i x)) * f x - ∑ x_2, ZZ x_2 * (w (n2 (yn x_1 x_2 x)) * f x))) volume ∧ ∫ (x : XX), ∑ x_1, (∑ i < x_1, v (n2 (ye x_1 i x)) * f x - ∑ x_2, ZZ x_2 * (w (n2 (yn x_1 x_2 x)) * f x)) = …
  have p (i) := integrable_finset_sum _ (a i)
  --> p : ∀ (i : Fin 17), Integrable (fun a => ∑ i_1 < i, v (n2 (ye i i_1 a)) * f a) volume
  have q (i) := integrable_finset_sum univ fun A _ => (b i A).const_mul (ZZ A)
  --> q : ∀ (i : Fin 17), Integrable (fun a => ∑ i_1, ZZ i_1 * (w (n2 (yn i i_1 a)) * f a)) volume
  refine ⟨integrable_finset_sum _ fun i _ => (p i).sub (q i), (integral_finset_sum _ fun i _ => (p i).sub (q i)).trans ?_⟩
  --> ⊢ ∑ i, ∫ (a : XX), ((fun a => ∑ i_1 < i, v (n2 (ye i i_1 a)) * f a) - fun a => ∑ i_1, ZZ i_1 * (w (n2 (yn i i_1 a)) * f a)) a ∂volume = …
  sc; rw [integral_sub' (p _) (q _), integral_finset_sum _ (a _), integral_finset_sum _ fun A _ => (b _ A).const_mul _]; /-> x✝¹ : Fin 17;  x✝ : x✝¹ ∈ univ  ⊢ ∑ i < x✝¹, ∫ (a : XX), v (n2 (ye x✝¹ i a)) * f a ∂volume - ∑ i, ∫ (a : XX), ZZ i * (w (n2 (yn x✝¹ i a)) * f a) ∂volume = (∑ j < x✝¹, ∫ (x : XX), v (n2 (ye x✝¹ j x)) * f x) - ∑ A, ZZ A * ∫ (x : XX), w (n2 (yn x✝¹ A x)) * f x -/ simp only [integral_const_mul]
def VC := VV (fun s => (√s)⁻¹) fun s => (√s)⁻¹
lemma VC_int {u ψ} (H : St u ψ) : Integrable (fun x => VC x * ψ x ^ 2) ∧ ∫ x, VC x * ψ x ^ 2 = ∑ i, (∑ j ∈ Iio i, CI (ye i j) ψ - ∑ A, ZZ A * CI (yn i A) ψ) :=
  VV_int _ _ _ (fun _ _ h => CI_int H (re h)) fun i A => CI_int H (rn i A)
def En (ψ : XX → ℝ) := Kin ψ / 2 + ∫ x, VC x * ψ x ^ 2
def rg (s : ℝ) := (√(|s| + 3.05e-6 ^ 2))⁻¹
lemma rg_c : Continuous rg := Continuous.inv₀ (by fun_prop) fun s => by positivity
lemma VV_c {v w} (a : Continuous v) (b : Continuous w) : Continuous (VV v w) := by unfold VV n2 ye yn; /-> ⊢ Continuous fun x => ∑ i, (∑ j < i, v (∑ a, (x (i, a) - x (j, a)) ^ 2) - ∑ A, ZZ A * w (∑ a, (x (i, a) - RR A a) ^ 2)) -/ fun_prop
lemma VV_i2 {u ψ} (H : St u ψ) {v w} (a : Continuous v) (b : Continuous w) : ∫ x, VV v w x * ψ x ^ 2 = ∑ i, ((∑ j ∈ Iio i, ∫ x, v (n2 (ye i j x)) * ψ x ^ 2) - ∑ A, ZZ A * ∫ x, w (n2 (yn i A x)) * ψ x ^ 2) :=
  (VV_int v w _ (fun _ _ h => H.i2 (a.comp (re h).cn)) fun i A => H.i2 (b.comp (rn i A).cn)).2
lemma rg_le {s : ℝ} (h : 0 ≤ s) : (√s)⁻¹ ≤ rg s + 3.05e-6 / 3 * s⁻¹ := by
  obtain ⟨r, r0, rfl⟩ : ∃ r, 0 ≤ r ∧ s = r ^ 2 := ⟨√s, by simp, by simp [h]⟩
  --> ⊢ (√(r ^ 2))⁻¹ ≤ rg (r ^ 2) + 305e-8 / 3 * (r ^ 2)⁻¹
  rcases r0.eq_or_lt with rfl | p; /-> r0 : 0 ≤ 0;  h : 0 ≤ 0 ^ 2  ⊢ (√(0 ^ 2))⁻¹ ≤ rg (0 ^ 2) + 305e-8 / 3 * (0 ^ 2)⁻¹ -/ simp [rg]
  --> p : 0 < r
  rw [rg, abs_of_nonneg h, Real.sqrt_sq r0]
  --> ⊢ r⁻¹ ≤ (√(r ^ 2 + 305e-8 ^ 2))⁻¹ + 305e-8 / 3 * (r ^ 2)⁻¹
  have d0 : (0 : ℝ) < 3.05e-6 := by norm_num
  generalize (3.05e-6 : ℝ) = d at *
  --> d : ℝ;  d0 : 0 < d  ⊢ r⁻¹ ≤ (√(r ^ 2 + d ^ 2))⁻¹ + d / 3 * (r ^ 2)⁻¹
  have a := Real.sq_sqrt (by positivity : 0 ≤ r ^ 2 + d ^ 2)
  --> a : √(r ^ 2 + d ^ 2) ^ 2 = r ^ 2 + d ^ 2
  have q0 : 0 < √(r ^ 2 + d ^ 2) := by positivity
  generalize √(r ^ 2 + d ^ 2) = q at *
  --> q : ℝ;  a : q ^ 2 = r ^ 2 + d ^ 2;  q0 : 0 < q  ⊢ r⁻¹ ≤ q⁻¹ + d / 3 * (r ^ 2)⁻¹
  have b : 0.8 * d + 0.6 * r ≤ q := le_of_sq_le_sq (by linarith [sq_nonneg (0.6 * d - 0.8 * r)]) q0.le
  have c : 3 * d * r ≤ q * (q + r) := by nlinarith [sq_nonneg (d - 1.1 * r)]
  have e : 3 * r * (q - r) ≤ d * q := le_of_mul_le_mul_right (a := q + r) (by linear_combination d * c + 3 * r * a) (by positivity)
  field_simp; /-> ⊢ r * q * 3 ≤ r ^ 2 * 3 + q * d -/ linarith
lemma En_ge {u ψ} (H : St u ψ) : 0.4999305 * Kin ψ + ∫ x, VV rg rg x * ψ x ^ 2 ≤ En ψ := by
  rw [En, (VC_int H).2, VV_i2 H rg_c rg_c, Kin, Fintype.sum_prod_type, mul_sum, sum_div, ← sum_add_distrib, ← sum_add_distrib]
  --> ⊢ ∑ x, ((0.4999305 * ∑ y, ∫ (x_1 : Ix → ℝ), pd ψ (x, y) x_1 ^ 2) + ((∑ j < x, ∫ (x_1 : XX), rg (n2 (ye x j x_1)) * ψ x_1 ^ 2) - ∑ A, ZZ A * ∫ (x_1 : XX), rg (n2 (yn x A x_1)) * ψ x_1 ^ 2)) ≤ ∑ x, ((∑ y, ∫ (x_1 : Ix → ℝ), pd ψ (x, y) x_1 ^ 2) / 2 + (∑ j < x, CI (ye x j) ψ - ∑ A, ZZ A * CI (yn x A) ψ))
  refine sum_le_sum fun i _ => ?_
  --> i : Fin 17;  x✝ : i ∈ univ
  --> ⊢ (0.4999305 * ∑ y, ∫ (x : Ix → ℝ), pd ψ (i, y) x ^ 2) + ((∑ j < i, ∫ (x : XX), rg (n2 (ye i j x)) * ψ x ^ 2) - ∑ A, ZZ A * ∫ (x : XX), rg (n2 (yn i A x)) * ψ x ^ 2) ≤ (∑ y, ∫ (x : Ix → ℝ), pd ψ (i, y) x ^ 2) / 2 + (∑ j < i, CI (ye i j) ψ - ∑ A, ZZ A * CI (yn i A) ψ)
  have a := sum_le_sum fun j (h : j ∈ Iio i) => CI_ge H (re h) (rg_c.comp (re h).cn) fun x _ p =>
    inv_anti₀ (by positivity) (Real.sqrt_le_sqrt (by linarith [le_abs_self (n2 (ye i j x))]))
  --> a : ∑ i_1 < i, ∫ (x : XX), (rg ∘ fun x => n2 (ye i i_1 x)) x * ψ x ^ 2 ≤ ∑ i_1 < i, CI (ye i i_1) ψ
  have b := sum_le_sum fun A (_ : A ∈ univ) => mul_le_mul_of_nonneg_left (CI_le H (rn i A) (rg_c.comp (rn i A).cn) (by norm_num) fun x _ => rg_le (n2_nn _)) (ZZ_p A)
  --> b : ∑ i_1, ZZ i_1 * CI (yn i i_1) ψ ≤ ∑ i_1, ZZ i_1 * ((∫ (x : XX), (rg ∘ fun x => n2 (yn i i_1 x)) x * ψ x ^ 2) + 4 * (305e-8 / 3) * ∑ d, ∫ (x : Ix → ℝ), pd ψ (i, d) x ^ 2)
  simp only [mul_add, sum_add_distrib, ← sum_mul, ZZ_s, Function.comp] at a b
  --> a : ∑ x < i, ∫ (x_1 : XX), rg (n2 (ye i x x_1)) * ψ x_1 ^ 2 ≤ ∑ i_1 < i, CI (ye i i_1) ψ
  --> b : ∑ i_1, ZZ i_1 * CI (yn i i_1) ψ ≤ (∑ x, ZZ x * ∫ (x_1 : XX), rg (n2 (yn i x x_1)) * ψ x_1 ^ 2) + 17 * (4 * (305e-8 / 3) * …)
  have : 0 ≤ ∑ d, ∫ x, pd ψ (i, d) x ^ 2 := by positivity
  linarith
lemma VV_ge {v w : ℝ → ℝ} (a : ∀ s, 0 ≤ s → 0 ≤ v s) (b : ∀ s, 0 ≤ s → w s ≤ 4e5) (x) : -2e8 ≤ VV v w x := by
  refine le_trans ?_ (sum_le_sum fun i _ => sub_le_sub (sum_nonneg fun _ _ => a _ (n2_nn _)) (sum_le_sum fun A _ => mul_le_mul_of_nonneg_left (b _ (n2_nn _)) (ZZ_p A)))
  --> ⊢ -2e8 ≤ ∑ i, (0 - ∑ i, ZZ i * 4e5)
  simp only [← sum_mul, ZZ_s]; /-> ⊢ -2e8 ≤ ∑ x, (0 - 17 * 4e5) -/ norm_num
lemma Kin_le {u ψ} (H : St u ψ) (n : ∫ x, ψ x ^ 2 = 1) : 0.49 * Kin ψ - 2e8 ≤ En ψ := by
  have := integral_mono (H.i2 (continuous_const (y := -2e8))) (H.i2 (VV_c rg_c rg_c)) fun x => mul_le_mul_of_nonneg_right
    (VV_ge (fun s _ => by unfold rg; positivity) (fun s _ => inv_le_of_inv_le₀ (by norm_num) (Real.le_sqrt_of_sq_le (by linarith [abs_nonneg s]))) x) (sq_nonneg _)
  --> this : ∫ (x : XX), -2e8 * ψ x ^ 2 ≤ ∫ (x : XX), VV rg rg x * ψ x ^ 2
  rw [integral_const_mul, n] at this; /-> this : -2e8 * 1 ≤ ∫ (x : XX), VV rg rg x * ψ x ^ 2 -/ linarith [En_ge H, Kin_nn ψ]

def LL : (Fin 17 → Space) ≃L[ℝ] XX := LinearEquiv.toContinuousLinearEquiv
  { toFun := fun x p => x p.1 p.2, invFun := fun x i => WithLp.toLp 2 fun d => x (i, d), map_add' := fun _ _ => rfl, map_smul' := fun _ _ => rfl, left_inv := fun _ => rfl, right_inv := fun _ => rfl }
lemma LL_ap (x p) : LL x p = x p.1 p.2 := rfl
lemma LL_int (f : XX → ℝ) : ∫ x, f (LL x) = ∫ x, f x := by
  have m : Measurable fun (x : Fin 17 → Fin 3 → ℝ) (p : Ix) => x p.1 p.2 := by fun_prop
  have a : MeasurePreserving fun (x : Fin 17 → Fin 3 → ℝ) (p : Ix) => x p.1 p.2 := ⟨m, (Measure.pi_eq fun s h => by
    --> s : Ix → Set ℝ;  h : ∀ (i : Ix), MeasurableSet (s i)
    --> ⊢ (Measure.map (fun x p => x p.1 p.2) volume) (Set.univ.pi s) = ∏ i, volume (s i)
    rw [Measure.map_apply m (.univ_pi h), show (fun (x : Fin 17 → Fin 3 → ℝ) (p : Ix) => x p.1 p.2) ⁻¹' Set.univ.pi s = Set.univ.pi fun i => Set.univ.pi fun d => s (i, d) by ext; /-> x✝ : Fin 17 → Fin 3 → ℝ  ⊢ x✝ ∈ (fun x p => x p.1 p.2) ⁻¹' Set.univ.pi s ↔ x✝ ∈ Set.univ.pi fun i => Set.univ.pi fun d => s (i, d) -/ simp]
    --> ⊢ volume (Set.univ.pi fun i => Set.univ.pi fun d => s (i, d)) = ∏ i, volume (s i)
    simp only [volume_pi_pi, Fintype.prod_prod_type]).symm⟩
  have b : MeasurePreserving LL := a.comp (volume_preserving_pi fun _ => PiLp.volume_preserving_ofLp (Fin 3))
  exact b.integral_comp LL.toHomeomorph.measurableEmbedding f
abbrev Sys (u : ℕ) := (molecule 17 u nuclei).confine region
lemma reg_iff (r : Space) : r ∈ region ↔ ∀ d, |r d| < LB d := by simp [region, LB, Fin.forall_fin_succ]
lemma st_iff (u) (ψ : XX → ℝ) : (Sys u).IsState (ψ ∘ LL) ↔ St u ψ ∧ ∫ x, ψ x ^ 2 = 1 := by
  rw [← LL_int]; constructor
  --> ⊢ (Sys u).IsState (ψ ∘ ⇑LL) → St u ψ ∧ ∫ (x : Fin 17 → Space), ψ (LL x) ^ 2 = 1
  · rintro ⟨a, -, ⟨b, c⟩, d⟩
    --> a : ContDiff ℝ (↑⊤) (ψ ∘ ⇑LL);  d : ∫ (x : Fin 17 → Space), (ψ ∘ ⇑LL) x ^ 2 = 1
    --> b : (molecule 17 u nuclei).Allowed (ψ ∘ ⇑LL)
    --> c : ∀ (x : Fin 17 → Space), (ψ ∘ ⇑LL) x ≠ 0 → ∀ (i : Fin 17), x i ∈ region
    exact ⟨⟨LL.contDiff_comp_iff.1 a, fun x n p => (reg_iff _).1 (c (LL.symm x) n p.1) p.2, fun i j h k x => b i j h (by simpa [spn] using k) (LL.symm x)⟩, d⟩
  --> ⊢ St u ψ ∧ ∫ (x : Fin 17 → Space), ψ (LL x) ^ 2 = 1 → (Sys u).IsState (ψ ∘ ⇑LL)
  · rintro ⟨H, d⟩
    --> H : St u ψ;  d : ∫ (x : Fin 17 → Space), ψ (LL x) ^ 2 = 1
    exact ⟨H.s.comp LL.contDiff, H.k.comp_homeomorph LL.toHomeomorph, ⟨fun i j h k x => H.a i j h (by simpa [spn] using k) (LL x), fun x n i => (reg_iff _).2 fun d => H.b _ n (i, d)⟩, d⟩
lemma nrm (a b : Space) : ‖a - b‖ = √(n2 fun d => a d - b d) := by simp [EuclideanSpace.norm_eq, n2]
lemma en_eq {u ψ} (H : St u ψ) (n : ∫ x, ψ x ^ 2 = 1) : (Sys u).energy (ψ ∘ LL) = En ψ + ENN := by
  have z : nuclearRepulsion nuclei = ENN := by
    simp [nuclearRepulsion, nuclei, nrm, n2, Fin.sum_univ_three, Real.sqrt_sq_eq_abs, ENN]; /-> ⊢ 7 * 7 / |1.878 + 0.294| + 7 * 3 / |1.878 + 3.697| + 7 * 3 / |-0.294 + 3.697| = 49 / 2.172 + 21 / 5.575 + 21 / 3.403 -/ norm_num
  have v (x) : coulomb nuclei x = VC (LL x) := by
    unfold coulomb VC VV; sc; simp [nuclei, nrm, n2, Fin.sum_univ_three, ye, yn, LL_ap, RR, RZ, ZZ]; /-> x✝¹ : Fin 17;  x✝ : x✝¹ ∈ univ  ⊢ (long) -/ ring
  have s (i d) : LL (Pi.single i (EuclideanSpace.single d 1)) = Pi.single (i, d) 1 := by
    ext ⟨j, e⟩; /-> j : Fin 17;  e : Fin 3  ⊢ LL (Pi.single i (EuclideanSpace.single d 1)) (j, e) = Pi.single (i, d) 1 (j, e) -/ by_cases h : j = i <;> simp [LL_ap, Pi.single_apply, h]
  trans ∫ x, ((∑ p, pd ψ p x ^ 2) / 2 + VC x * ψ x ^ 2 + ENN * ψ x ^ 2)
  --> ⊢ (Sys u).energy (ψ ∘ ⇑LL) = ∫ (x : Ix → ℝ), (∑ p, pd ψ p x ^ 2) / 2 + VC x * ψ x ^ 2 + ENN * ψ x ^ 2
  · rw [← LL_int]; unfold Particles.energy; congr 1; ext x
    --> x : Fin 17 → Space
    --> ⊢ kinetic (Sys u).mass (ψ ∘ ⇑LL) x + (Sys u).potential x * (ψ ∘ ⇑LL) x ^ 2 = (∑ p, pd ψ p (LL x) ^ 2) / 2 + VC (LL x) * ψ (LL x) ^ 2 + ENN * ψ (LL x) ^ 2
    change kinetic (fun _ => 1) _ _ + (coulomb nuclei x + nuclearRepulsion nuclei) * _ = _
    --> ⊢ kinetic (fun x => 1) (ψ ∘ ⇑LL) x + (coulomb nuclei x + nuclearRepulsion nuclei) * (ψ ∘ ⇑LL) x ^ 2 = …
    simp only [z, v, kinetic, LL.comp_right_fderiv, ContinuousLinearMap.comp_apply, ContinuousLinearEquiv.coe_coe, s, pd, Fintype.sum_prod_type, ← sum_div, Function.comp_apply]; /-> ⊢ (∑ i, ∑ i_1, (fderiv ℝ ψ (LL x)) (Pi.single (i, i_1) 1) ^ 2) / (2 * 1) + (VC (LL x) + ENN) * ψ (LL x) ^ 2 = (∑ x_1, ∑ y, (fderiv ℝ ψ (LL x)) (Pi.single (x_1, y) 1) ^ 2) / 2 + VC (LL x) * ψ (LL x) ^ 2 + ENN * ψ (LL x) ^ 2 -/ ring
  --> ⊢ ∫ (x : Ix → ℝ), (∑ p, pd ψ p x ^ 2) / 2 + VC x * ψ x ^ 2 + ENN * ψ x ^ 2 = En ψ + ENN
  have I := (integrable_finset_sum univ fun p _ => H.id p).div_const 2
  --> I : Integrable (fun x => (∑ i, pd ψ i x ^ 2) / 2) volume
  rw [integral_add (I.fun_add (VC_int H).1) (H.i2 continuous_const), integral_add I (VC_int H).1, integral_div, integral_finset_sum _ fun p _ => H.id p, integral_const_mul, n, mul_one]; /-> ⊢ ((∑ i, ∫ (a : Ix → ℝ), pd ψ i a ^ 2) / 2 + ∫ (a : Ix → ℝ), VC a * ψ a ^ 2) + ENN = En ψ + ENN -/ rfl
def Fam {n : ℕ} (u : ℕ) (ψ : Fin n → XX → ℝ) := (∀ b, St u (ψ b)) ∧ ∀ a b, ∫ x, ψ a x * ψ b x = if a = b then 1 else 0
lemma Fam.n1 {n u} {ψ : Fin n → XX → ℝ} (F : Fam u ψ) (b) : ∫ x, ψ b x ^ 2 = 1 := by simp [sq, F.2]
def ZS (u : ℕ) := {Z | ∃ (n : ℕ) (ψ : Fin n → XX → ℝ), Fam u ψ ∧ Z = ∑ a, Real.exp (-(En (ψ a) + ENN) / 0.074)}
lemma ZS0 (u) : 0 ∈ ZS u := ⟨0, 0, by simp [Fam], by simp⟩
lemma pf_eq (u) : (Sys u).partitionFunction 0.074 = sSup (ZS u) := by
  unfold Particles.partitionFunction; congr 1; ext Z; constructor
  --> Z : ℝ
  --> ⊢ Z ∈ {Z | ∃ n ψ, (∀ (a : Fin n), (Sys u).IsState (ψ a)) ∧ (∀ (a b : Fin n), a ≠ b → ∫ (x : Fin 17 → Space), ψ a x * ψ b x = 0) ∧ Z = ∑ a, Real.exp (-(Sys u).energy (ψ a) / 74e-3)} → Z ∈ ZS u
  · rintro ⟨n, φ, a, b, rfl⟩
    --> n : ℕ;  φ : Fin n → (Fin 17 → Space) → ℝ;  a : ∀ (a : Fin n), (Sys u).IsState (φ a)
    --> b : ∀ (a b : Fin n), a ≠ b → ∫ (x : Fin 17 → Space), φ a x * φ b x = 0
    --> ⊢ ∑ a, Real.exp (-(Sys u).energy (φ a) / 74e-3) ∈ ZS u
    obtain ⟨ψ, rfl⟩ : ∃ ψ : Fin n → XX → ℝ, φ = fun a => ψ a ∘ LL := ⟨fun a => φ a ∘ LL.symm, by ext; /-> x✝¹ : Fin n;  x✝ : Fin 17 → Space  ⊢ φ x✝¹ x✝ = ((fun a => φ a ∘ ⇑LL.symm) x✝¹ ∘ ⇑LL) x✝ -/ simp⟩
    --> ⊢ ∑ a, Real.exp (-(Sys u).energy ((fun a => ψ a ∘ ⇑LL) a) / 74e-3) ∈ ZS u
    simp only [st_iff] at a
    --> a : ∀ (a : Fin n), St u (ψ a) ∧ ∫ (x : XX), ψ a x ^ 2 = 1
    refine ⟨n, ψ, ⟨fun b => (a b).1, fun i j => ?_⟩, by simp only [en_eq (a _).1 (a _).2]⟩
    --> i j : Fin n  ⊢ ∫ (x : XX), ψ i x * ψ j x = if i = j then 1 else 0
    split_ifs with h
    --> h : i = j  ⊢ ∫ (x : XX), ψ i x * ψ j x = 1
    · simp [h, ← sq, a]
    --> h : ¬i = j  ⊢ ∫ (x : XX), ψ i x * ψ j x = 0
    · rw [← LL_int]; /-> ⊢ ∫ (x : Fin 17 → Space), ψ i (LL x) * ψ j (LL x) = 0 -/ exact b i j h
  --> Z : ℝ
  --> ⊢ Z ∈ ZS u → Z ∈ {Z | ∃ n ψ, (∀ (a : Fin n), (Sys u).IsState (ψ a)) ∧ (∀ (a b : Fin n), a ≠ b → ∫ (x : Fin 17 → Space), ψ a x * ψ b x = 0) ∧ Z = ∑ a, Real.exp (-(Sys u).energy (ψ a) / 74e-3)}
  · rintro ⟨n, ψ, F, rfl⟩
    --> n : ℕ;  ψ : Fin n → XX → ℝ;  F : Fam u ψ  ⊢ ∑ a, Real.exp (-(En (ψ a) + ENN) / 74e-3) ∈ …
    exact ⟨n, fun a => ψ a ∘ LL, fun a => (st_iff _ _).2 ⟨F.1 a, F.n1 a⟩, fun a b h => (LL_int _).trans ((F.2 a b).trans (if_neg h)), by simp only [en_eq (F.1 _) (F.n1 _)]⟩
def ve (s : ℝ) := (√(1.00002 * s + 1e-10))⁻¹
def vn (s : ℝ) := 1.00001 * (√(s + 9e-12))⁻¹
lemma rg_near (x y : Fin 3 → ℝ) (h : ∀ d, |x d - y d| ≤ 2e-9) : ve (n2 y) ≤ rg (n2 x) := by
  have a (d) : x d ^ 2 ≤ 1.00002 * y d ^ 2 + 1e-11 := by
    have := sq_le_sq' (abs_le.1 (h d)).1 (abs_le.1 (h d)).2; /-> this : (x d - y d) ^ 2 ≤ 2e-9 ^ 2 -/ linarith [sq_nonneg (y d - 50000 * (x d - y d))]
  refine inv_anti₀ (by positivity) (Real.sqrt_le_sqrt ?_)
  --> ⊢ |n2 x| + 305e-8 ^ 2 ≤ 1.00002 * n2 y + 1e-10
  rw [abs_of_nonneg (n2_nn _)]; simp only [n2, Fin.sum_univ_three]; /-> ⊢ x 0 ^ 2 + x 1 ^ 2 + x 2 ^ 2 + 305e-8 ^ 2 ≤ 1.00002 * (y 0 ^ 2 + y 1 ^ 2 + y 2 ^ 2) + 1e-10 -/ linarith [a 0, a 1, a 2]
lemma rg_near' (x y : Fin 3 → ℝ) (h : ∀ d, |x d - y d| ≤ 1e-9) : rg (n2 x) ≤ vn (n2 y) := by
  have a (d) : y d ^ 2 ≤ 1.00001 ^ 2 * x d ^ 2 + 1e-13 := by
    have := sq_le_sq' (abs_le.1 (h d)).1 (abs_le.1 (h d)).2; /-> this : (x d - y d) ^ 2 ≤ 1e-9 ^ 2 -/ linarith [sq_nonneg (x d + 50000 * (x d - y d)), sq_nonneg (x d)]
  have := n2_nn y
  --> this : 0 ≤ n2 y
  rw [rg, vn, ← div_eq_mul_inv, le_div_iff₀ (by positivity), inv_mul_le_iff₀ (by positivity), Real.sqrt_le_left (by positivity), mul_pow, Real.sq_sqrt (by positivity), abs_of_nonneg (n2_nn _)]
  --> ⊢ n2 y + 9e-12 ≤ (n2 x + 305e-8 ^ 2) * 1.00001 ^ 2
  simp only [n2, Fin.sum_univ_three]; /-> ⊢ y 0 ^ 2 + y 1 ^ 2 + y 2 ^ 2 + 9e-12 ≤ (x 0 ^ 2 + x 1 ^ 2 + x 2 ^ 2 + 305e-8 ^ 2) * 1.00001 ^ 2 -/ linarith [a 0, a 1, a 2]
def Fine := ∀ j : ℕ, ∃ (α : Type) (_ : Fintype α) (_ : Nonempty α) (S : Cells α), (Fintype.card α : ℝ) ≤ 1e35 * (j + 1) ^ 3 ∧ ∀ k d, S.h k d ≤ 2e-9 / (j + 1)
lemma ENN_p : 0 ≤ ENN := by unfold ENN; /-> ⊢ 0 ≤ 49 / 2.172 + 21 / 5.575 + 21 / 3.403 -/ positivity
lemma tail (G : Fine) {n u} {ψ : Fin n → XX → ℝ} (F : Fam u ψ) : ∑ b, Real.exp (-6000 * (⌊(En (ψ b) + ENN) / 1000⌋₊ + 1)) ≤ 2 := by
  classical
  let J := fun b => ⌊(En (ψ b) + ENN) / 1000⌋₊
  refine (sum_comp (fun j : ℕ => Real.exp (-6000 * (j + 1))) J).trans_le (le_trans (sum_le_sum fun j _ => ?_) (sum_le_hasSum _ (fun _ _ => by positivity) hasSum_geometric_two))
  --> j : ℕ;  x✝ : j ∈ image J univ  ⊢ #{a | J a = j} • Real.exp (-6000 * (↑j + 1)) ≤ (1 / 2) ^ j
  obtain ⟨α, _, _, S, c, h⟩ := G j
  --> α : Type;  w✝¹ : Fintype α;  w✝ : Nonempty α;  S : Cells α
  --> c : ↑(Fintype.card α) ≤ 1e35 * (↑j + 1) ^ 3;  h : ∀ (k : α) (d : Fin 3), S.h k d ≤ 2e-9 / (↑j + 1)
  have j0 : (0 : ℝ) ≤ j := by positivity
  have a : ∀ b ∈ univ.filter (J · = j), 1 / 2 ≤ n2 (S.T (ψ b)) := by
    intro b m
    --> b : Fin n;  m : b ∈ {x | J x = j}
    have l : _ < (J b : ℝ) + 1 := Nat.lt_floor_add_one _
    --> l : (En (ψ b) + ENN) / 1000 < ↑(J b) + 1
    rw [(mem_filter.1 m).2] at l
    --> l : (En (ψ b) + ENN) / 1000 < ↑j + 1
    have r := S.rem (F.1 b) _ h; rw [F.n1] at r
    --> r : 1 - n2 (S.T (ψ b)) ≤ (2e-9 / (↑j + 1)) ^ 2 / 9.61 * Kin (ψ b)
    have k : Kin (ψ b) ≤ 1e9 * (j + 1) ^ 2 := by linarith [Kin_le (F.1 b) (F.n1 b), ENN_p, sq_nonneg (j : ℝ)]
    have : (2e-9 / (j + 1)) ^ 2 / 9.61 * Kin (ψ b) ≤ 1 / 2 := (mul_le_mul_of_nonneg_left k (by positivity)).trans (by field_simp; /-> ⊢ 2e-9 ^ 2 * 1e9 * 2 ≤ 9.61 -/ norm_num)
    linarith
  have b := ((sum_le_sum a).trans (sum_le_sum_of_subset_of_nonneg (subset_univ _) fun _ _ _ => n2_nn _)).trans (S.bes F.1 F.2).tr
  --> b : ∑ i with J i = j, 1 / 2 ≤ ↑(Fintype.card (Fin 17 → α))
  simp only [sum_const, nsmul_eq_mul, Fintype.card_fun, Fintype.card_fin, Nat.cast_pow] at b ⊢
  --> b : ↑(#{x | J x = j}) * (1 / 2) ≤ ↑(Fintype.card α) ^ 17
  --> ⊢ ↑(#{a | J a = j}) * Real.exp (-6000 * (↑j + 1)) ≤ (1 / 2) ^ j
  have e2 : (2 : ℝ) ≤ Real.exp 1 := by linarith [Real.add_one_le_exp 1]
  have d : (Fintype.card α : ℝ) ≤ Real.exp 1 ^ 117 * Real.exp j ^ 3 := c.trans (by
    --> ⊢ 1e35 * (↑j + 1) ^ 3 ≤ Real.exp 1 ^ 117 * Real.exp ↑j ^ 3
    gcongr; /-> ⊢ 1e35 ≤ Real.exp 1 ^ 117 -/ exacts [le_trans (by norm_num) (pow_le_pow_left₀ (by norm_num) e2 117), Real.add_one_le_exp _])
  calc _ ≤ Real.exp 1 * (Real.exp 1 ^ 117 * Real.exp j ^ 3) ^ 17 * Real.exp (-6000 * (j + 1)) := by
          gcongr; refine le_trans (b := 2 * (Fintype.card α : ℝ) ^ 17) (by linarith) ?_; /-> ⊢ 2 * ↑(Fintype.card α) ^ 17 ≤ Real.exp 1 * (Real.exp 1 ^ 117 * Real.exp ↑j ^ 3) ^ 17 -/ gcongr
    _ ≤ (1 / Real.exp 1) ^ j := by
          simp only [one_div, ← Real.exp_neg, ← Real.exp_nat_mul, ← Real.exp_add, Real.exp_le_exp]; push_cast; /-> ⊢ 1 + 17 * (117 * 1 + 3 * ↑j) + -6000 * (↑j + 1) ≤ ↑j * -1 -/ linarith
    _ ≤ _ := by gcongr
def Cells.x {α : Type} [Fintype α] (S : Cells α) (k : α) (d : Fin 3) := S.a k d + S.h k d / 2
def Up (B : ℝ) := ∃ z : ℕ → ℝ, ∑ u ∈ range 18, z u ≤ B ∧ ∀ u ∈ range 18, ∀ Z ∈ ZS u, Z ≤ z u
lemma lower_abs (G : Fine) {α : Type} [Fintype α] [DecidableEq α] [Nonempty α] (S : Cells α) (h : ∀ k d, S.h k d ≤ 2e-9) {q μ F} (g : Good q μ F) (C : ℝ)
    (H : ∀ u ψ, St u ψ → GA (S.T ψ) q + C * n2 (S.T ψ) ≤ 0.49993 * Kin ψ + ∑ c, VV ve vn (fun p => S.x (c p.1) p.2) * S.T ψ c ^ 2) :
    Up (Real.exp (2 * F - (C + ENN + 17 * μ) / 0.074) + 36) := by
  obtain ⟨z, -, a, b⟩ := g.th (C + ENN)
  --> z : ℕ → ℝ;  a : ∑ u ∈ range 18, z u ≤ Real.exp (2 * F - (C + ENN + 17 * μ) / 74e-3)
  --> b : ∀ (n : ℕ) (sp : Fin 17 → Bool) (Ψ : Fin n → Tn 17 α), Bes Ψ → (∀ (b : Fin n), Anti sp (Ψ b)) → ∃ m, (∀ (b : Fin n), 0 ≤ m b) ∧ ∑ b, m b ≤ z #{i | sp i = true} ∧ ∀ (b : Fin n) (E : ℝ), GA (Ψ b) q + (C + ENN) * n2 (Ψ b) + (1 - n2 (Ψ b)) * 1000 ≤ E → Real.exp (-E / 74e-3) ≤ m b + Real.exp (-13000)
  refine ⟨fun u => z u + 2, by simp only [sum_add_distrib, sum_const, card_range, nsmul_eq_mul]; push_cast; linarith, ?_⟩
  --> ⊢ ∀ u ∈ range 18, ∀ Z ∈ ZS u, Z ≤ (fun u => z u + 2) u
  rintro u hu _ ⟨n, ψ, F, rfl⟩
  --> g : Good q μ F✝;  a : ∑ u ∈ range 18, z u ≤ Real.exp (2 * F✝ - (C + ENN + 17 * μ) / 74e-3);  u : ℕ
  --> hu : u ∈ range 18;  n : ℕ;  ψ : Fin n → XX → ℝ;  F : Fam u ψ
  --> ⊢ ∑ a, Real.exp (-(En (ψ a) + ENN) / 74e-3) ≤ (fun u => z u + 2) u
  obtain ⟨m, m0, ms, me⟩ := b n (spn u) _ (S.bes F.1 F.2) fun b => S.anti (F.1 b)
  --> m : Fin n → ℝ;  m0 : ∀ (b : Fin n), 0 ≤ m b;  ms : ∑ b, m b ≤ z #{i | spn u i = true}
  --> me : ∀ (b : Fin n) (E : ℝ), GA (S.T (ψ b)) q + (C + ENN) * n2 (S.T (ψ b)) + (1 - n2 (S.T (ψ b))) * 1000 ≤ E → Real.exp (-E / 74e-3) ≤ m b + Real.exp (-13000)
  rw [(by decide : ∀ u ∈ range 18, #{i | spn u i = true} = u) u hu] at ms
  --> ms : ∑ b, m b ≤ z u
  refine le_trans ?_ (add_le_add ms (tail G F)); rw [← sum_add_distrib]; refine sum_le_sum fun b _ => ?_
  --> b : Fin n;  x✝ : b ∈ univ
  --> ⊢ Real.exp (-(En (ψ b) + ENN) / 74e-3) ≤ m b + Real.exp (-6000 * (↑⌊(En (ψ b) + ENN) / 1000⌋₊ + 1))
  by_cases l : (En (ψ b) + ENN) / 1000 < 1
  --> l : (En (ψ b) + ENN) / 1000 < 1
  · refine (me b _ ?_).trans (by rw [Nat.floor_eq_zero.2 l]; /-> ⊢ m b + Real.exp (-13000) ≤ m b + Real.exp (-6000 * (↑0 + 1)) -/ norm_num)
    --> ⊢ GA (S.T (ψ b)) q + (C + ENN) * n2 (S.T (ψ b)) + (1 - n2 (S.T (ψ b))) * 1000 ≤ En (ψ b) + ENN
    have r := S.rem (F.1 b) _ h
    --> r : (∫ (x : XX), ψ b x ^ 2) - n2 (S.T (ψ b)) ≤ 2e-9 ^ 2 / 9.61 * Kin (ψ b)
    have o := S.le1 (F.1 b)
    --> o : n2 (S.T (ψ b)) ≤ ∫ (x : XX), ψ b x ^ 2
    have p := S.pot (F.1 b) (VV_c rg_c rg_c) (fun c => VV ve vn fun p => S.x (c p.1) p.2) 2e8
      (fun c => VV_ge (fun s _ => by unfold ve; positivity) (fun s s0 => by
        --> c : Fin 17 → α;  s : ℝ;  s0 : 0 ≤ s  ⊢ vn s ≤ 4e5
        have : (√(s + 9e-12))⁻¹ ≤ 3.5e5 := inv_le_of_inv_le₀ (by norm_num) (Real.le_sqrt_of_sq_le (by linarith))
        unfold vn; linarith) _)
      (fun c x k => by
        --> c : Fin 17 → α;  x : XX
        --> k : ∀ (i : Fin 17) (d : Fin 3), |x (i, d) - (S.a (c i) d + S.h (c i) d / 2)| ≤ S.h (c i) d / 2
        --> ⊢ (VV ve vn fun p => S.x (c p.1) p.2) ≤ VV rg rg x
        have e (i d) : |x (i, d) - S.x (c i) d| ≤ 1e-9 := (k i d).trans (by linarith [h (c i) d])
        refine sum_le_sum fun i _ => sub_le_sub (sum_le_sum fun j _ => rg_near _ _ fun d => ?_) (sum_le_sum fun A _ => mul_le_mul_of_nonneg_left (rg_near' _ _ fun d => by simpa [yn] using e i d) (ZZ_p A))
        --> i : Fin 17;  x✝¹ : i ∈ univ;  j : Fin 17;  x✝ : j ∈ Iio i;  d : Fin 3
        --> ⊢ |ye i j x d - ye i j (fun p => S.x (c p.1) p.2) d| ≤ 2e-9
        have a := abs_le.1 (e i d); have b := abs_le.1 (e j d); simp only [ye, abs_le]; constructor <;> linarith [a.1, a.2, b.1, b.2])
    --> p : ∑ c, (VV ve vn fun p => S.x (c p.1) p.2) * S.T (ψ b) c ^ 2 - 2e8 * ((∫ (x : XX), ψ b x ^ 2) - n2 (S.T (ψ b))) ≤ ∫ (x : XX), VV rg rg x * ψ b x ^ 2
    rw [F.n1] at r o p
    --> r : 1 - n2 (S.T (ψ b)) ≤ 2e-9 ^ 2 / 9.61 * Kin (ψ b);  o : n2 (S.T (ψ b)) ≤ 1
    --> p : … - 2e8 * (1 - n2 (S.T (ψ b))) ≤ ∫ (x : XX), VV rg rg x * ψ b x ^ 2
    linarith [H u _ (F.1 b), En_ge (F.1 b), Kin_nn (ψ b), mul_le_mul_of_nonneg_left o ENN_p]
  --> l : ¬(En (ψ b) + ENN) / 1000 < 1
  · refine le_add_of_nonneg_of_le (m0 b) (Real.exp_le_exp.2 ?_)
    --> ⊢ -(En (ψ b) + ENN) / 74e-3 ≤ -6000 * (↑⌊(En (ψ b) + ENN) / 1000⌋₊ + 1)
    have := Nat.floor_le (a := (En (ψ b) + ENN) / 1000) (by linarith)
    --> this : ↑⌊(En (ψ b) + ENN) / 1000⌋₊ ≤ (En (ψ b) + ENN) / 1000
    rw [div_le_iff₀ (by norm_num)]; /-> ⊢ -(En (ψ b) + ENN) ≤ -6000 * (↑⌊(En (ψ b) + ENN) / 1000⌋₊ + 1) * 74e-3 -/ linarith
lemma finish {B lo hi : ℝ} (U : Up B) (y : ℕ → ℝ) (Y : ∀ u ∈ range 18, ∃ Z ∈ ZS u, y u ≤ Z) (a : B ≤ Real.exp (-lo / 0.074)) (b : Real.exp (-hi / 0.074) < ∑ u ∈ range 18, y u) :
    Claim lo ∧ ¬Claim hi := by
  obtain ⟨z, s, t⟩ := U
  --> z : ℕ → ℝ;  s : ∑ u ∈ range 18, z u ≤ B;  t : ∀ u ∈ range 18, ∀ Z ∈ ZS u, Z ≤ z u
  have p := ((sum_le_sum fun u h => csSup_le ⟨_, ZS0 u⟩ (t u h)).trans s).trans a
  --> p : ∑ i ∈ range 18, sSup (ZS i) ≤ Real.exp (-lo / 74e-3)
  have q := b.trans_le (sum_le_sum (g := fun u => sSup (ZS u)) fun u h => by obtain ⟨Z, m, l⟩ := Y u h; /-> u : ℕ;  h : u ∈ range 18;  Z : ℝ;  m : Z ∈ ZS u;  l : y u ≤ Z  ⊢ y u ≤ sSup (ZS u) -/ exact l.trans (le_csSup ⟨_, t u h⟩ m))
  --> q : Real.exp (-hi / 74e-3) < ∑ i ∈ range 18, sSup (ZS i)
  have o := (Real.exp_pos _).trans q
  --> o : 0 < ∑ i ∈ range 18, sSup (ZS i)
  rw [← Real.log_le_iff_le_exp o, le_div_iff₀ (by norm_num)] at p; rw [← Real.lt_log_iff_exp_lt o, div_lt_iff₀ (by norm_num)] at q
  --> p : Real.log (∑ i ∈ range 18, sSup (ZS i)) * 74e-3 ≤ -lo
  --> q : -hi < Real.log (∑ i ∈ range 18, sSup (ZS i)) * 74e-3
  have e : quantity = -0.074 * Real.log (∑ u ∈ range 18, sSup (ZS u)) := by simp only [← pf_eq]; /-> ⊢ quantity = -74e-3 * Real.log (∑ x ∈ range 18, (Sys x).partitionFunction 74e-3) -/ rfl
  unfold Claim; /-> ⊢ lo ≤ quantity ∧ ¬hi ≤ quantity -/ constructor <;> linarith
end
section

open Finset Matrix Function
set_option maxHeartbeats 1000000

open MeasureTheory
section
variable {α β γ : Type} [Fintype α] [Fintype β] [Fintype γ]
lemma SOS.avg {Q : (α → ℝ) → ℝ} (q : SOS Q) (U : γ → β → ℝ) (h : ∀ f : β → ℝ, n2 (fun c => ∑ b, U c b * f b) ≤ n2 f) (f : β → α → ℝ) :
    ∑ c, Q (fun a => ∑ b, U c b * f b a) ≤ ∑ b, Q (f b) := by
  induction q with
  | sq l =>
    --> l : Lin l✝  ⊢ (∑ c, (fun f => l✝ f ^ 2) fun a => ∑ b, U c b * f b a) ≤ ∑ b, (fun f => l✝ f ^ 2) (f b)
    obtain ⟨u, l⟩ := l; simp only [l]; refine le_trans (le_of_eq ?_) (h _)
    --> u : α → ℝ;  l : ∀ (f : α → ℝ), l✝ f = ∑ a, u a * f a
    --> ⊢ ∑ x, (∑ a, u a * ∑ b, U x b * f b a) ^ 2 = n2 fun c => ∑ b, U c b * ∑ a, u a * f b a
    unfold n2; sc; congr 1; simp only [mul_sum]; rw [sum_comm]; /-> x✝¹ : γ;  x✝ : x✝¹ ∈ univ  ⊢ ∑ y, ∑ x, u x * (U x✝¹ y * f y x) = ∑ x, ∑ i, U x✝¹ x * (u i * f x i) -/ scr
  --> a✝¹ : SOS p✝;  a✝ : SOS q✝;  a : (∑ c, p✝ fun a => ∑ b, U c b * f b a) ≤ ∑ b, p✝ (f b)
  --> b : (∑ c, q✝ fun a => ∑ b, U c b * f b a) ≤ ∑ b, q✝ (f b)
  --> ⊢ (∑ c, (fun f => p✝ f + q✝ f) fun a => ∑ b, U c b * f b a) ≤ ∑ b, (fun f => p✝ f + q✝ f) (f b)
  | add _ _ a b => simp only [sum_add_distrib]; /-> ⊢ ((∑ x, p✝ fun a => ∑ b, U x b * f b a) + ∑ x, q✝ fun a => ∑ b, U x b * f b a) ≤ ∑ x, p✝ (f x) + ∑ x, q✝ (f x) -/ exact add_le_add a b
def uu (β : Type) [Fintype β] : ℝ := (√(Fintype.card β))⁻¹
def av (f : β → ℝ) := ∑ b, uu β * f b
lemma uu_sq : uu β ^ 2 = (Fintype.card β : ℝ)⁻¹ := by simp [uu]
lemma uu_prod : uu (β × γ) = uu β * uu γ := by simp [uu, mul_comm]
lemma av_prod (f : β × γ → ℝ) : av f = av fun b => av fun c => f (b, c) := by simp only [av, uu_prod, Fintype.sum_prod_type, mul_sum, mul_assoc]
lemma av_comm (f : β → γ → ℝ) : (av fun b => av fun c => f b c) = av fun c => av fun b => f b c := by simp only [av, mul_sum]; rw [sum_comm]; /-> ⊢ ∑ y, ∑ x, uu β * (uu γ * f x y) = ∑ x, ∑ i, uu γ * (uu β * f i x) -/ scr
def vr (f : β → ℝ) := n2 f - av f ^ 2
def mea (f : β → ℝ) := uu β ^ 2 * ∑ b, f b
variable [Nonempty β] [Nonempty γ]
lemma uu_c : Fintype.card β * uu β ^ 2 = 1 := by simp [uu_sq]
lemma mea_c (c : ℝ) : mea (fun _ : β => c) = c := by simp [mea, uu_sq]
lemma mea_add (f g : β → ℝ) : mea (fun b => f b + g b) = mea f + mea g := by simp [mea, sum_add_distrib, mul_add]
lemma mea_mul (c : ℝ) (g : β → ℝ) : mea (fun b => c * g b) = c * mea g := by simp only [mea, ← mul_sum]; /-> ⊢ uu β ^ 2 * (c * ∑ i, g i) = c * (uu β ^ 2 * ∑ i, g i) -/ ring
lemma mea_mono {f g : β → ℝ} (h : ∀ b, f b ≤ g b) : mea f ≤ mea g := by unfold mea; gcongr; /-> b : β;  a✝ : b ∈ univ  ⊢ f b ≤ g b -/ apply h
lemma mea_prod (f : β × γ → ℝ) : mea f = mea fun b => mea fun c => f (b, c) := by simp only [mea, uu_prod, Fintype.sum_prod_type, ← mul_sum]; /-> ⊢ (uu β * uu γ) ^ 2 * ∑ x, ∑ y, f (x, y) = uu β ^ 2 * (uu γ ^ 2 * ∑ x, ∑ y, f (x, y)) -/ ring
lemma vr_eq (f : β → ℝ) : ∑ b, (f b - uu β * av f) ^ 2 = vr f := by
  have : av f = uu β * ∑ b, f b := (mul_sum ..).symm
  simp only [sub_sq, sum_add_distrib, sum_sub_distrib, ← sum_mul, ← mul_sum, sum_const, card_univ, nsmul_eq_mul, vr, n2]
  --> ⊢ ∑ x, f x ^ 2 - (2 * ∑ i, f i) * (uu β * av f) + ↑(Fintype.card β) * (uu β * av f) ^ 2 = ∑ a, f a ^ 2 - av f ^ 2
  linear_combination av f ^ 2 * uu_c (β := β) + 2 * av f * this
lemma sos_vr : SOS (vr (β := β)) := (SOS.sum fun b => SOS.sq ((Lin.ev b).sub ((Lin.comb _ Lin.ev).mul _))).of vr_eq
lemma av_le (f : β → ℝ) : av f ^ 2 ≤ n2 f := sub_nonneg.1 (sos_vr.nn f)
lemma SOS.av {Q : (α → ℝ) → ℝ} (q : SOS Q) (f : β → α → ℝ) : Q (fun a => av (f · a)) ≤ ∑ b, Q (f b) := by
  simpa [_root_.av] using q.avg (fun (_ : Unit) _ => uu β) (fun f => by simpa [n2, _root_.av] using av_le f) f
lemma vr_prod (f : β × γ → ℝ) : vr f ≤ ∑ c, vr (fun b => f (b, c)) + ∑ b, vr fun c => f (b, c) := by
  have := sos_vr.av fun c b => f (b, c)
  --> this : (vr fun a => av fun x => f (a, x)) ≤ ∑ b, vr fun b_1 => f (b_1, b)
  refine le_trans (le_of_eq ?_) (add_le_add this le_rfl); /-> ⊢ vr f = (vr fun a => av fun x => f (a, x)) + ∑ b, vr fun c => f (b, c) -/ simp [vr, av_prod, n2, Fintype.sum_prod_type]
lemma bazley (s f : β → ℝ) (S : ℝ) (p : ∀ b, 0 < s b) (S0 : 0 < S) (h : mea s ≤ S) : (√S)⁻¹ * av f ^ 2 ≤ ∑ b, (√(s b))⁻¹ * f b ^ 2 := by
  obtain ⟨R, R0, rfl⟩ : ∃ R, 0 < R ∧ S = R ^ 2 := ⟨√S, by positivity, by simp [S0.le]⟩
  --> ⊢ (√(R ^ 2))⁻¹ * av f ^ 2 ≤ ∑ b, (√(s b))⁻¹ * f b ^ 2
  rw [Real.sqrt_sq R0.le]
  --> ⊢ R⁻¹ * av f ^ 2 ≤ ∑ b, (√(s b))⁻¹ * f b ^ 2
  have a (b) : 2 * av f / R * (uu β * f b) - av f ^ 2 / (2 * R ^ 3) * (uu β ^ 2 * (s b + R ^ 2)) ≤ (√(s b))⁻¹ * f b ^ 2 := by
    have r0 := Real.sqrt_pos.2 (p b); have e := Real.sq_sqrt (p b).le
    --> r0 : 0 < √(s b);  e : √(s b) ^ 2 = s b
    generalize √(s b) = r at *; rw [← e, ← sub_nonneg]
    --> r : ℝ;  r0 : 0 < r;  e : r ^ 2 = s b
    --> ⊢ 0 ≤ r⁻¹ * f b ^ 2 - (2 * av f / R * (uu β * f b) - av f ^ 2 / (2 * R ^ 3) * (uu β ^ 2 * (r ^ 2 + R ^ 2)))
    refine le_of_le_of_eq (by positivity : 0 ≤ (f b - r * uu β * av f / R) ^ 2 / r + (av f * uu β * (r - R)) ^ 2 / (2 * R ^ 3)) ?_
    --> ⊢ (f b - r * uu β * av f / R) ^ 2 / r + (av f * uu β * (r - R)) ^ 2 / (2 * R ^ 3) = …
    field_simp; /-> ⊢ R * (f b * R - r * uu β * av f) ^ 2 * 2 + r * uu β ^ 2 * av f ^ 2 * (r - R) ^ 2 = f b ^ 2 * R ^ 3 * 2 - r * uu β * av f * (f b * R ^ 2 * 2 ^ 2 - uu β * av f * (r ^ 2 + R ^ 2)) -/ ring
  refine le_trans ?_ (sum_le_sum fun b _ => a b)
  --> ⊢ R⁻¹ * av f ^ 2 ≤ ∑ i, (2 * av f / R * (uu β * f i) - av f ^ 2 / (2 * R ^ 3) * (uu β ^ 2 * (s i + R ^ 2)))
  rw [sum_sub_distrib, ← mul_sum, ← mul_sum _ _ (av f ^ 2 / _), ← mul_sum _ _ (uu β ^ 2)]
  --> ⊢ R⁻¹ * av f ^ 2 ≤ 2 * av f / R * ∑ i, uu β * f i - av f ^ 2 / (2 * R ^ 3) * (uu β ^ 2 * ∑ i, (s i + R ^ 2))
  change _ ≤ _ * av f - _ * mea fun b => s b + R ^ 2
  --> ⊢ R⁻¹ * av f ^ 2 ≤ 2 * av f / R * av f - av f ^ 2 / (2 * R ^ 3) * mea fun b => s b + R ^ 2
  rw [mea_add, mea_c]; field_simp; /-> ⊢ R ^ 2 * av f ^ 2 * 2 ≤ av f ^ 2 * (R ^ 2 * 2 ^ 2 - (mea s + R ^ 2)) -/ nlinarith [sq_nonneg (av f)]
lemma nuc1 (s f : β → ℝ) (r m e H l : ℝ) (r0 : 0 < r) (m0 : 0 < m) (l0 : 0 < l) (hs : ∀ b, m ^ 2 ≤ s b) (h1 : H ≤ mea fun b => s b - r ^ 2) (h2 : (mea fun b => (s b - r ^ 2) ^ 2) ≤ e) :
    ∑ b, (√(s b))⁻¹ * f b ^ 2 ≤ (1 / r + ((m + 2 * r) * e / (m * (r + m) ^ 2) - H) / (2 * r ^ 3) + e / (m * r * (r + m)) ^ 2 / l) * av f ^ 2 + (1 / m + l) * vr f := by
  obtain ⟨C, hC⟩ : ∃ C, C = (1 / (m * (r + m)) + r / (m * (r + m) ^ 2)) / (2 * r ^ 3) + 1 / (m * r * (r + m)) ^ 2 / l := ⟨_, rfl⟩
  have a (b) : (√(s b))⁻¹ * f b ^ 2 ≤ av f ^ 2 * (uu β ^ 2 * (-1 / r + (-(1 / (2 * r ^ 3)) * (s b - r ^ 2) + C * (s b - r ^ 2) ^ 2))) + 2 * av f / r * (uu β * f b) + (1 / m + l) * (f b - uu β * av f) ^ 2 := by
    have q1 := Real.le_sqrt_of_sq_le (hs b); have E := Real.sq_sqrt ((sq_nonneg _).trans (hs b))
    --> q1 : m ≤ √(s b);  E : √(s b) ^ 2 = s b
    generalize √(s b) = q at *; rw [← E]; have q0 := m0.trans_le q1
    --> q : ℝ;  q1 : m ≤ q;  E : q ^ 2 = s b;  q0 : 0 < q
    --> ⊢ q⁻¹ * f b ^ 2 ≤ av f ^ 2 * (uu β ^ 2 * (-1 / r + (-(1 / (2 * r ^ 3)) * (q ^ 2 - r ^ 2) + C * (q ^ 2 - r ^ 2) ^ 2))) + 2 * av f / r * (uu β * f b) + …
    trans av f ^ 2 * (uu β ^ 2 * (-1 / r + (-(1 / (2 * r ^ 3)) * (q ^ 2 - r ^ 2) + ((1 / (q * (r + q)) + r / (q * (r + q) ^ 2)) / (2 * r ^ 3) + 1 / (q * r * (r + q)) ^ 2 / l) * (q ^ 2 - r ^ 2) ^ 2))) + 2 * av f / r * (uu β * f b) + (1 / q + l) * (f b - uu β * av f) ^ 2
    --> ⊢ q⁻¹ * f b ^ 2 ≤ av f ^ 2 * (uu β ^ 2 * (-1 / r + (… + ((1 / (q * (r + q)) + r / (q * (r + q) ^ 2)) / (2 * r ^ 3) + 1 / (q * r * (r + q)) ^ 2 / l) * (q ^ 2 - r ^ 2) ^ 2))) + 2 * av f / r * (uu β * f b) + (1 / q + l) * (f b - uu β * av f) ^ 2
    · rw [← sub_nonneg]; refine le_of_le_of_eq (by positivity : 0 ≤ ((1 / q - 1 / r) * uu β * av f - l * (f b - uu β * av f)) ^ 2 / l) ?_
      --> ⊢ ((1 / q - 1 / r) * uu β * av f - l * (f b - uu β * av f)) ^ 2 / l = … - q⁻¹ * f b ^ 2
      field_simp; ring
    --> ⊢ av f ^ 2 * (uu β ^ 2 * (-1 / r + (… + ((1 / (q * (r + q)) + r / (q * (r + q) ^ 2)) / (2 * r ^ 3) + 1 / (q * r * (r + q)) ^ 2 / l) * (q ^ 2 - r ^ 2) ^ 2))) + 2 * av f / r * (uu β * f b) + (1 / q + l) * (f b - uu β * av f) ^ 2 ≤ av f ^ 2 * (uu β ^ 2 * (-1 / r + (-(1 / (2 * r ^ 3)) * (q ^ 2 - r ^ 2) + C * (q ^ 2 - r ^ 2) ^ 2))) + 2 * av f / r * (uu β * f b) + …
    · rw [hC]; /-> ⊢ … ≤ av f ^ 2 * (uu β ^ 2 * (-1 / r + (… + ((1 / (m * (r + m)) + r / (m * (r + m) ^ 2)) / (2 * r ^ 3) + 1 / (m * r * (r + m)) ^ 2 / l) * (q ^ 2 - r ^ 2) ^ 2))) + 2 * av f / r * (uu β * f b) + … -/ gcongr
  refine (sum_le_sum fun b _ => a b).trans ?_
  --> ⊢ ∑ i, (av f ^ 2 * (uu β ^ 2 * (-1 / r + (-(1 / (2 * r ^ 3)) * (s i - r ^ 2) + C * (s i - r ^ 2) ^ 2))) + 2 * av f / r * (uu β * f i) + (1 / m + l) * (f i - uu β * av f) ^ 2) ≤ …
  rw [sum_add_distrib, sum_add_distrib, ← mul_sum _ _ (1 / m + l), vr_eq, ← mul_sum _ _ (2 * av f / r), ← mul_sum, ← mul_sum _ _ (uu β ^ 2)]
  --> ⊢ av f ^ 2 * (uu β ^ 2 * ∑ i, …) + 2 * av f / r * ∑ i, uu β * f i + (1 / m + l) * vr f ≤ …
  change _ * mea _ + _ * av f + _ ≤ _
  --> ⊢ (av f ^ 2 * mea fun b => -1 / r + (-(1 / (2 * r ^ 3)) * (s b - r ^ 2) + C * (s b - r ^ 2) ^ 2)) + 2 * av f / r * av f + (1 / m + l) * vr f ≤ …
  rw [mea_add, mea_add, mea_c, mea_mul, mea_mul, neg_mul]
  --> ⊢ av f ^ 2 * (-1 / r + (-(1 / (2 * r ^ 3) * mea fun b => s b - r ^ 2) + C * mea fun b => (s b - r ^ 2) ^ 2)) + 2 * av f / r * av f + (1 / m + l) * vr f ≤ …
  have C0 : 0 ≤ C := by rw [hC]; /-> ⊢ 0 ≤ (1 / (m * (r + m)) + r / (m * (r + m) ^ 2)) / (2 * r ^ 3) + 1 / (m * r * (r + m)) ^ 2 / l -/ positivity
  trans av f ^ 2 * (-1 / r + (-(1 / (2 * r ^ 3) * H) + C * e)) + 2 * av f / r * av f + (1 / m + l) * vr f
  --> ⊢ … ≤ av f ^ 2 * (-1 / r + (-(1 / (2 * r ^ 3) * H) + C * e)) + 2 * av f / r * av f + (1 / m + l) * vr f
  · gcongr
  --> ⊢ av f ^ 2 * (-1 / r + (-(1 / (2 * r ^ 3) * H) + C * e)) + 2 * av f / r * av f + (1 / m + l) * vr f ≤ …
  · apply le_of_eq; rw [hC]; field_simp; /-> ⊢ av f ^ 2 * (-(r ^ 2 * 2 * m ^ 2 * (r + m) ^ 2 * l) + (-(H * m ^ 2 * (r + m) ^ 2 * l) + (m * (r + m + r) * l + r * 2) * e) + r ^ 2 * 2 ^ 2 * m ^ 2 * (r + m) ^ 2 * l) + r ^ 3 * 2 * m * (r + m) ^ 2 * l * (1 + m * l) * vr f = av f ^ 2 * (m * l * (r ^ 2 * 2 * m * (r + m) ^ 2 + (e * (m + r * 2) - H * m * (r + m) ^ 2)) + r * 2 * e) + r ^ 3 * 2 * m * (r + m) ^ 2 * l * (1 + m * l) * vr f -/ ring
end
def wd (e : ℕ → ℝ) (k : ℕ) := e (k + 1) - e k
def cn (e : ℕ → ℝ) (k : ℕ) := (e (k + 1) + e k) / 2
def rsd (K : ℕ) (e l : ℕ → ℝ) (k : ℕ) := if k < K then wd e k / 2 / (0.49993 - l k * wd e k ^ 2 / 9.61) else 0
def lk (K : ℕ) (e l : ℕ → ℝ) (j : ℕ) := 1 / (rsd K e l j + if j = 0 then 0 else rsd K e l (j - 1))
def df (e : ℕ → ℝ) (j k : ℕ) := ((if k = j then 1 else 0) - if k + 1 = j then 1 else 0) / √(wd e k)
structure Ax (L : ℝ) (K : ℕ) (e l : ℕ → ℝ) : Prop where
  a : e 0 ≤ -L
  b : L ≤ e K
  h : ∀ k < K, 0 < wd e k ∧ wd e k ≤ 0.4 ∧ 0 ≤ l k ∧ 0 < 0.49993 - l k * wd e k ^ 2 / 9.61
def Tq (K : ℕ) (e l : ℕ → ℝ) (f : Fin K → ℝ) := ∑ j : Fin (K + 1), lk K e l j * (∑ k : Fin K, df e j k * f k) ^ 2
lemma part (e : ℕ → ℝ) (K : ℕ) (h : ∀ k < K, e k ≤ e (k + 1)) : e 0 ≤ e K ∧ ∑ k ∈ range K, volume.restrict (Set.Ioc (e k) (e (k + 1))) = volume.restrict (Set.Ioc (e 0) (e K)) := by
  induction K with
  --> h : ∀ k < 0, e k ≤ e (k + 1)
  --> ⊢ e 0 ≤ e 0 ∧ ∑ k ∈ range 0, volume.restrict (Set.Ioc (e k) (e (k + 1))) = volume.restrict (Set.Ioc (e 0) (e 0))
  | zero => simp
  | succ K ih =>
    --> ih : (∀ k < K, e k ≤ e (k + 1)) → e 0 ≤ e K ∧ ∑ k ∈ range K, volume.restrict (Set.Ioc (e k) (e (k + 1))) = volume.restrict (Set.Ioc (e 0) (e K))
    --> h : ∀ k < K + 1, e k ≤ e (k + 1)
    --> ⊢ e 0 ≤ e (K + 1) ∧ ∑ k ∈ range (K + 1), … = volume.restrict (Set.Ioc (e 0) (e (K + 1)))
    obtain ⟨a, b⟩ := ih fun k _ => h k (by omega); have c := h K (by omega)
    --> a : e 0 ≤ e K
    --> b : ∑ k ∈ range K, volume.restrict (Set.Ioc (e k) (e (k + 1))) = volume.restrict (Set.Ioc (e 0) (e K))
    --> c : e K ≤ e (K + 1)
    exact ⟨a.trans c, by rw [sum_range_succ, b, ← Measure.restrict_union (by simp) measurableSet_Ioc, Set.Ioc_union_Ioc_eq_Ioc a c]⟩
section
variable {n K : ℕ} [NeZero n] {L : ℝ} {e l : ℕ → ℝ}
lemma np : (0 : ℝ) < n := Nat.cast_pos.2 (NeZero.pos n)
def fa (e : ℕ → ℝ) (k : ℕ) (v : Fin n) := e k + v * (wd e k / n)
lemma sub_int {k} (h : 0 < wd e k) {g : ℝ → ℝ} (c : Continuous g) : ∑ v : Fin n, wd e k / n * ∫ t, g t ∂nu (fa e k v) (wd e k / n) = wd e k * ∫ t, g t ∂nu (e k) (wd e k) := by
  have p := div_pos h (np (n := n))
  --> p : 0 < wd e k / ↑n
  simp only [nu_int _ p, nu_int _ h, mul_div_cancel₀ _ p.ne', mul_div_cancel₀ _ h.ne']
  --> ⊢ ∑ x, ∫ (t : ℝ) in fa e k x..fa e k x + wd e k / ↑n, g t = ∫ (t : ℝ) in e k..e k + wd e k, g t
  have := intervalIntegral.sum_integral_adjacent_intervals (μ := volume) (a := fun v => e k + v * (wd e k / n)) (n := n) fun _ _ => c.intervalIntegrable _ _
  --> this : ∑ k_1 ∈ range n, ∫ (x : ℝ) in e k + ↑k_1 * (wd e k / ↑n)..e k + ↑(k_1 + 1) * (wd e k / ↑n), g x = ∫ (x : ℝ) in e k + ↑0 * (wd e k / ↑n)..e k + ↑n * (wd e k / ↑n), g x
  simpa [sum_range, fa, add_mul, add_assoc, mul_div_cancel₀ _ (np (n := n)).ne'] using this
lemma Ax.part (A : Ax L K e l) (s) : ∑ k : Fin K, ∑ v : Fin n, volume.restrict (Set.Ioc (fa e k v) (fa e k v + wd e k / n)) s = volume.restrict (Set.Ioc (e 0) (e K)) s := by
  simp only [← Measure.finset_sum_apply]; congr 1
  --> ⊢ ∑ i, ∑ i_1, volume.restrict (Set.Ioc (fa e (↑i) i_1) (fa e (↑i) i_1 + wd e ↑i / ↑n)) = volume.restrict (Set.Ioc (e 0) (e K))
  rw [← (_root_.part e K fun k h => (sub_pos.1 (A.h k h).1).le).2, sum_range]; refine sum_congr rfl fun k _ => ?_
  --> k : Fin K;  x✝ : k ∈ univ
  --> ⊢ ∑ i, volume.restrict (Set.Ioc (fa e (↑k) i) (fa e (↑k) i + wd e ↑k / ↑n)) = volume.restrict (Set.Ioc (e ↑k) (e (↑k + 1)))
  have := (_root_.part (fun v => e k + v * (wd e k / n)) n fun v _ => by have := (A.h k k.2).1; gcongr; omega).2
  --> this : ∑ k_1 ∈ range n, volume.restrict (Set.Ioc (e ↑k + ↑k_1 * (wd e ↑k / ↑n)) (e ↑k + ↑(k_1 + 1) * (wd e ↑k / ↑n))) = volume.restrict (Set.Ioc (e ↑k + ↑0 * (wd e ↑k / ↑n)) (e ↑k + ↑n * (wd e ↑k / ↑n)))
  simpa [sum_range, fa, add_mul, add_assoc, mul_div_cancel₀ _ (np (n := n)).ne', wd] using this
lemma Ax.r0 (A : Ax L K e l) (k) : 0 ≤ rsd K e l k := by
  unfold rsd; split_ifs with h; obtain ⟨a, -, -, b⟩ := A.h k h; positivity; /-> h : ¬k < K  ⊢ 0 ≤ 0 -/ rfl
lemma Ax.sos (A : Ax L K e l) : SOS (Tq K e l) := SOS.sum fun j => (SOS.sq (Lin.comb _ Lin.ev)).mul (by
  --> ⊢ 0 ≤ lk K e l ↑j
  have := A.r0 j; have := A.r0 (j - 1); unfold lk; /-> this✝ : 0 ≤ rsd K e l ↑j;  this : 0 ≤ rsd K e l (↑j - 1)  ⊢ 0 ≤ 1 / (rsd K e l ↑j + if ↑j = 0 then 0 else rsd K e l (↑j - 1)) -/ split_ifs <;> positivity)
lemma Ax.tq (A : Ax L K e l) (m u : ℕ → ℝ) (u0 : u 0 = 0) (u1 : u K = 0) : Tq K e l (fun k => √(wd e k) * m k) ≤ ∑ k ∈ range K, ((m k - u k) ^ 2 + (m k - u (k + 1)) ^ 2) / rsd K e l k := by
  have p (k) (h : k < K) : 0 < rsd K e l k := by obtain ⟨a, -, -, b⟩ := A.h k h; rw [rsd, if_pos h]; /-> a : 0 < wd e k;  b : 0 < 0.49993 - l k * wd e k ^ 2 / 9.61  ⊢ 0 < wd e k / 2 / (0.49993 - l k * wd e k ^ 2 / 9.61) -/ positivity
  have z : rsd K e l K = 0 := by simp [rsd]
  have a (j) : ∑ k : Fin K, df e j k * (√(wd e k) * m k) = (if j < K then m j else 0) - ∑ k ∈ range K, if k + 1 = j then m k else 0 := by
    trans ∑ k ∈ range K, ((if k = j then m k else 0) - if k + 1 = j then m k else 0)
    --> ⊢ … = ∑ k ∈ range K, ((if k = j then m k else 0) - if k + 1 = j then m k else 0)
    · rw [sum_range]; refine sum_congr rfl fun k _ => ?_
      --> k : Fin K;  x✝ : k ∈ univ
      --> ⊢ df e j ↑k * (√(wd e ↑k) * m ↑k) = (if ↑k = j then m ↑k else 0) - if ↑k + 1 = j then m ↑k else 0
      have := Real.sqrt_pos.2 (A.h k k.2).1; unfold df; /-> this : 0 < √(wd e ↑k)  ⊢ ((if ↑k = j then 1 else 0) - if ↑k + 1 = j then 1 else 0) / √(wd e ↑k) * (√(wd e ↑k) * m ↑k) = … -/ split_ifs <;> field_simp <;> ring
    --> ⊢ ∑ k ∈ range K, ((if k = j then m k else 0) - if k + 1 = j then m k else 0) = …
    · simp
  trans ∑ j ∈ range (K + 1), ((m j - u j) ^ 2 / rsd K e l j + if j = 0 then 0 else (m (j - 1) - u j) ^ 2 / rsd K e l (j - 1))
  --> ⊢ … ≤ ∑ j ∈ range (K + 1), ((m j - u j) ^ 2 / rsd K e l j + if j = 0 then 0 else (m (j - 1) - u j) ^ 2 / rsd K e l (j - 1))
  · rw [sum_range]; refine sum_le_sum fun ⟨j, h⟩ _ => ?_
    --> x✝¹ : Fin (K + 1);  j : ℕ;  h : j < K + 1;  x✝ : ⟨j, h⟩ ∈ univ
    --> ⊢ lk K e l ↑⟨j, h⟩ * (∑ k, df e ↑⟨j, h⟩ ↑k * (fun k => √(wd e ↑k) * m ↑k) k) ^ 2 ≤ (m ↑⟨j, h⟩ - u ↑⟨j, h⟩) ^ 2 / rsd K e l ↑⟨j, h⟩ + if ↑⟨j, h⟩ = 0 then 0 else (m (↑⟨j, h⟩ - 1) - u ↑⟨j, h⟩) ^ 2 / rsd K e l (↑⟨j, h⟩ - 1)
    simp only [a, lk]; rcases j with _ | j
    --> h : 0 < K + 1;  x✝ : ⟨0, h⟩ ∈ univ
    --> ⊢ 1 / (rsd K e l 0 + if 0 = 0 then 0 else rsd K e l (0 - 1)) * ((if 0 < K then m 0 else 0) - ∑ k ∈ range K, if k + 1 = 0 then m k else 0) ^ 2 ≤ (m 0 - u 0) ^ 2 / rsd K e l 0 + if 0 = 0 then 0 else (m (0 - 1) - u 0) ^ 2 / rsd K e l (0 - 1)
    · by_cases y : 0 < K
      --> y : 0 < K
      · simp [y, u0, div_eq_inv_mul]
      --> y : ¬0 < K
      · simp [rsd, y]
    --> h : j + 1 < K + 1;  x✝ : ⟨j + 1, h⟩ ∈ univ
    --> ⊢ 1 / (rsd K e l (j + 1) + if j + 1 = 0 then 0 else rsd K e l (j + 1 - 1)) * ((if j + 1 < K then m (j + 1) else 0) - ∑ k ∈ range K, if k + 1 = j + 1 then m k else 0) ^ 2 ≤ (m (j + 1) - u (j + 1)) ^ 2 / rsd K e l (j + 1) + if j + 1 = 0 then 0 else (m (j + 1 - 1) - u (j + 1)) ^ 2 / rsd K e l (j + 1 - 1)
    have y : j < K := by omega
    by_cases x : j + 1 < K
    --> x : j + 1 < K
    · have a := p _ x; have b := p _ y; simp [x, y]; field_simp
      --> a : 0 < rsd K e l (j + 1);  b : 0 < rsd K e l j
      --> ⊢ rsd K e l (j + 1) * rsd K e l j * (m (j + 1) - m j) ^ 2 ≤ (rsd K e l (j + 1) + rsd K e l j) * (rsd K e l j * (m (j + 1) - u (j + 1)) ^ 2 + rsd K e l (j + 1) * (m j - u (j + 1)) ^ 2)
      linarith [sq_nonneg ((m (j + 1) - u (j + 1)) * rsd K e l j + (m j - u (j + 1)) * rsd K e l (j + 1))]
    --> x : ¬j + 1 < K
    · obtain rfl : K = j + 1 := by omega
      --> ⊢ 1 / (rsd (j + 1) e l (j + 1) + if j + 1 = 0 then 0 else rsd (j + 1) e l (j + 1 - 1)) * ((if j + 1 < j + 1 then m (j + 1) else 0) - ∑ k ∈ range (j + 1), if k + 1 = j + 1 then m k else 0) ^ 2 ≤ (m (j + 1) - u (j + 1)) ^ 2 / rsd (j + 1) e l (j + 1) + if j + 1 = 0 then 0 else (m (j + 1 - 1) - u (j + 1)) ^ 2 / rsd (j + 1) e l (j + 1 - 1)
      simp [z, u1, div_eq_inv_mul]
  --> ⊢ ∑ j ∈ range (K + 1), ((m j - u j) ^ 2 / rsd K e l j + if j = 0 then 0 else (m (j - 1) - u j) ^ 2 / rsd K e l (j - 1)) ≤ …
  · rw [sum_add_distrib, sum_range_succ, sum_range_succ']; /-> ⊢ ∑ x ∈ range K, (m x - u x) ^ 2 / rsd K e l x + (m K - u K) ^ 2 / rsd K e l K + ((∑ k ∈ range K, if k + 1 = 0 then 0 else (m (k + 1 - 1) - u (k + 1)) ^ 2 / rsd K e l (k + 1 - 1)) + if 0 = 0 then 0 else (m (0 - 1) - u 0) ^ 2 / rsd K e l (0 - 1)) ≤ … -/ simp [z, add_div, sum_add_distrib]
def Qf (e l : ℕ → ℝ) (f : Fin K × Fin n → ℝ) := Tq K e l (fun k => av fun v => f (k, v)) + ∑ k : Fin K, l k * vr fun v => f (k, v)
lemma Ax.sosf (A : Ax L K e l) : SOS (Qf (n := n) (K := K) e l) :=
  (A.sos.comp fun k => Lin.comb _ fun v => Lin.ev (k, v)).add (SOS.sum fun k => (sos_vr.comp fun v => Lin.ev (k, v)).mul (A.h k k.2).2.2.1)
lemma Ax.one (A : Ax L K e l) {g g'} (D : D1 g g') (z : ∀ t, L ≤ |t| → g t = 0) :
    Qf e l (fun k : Fin K × Fin n => √(wd e k.1 / n) * ∫ t, g t ∂nu (fa e k.1 k.2) (wd e k.1 / n)) ≤ 0.49993 * ∑ k : Fin K × Fin n, wd e k.1 / n * ∫ t, g' t ^ 2 ∂nu (fa e k.1 k.2) (wd e k.1 / n) := by
  have n0 := np (n := n); have c := D.c; have c' := D.c'
  --> n0 : 0 < ↑n;  c : Continuous g;  c' : Continuous g'
  have a (k : Fin K) : (av fun v : Fin n => √(wd e k / n) * ∫ t, g t ∂nu (fa e k v) (wd e k / n)) = √(wd e k) * ∫ t, g t ∂nu (e k) (wd e k) := by
    have h := (A.h k k.2).1
    --> h : 0 < wd e ↑k
    apply mul_left_cancel₀ (Real.sqrt_pos.2 h).ne'
    --> ⊢ (√(wd e ↑k) * av …) = √(wd e ↑k) * (√(wd e ↑k) * ∫ (t : ℝ), g t ∂nu (e ↑k) (wd e ↑k))
    rw [← mul_assoc, Real.mul_self_sqrt h.le, ← sub_int (n := n) h c, av, mul_sum]; sc; simp only [← mul_assoc]; congr 1
    --> x✝¹ : Fin n;  x✝ : x✝¹ ∈ univ  ⊢ √(wd e ↑k) * uu (Fin n) * √(wd e ↑k / ↑n) = wd e ↑k / ↑n
    rw [uu, Fintype.card_fin, ← div_eq_mul_inv, ← Real.sqrt_div h.le, Real.mul_self_sqrt (by positivity)]
  simp only [Qf, vr, a]
  --> ⊢ (Tq K e l fun k => √(wd e ↑k) * ∫ (t : ℝ), g t ∂nu (e ↑k) (wd e ↑k)) + ∑ x, l ↑x * ((n2 fun v => √(wd e ↑x / ↑n) * ∫ (t : ℝ), g t ∂nu (fa e (↑x) v) (wd e ↑x / ↑n)) - (√(wd e ↑x) * ∫ (t : ℝ), g t ∂nu (e ↑x) (wd e ↑x)) ^ 2) ≤ …
  refine (add_le_add (A.tq (fun k => ∫ t, g t ∂nu (e k) (wd e k)) (fun k => g (e k)) (z _ (by linarith [A.a, neg_le_abs (e 0)])) (z _ (A.b.trans (le_abs_self _)))) le_rfl).trans ?_
  --> ⊢ ∑ k ∈ range K, ((∫ (t : ℝ), g t ∂nu (e k) (wd e k) - g (e k)) ^ 2 + (∫ (t : ℝ), g t ∂nu (e k) (wd e k) - g (e (k + 1))) ^ 2) / rsd K e l k + … ≤ …
  rw [sum_range, ← sum_add_distrib, Fintype.sum_prod_type, mul_sum]; refine sum_le_sum fun k _ => ?_
  --> k : Fin K;  x✝ : k ∈ univ
  --> ⊢ ((∫ (t : ℝ), g t ∂nu (e ↑k) (wd e ↑k) - g (e ↑k)) ^ 2 + (∫ (t : ℝ), g t ∂nu (e ↑k) (wd e ↑k) - g (e (↑k + 1))) ^ 2) / rsd K e l ↑k + l ↑k * ((n2 fun v => √(wd e ↑k / ↑n) * ∫ (t : ℝ), g t ∂nu (fa e (↑k) v) (wd e ↑k / ↑n)) - (√(wd e ↑k) * ∫ (t : ℝ), g t ∂nu (e ↑k) (wd e ↑k)) ^ 2) ≤ 0.49993 * ∑ y, wd e ↑(k, y).1 / ↑n * ∫ (t : ℝ), g' t ^ 2 ∂nu (fa e ↑(k, y).1 (k, y).2) (wd e ↑(k, y).1 / ↑n)
  obtain ⟨h, -, l0, t⟩ := A.h k k.2
  --> h : 0 < wd e ↑k;  l0 : 0 ≤ l ↑k;  t : 0 < 0.49993 - l ↑k * wd e ↑k ^ 2 / 9.61
  have p := div_pos h n0
  --> p : 0 < wd e ↑k / ↑n
  have b : n2 (fun v : Fin n => √(wd e k / n) * ∫ t, g t ∂nu (fa e k v) (wd e k / n)) ≤ wd e k * ∫ t, g t ^ 2 ∂nu (e k) (wd e k) := by
    rw [← sub_int (n := n) h (by fun_prop)]; refine sum_le_sum fun v _ => ?_
    --> v : Fin n;  x✝ : v ∈ univ
    --> ⊢ (fun v => …) v ^ 2 ≤ wd e ↑k / ↑n * ∫ (t : ℝ), g t ^ 2 ∂nu (fa e (↑k) v) (wd e ↑k / ↑n)
    rw [mul_pow, Real.sq_sqrt p.le]; /-> ⊢ wd e ↑k / ↑n * (∫ (t : ℝ), g t ∂nu (fa e (↑k) v) (wd e ↑k / ↑n)) ^ 2 ≤ … -/ exact mul_le_mul_of_nonneg_left ((nu_cp _ p).sq c) p.le
  have P := D.poi (e k) h; rw [(nu_cp _ h).var c] at P
  --> P : ∫ (x : ℝ), g x ^ 2 ∂nu (e ↑k) (wd e ↑k) - (2 * ∫ (t : ℝ), g t ∂nu (e ↑k) (wd e ↑k)) * ∫ (x : ℝ), g x ∂nu (e ↑k) (wd e ↑k) + (∫ (t : ℝ), g t ∂nu (e ↑k) (wd e ↑k)) ^ 2 ≤ wd e ↑k ^ 2 / 9.61 * ∫ (t : ℝ), g' t ^ 2 ∂nu (e ↑k) (wd e ↑k)
  have E := D.ends (e k) h; rw [show e k + wd e k = e (k + 1) by simp [wd]] at E
  --> E : 2 / wd e ↑k * ((∫ (t : ℝ), g t ∂nu (e ↑k) (wd e ↑k) - g (e ↑k)) ^ 2 + (∫ (t : ℝ), g t ∂nu (e ↑k) (wd e ↑k) - g (e (↑k + 1))) ^ 2) ≤ wd e ↑k * ∫ (t : ℝ), g' t ^ 2 ∂nu (e ↑k) (wd e ↑k)
  dsimp only; rw [sub_int h (by fun_prop), mul_pow, Real.sq_sqrt h.le, rsd, if_pos k.2, div_div_eq_mul_div, div_div_eq_mul_div]
  --> ⊢ … * (0.49993 - l ↑k * wd e ↑k ^ 2 / 9.61) * 2 / wd e ↑k + l ↑k * (… - wd e ↑k * (∫ (t : ℝ), g t ∂nu (e ↑k) (wd e ↑k)) ^ 2) ≤ 0.49993 * (wd e ↑k * ∫ (t : ℝ), g' t ^ 2 ∂nu (e ↑k) (wd e ↑k))
  linear_combination mul_le_mul_of_nonneg_left E t.le + l k * b + l k * wd e k * P
def off (v : Fin n) : ℝ := (v + 1 / 2) / n - 1 / 2
lemma off_b (v : Fin n) : |off v| ≤ 1 / 2 := by
  have a : (v : ℝ) + 1 ≤ n := by exact_mod_cast v.2
  have : ((v : ℝ) + 1 / 2) / n ≤ 1 := (div_le_one np).2 (by linarith)
  have : 0 ≤ ((v : ℝ) + 1 / 2) / n := by positivity
  rw [abs_le, off]; /-> ⊢ -(1 / 2) ≤ (↑↑v + 1 / 2) / ↑n - 1 / 2 ∧ (↑↑v + 1 / 2) / ↑n - 1 / 2 ≤ 1 / 2 -/ constructor <;> linarith
lemma off_m (a b c : ℝ) : (mea fun v : Fin n => a + b * off v + c * off v ^ 2) = a + c * ((1 - 1 / n ^ 2) / 12) := by
  have S (x y : ℝ) (m : ℕ) : ∑ v ∈ range m, (a + b * ((v + 1 / 2) / x - 1 / 2) + c * ((v + 1 / 2) / x - 1 / 2) ^ 2) = m * (a + b * (m / x - 1) / 2 + c * ((m ^ 2 / 3 - 1 / 12) / x ^ 2 - m / x / 2 + 1 / 4)) := by
    induction m with
    --> ⊢ ∑ v ∈ range 0, … = ↑0 * (a + b * (↑0 / x - 1) / 2 + c * ((↑0 ^ 2 / 3 - 1 / 12) / x ^ 2 - ↑0 / x / 2 + 1 / 4))
    | zero => simp
    --> ih : ∑ v ∈ range m, (a + b * ((↑v + 1 / 2) / x - 1 / 2) + c * ((↑v + 1 / 2) / x - 1 / 2) ^ 2) = ↑m * (a + b * (↑m / x - 1) / 2 + c * ((↑m ^ 2 / 3 - 1 / 12) / x ^ 2 - ↑m / x / 2 + 1 / 4))
    --> ⊢ ∑ v ∈ range (m + 1), … = ↑(m + 1) * (a + b * (↑(m + 1) / x - 1) / 2 + c * ((↑(m + 1) ^ 2 / 3 - 1 / 12) / x ^ 2 - ↑(m + 1) / x / 2 + 1 / 4))
    | succ m ih => rw [sum_range_succ, ih]; push_cast; /-> ⊢ ↑m * (a + b * (↑m / x - 1) / 2 + c * ((↑m ^ 2 / 3 - 1 / 12) / x ^ 2 - ↑m / x / 2 + 1 / 4)) + (a + b * ((↑m + 1 / 2) / x - 1 / 2) + c * ((↑m + 1 / 2) / x - 1 / 2) ^ 2) = (↑m + 1) * (a + b * ((↑m + 1) / x - 1) / 2 + c * (((↑m + 1) ^ 2 / 3 - 1 / 12) / x ^ 2 - (↑m + 1) / x / 2 + 1 / 4)) -/ ring
  have := np (n := n)
  --> this : 0 < ↑n
  have S := S n 0 n; rw [sum_range] at S; simp only [mea, off, S, uu_sq, Fintype.card_fin]; field_simp; /-> S : ∑ i, (a + b * ((↑↑i + 1 / 2) / ↑n - 1 / 2) + c * ((↑↑i + 1 / 2) / ↑n - 1 / 2) ^ 2) = ↑n * (a + b * (↑n / ↑n - 1) / 2 + c * ((↑n ^ 2 / 3 - 1 / 12) / ↑n ^ 2 - ↑n / ↑n / 2 + 1 / 4))  ⊢ ↑n ^ 2 * (a * 2 + b * (1 - 1)) * 3 * 12 * 4 + c * ((2 * (↑n ^ 2 * 12 - 3) - ↑n ^ 2 * 3 * 12) * 4 + ↑n ^ 2 * 2 * 3 * 12) = 2 * 3 * 4 * (↑n ^ 2 * a * 12 + c * (↑n ^ 2 - 1)) -/ ring
abbrev V3 (n : ℕ) := (Fin n × Fin n) × Fin n
def o3 (v : V3 n) : Fin 3 → ℝ := ![off v.1.1, off v.1.2, off v.2]
lemma o3_b (v : V3 n) (d) : |o3 v d| ≤ 1 / 2 := by fin_cases d <;> exact off_b _
lemma o3_sq (a : ℝ) (b : Fin 3 → ℝ) : (mea fun v : V3 n => (a + ∑ d, b d * o3 v d) ^ 2) = a ^ 2 + n2 b * ((1 - 1 / n ^ 2) / 12) := by
  have S (a b : ℝ) : (mea fun v : Fin n => (a + b * off v) ^ 2) = a ^ 2 + b ^ 2 * ((1 - 1 / n ^ 2) / 12) := by rw [← off_m _ (2 * a * b)]; congr 1; ext; /-> x✝ : Fin n  ⊢ (a + b * off x✝) ^ 2 = a ^ 2 + 2 * a * b * off x✝ + b ^ 2 * off x✝ ^ 2 -/ ring
  simp only [mea_prod, Fin.sum_univ_three, o3, Matrix.cons_val, ← add_assoc, S, mea_add, mea_c, n2]; /-> ⊢ a ^ 2 + b 0 ^ 2 * ((1 - 1 / ↑n ^ 2) / 12) + b 1 ^ 2 * ((1 - 1 / ↑n ^ 2) / 12) + b 2 ^ 2 * ((1 - 1 / ↑n ^ 2) / 12) = a ^ 2 + (b 0 ^ 2 + b 1 ^ 2 + b 2 ^ 2) * ((1 - 1 / ↑n ^ 2) / 12) -/ ring
lemma o3_n (a h : Fin 3 → ℝ) : (mea fun v : V3 n => n2 fun d => a d + h d * o3 v d) = n2 a + n2 h * ((1 - 1 / n ^ 2) / 12) := by
  have S (d) := o3_sq (n := n) (a d) fun j => if j = d then h d else 0
  --> S : ∀ (d : Fin 3), (mea fun v => (a d + ∑ d_1, (if d_1 = d then h d else 0) * o3 v d_1) ^ 2) = a d ^ 2 + (n2 fun j => if j = d then h d else 0) * ((1 - 1 / ↑n ^ 2) / 12)
  simp [n2] at S; simp only [n2, Fin.sum_univ_three, mea_add, S]; /-> S : ∀ (d : Fin 3), (mea fun v => (a d + h d * o3 v d) ^ 2) = a d ^ 2 + h d ^ 2 * ((1 - (↑n ^ 2)⁻¹) / 12)  ⊢ a 0 ^ 2 + h 0 ^ 2 * ((1 - (↑n ^ 2)⁻¹) / 12) + (a 1 ^ 2 + h 1 ^ 2 * ((1 - (↑n ^ 2)⁻¹) / 12)) + (a 2 ^ 2 + h 2 ^ 2 * ((1 - (↑n ^ 2)⁻¹) / 12)) = a 0 ^ 2 + a 1 ^ 2 + a 2 ^ 2 + (h 0 ^ 2 + h 1 ^ 2 + h 2 ^ 2) * ((1 - 1 / ↑n ^ 2) / 12) -/ ring
end
def VN (r m e H l : ℝ) := 1 / r + ((m + 2 * r) * e / (m * (r + m) ^ 2) - H) / (2 * r ^ 3) + e / (m * r * (r + m)) ^ 2 / l
def rmin (a h : Fin 3 → ℝ) := √((n2 fun d => max (|a d| - h d / 2) 0) + 9e-12)
def VN3 (a h : Fin 3 → ℝ) := VN √(n2 a + 9e-12) (rmin a h) (0.35 * (n2 fun d => a d * h d) + 1.3125 * n2 h ^ 2) (0.0833 * n2 h)
lemma nuc3 {n : ℕ} [NeZero n] (hn : 100 ≤ n) (a h : Fin 3 → ℝ) (p : ∀ d, 0 ≤ h d) (l : ℝ) (l0 : 0 < l) (f : V3 n → ℝ) :
    ∑ v, vn (n2 fun d => a d + h d * o3 v d) * f v ^ 2 ≤ 1.00001 * (VN3 a h l * av f ^ 2 + (1 / rmin a h + l) * vr f) := by
  have P (x : Fin 3 → ℝ) : 0 < n2 x + 9e-12 := by linarith [n2_nn x]
  have n1 : 1 / (n : ℝ) ^ 2 ≤ 1 / 100 ^ 2 := by gcongr; /-> ⊢ 100 ≤ ↑n -/ exact_mod_cast hn
  have n0 : 0 ≤ 1 / (n : ℝ) ^ 2 := by positivity
  have B (v : V3 n) (d) : |h d * o3 v d| ≤ h d / 2 := by rw [abs_mul, abs_of_nonneg (p d)]; /-> ⊢ h d * |o3 v d| ≤ h d / 2 -/ nlinarith [o3_b v d, p d]
  simp only [vn, mul_assoc, ← mul_sum]; refine mul_le_mul_of_nonneg_left (nuc1 _ f _ _ _ _ l (Real.sqrt_pos.2 (P _)) (Real.sqrt_pos.2 (P _)) l0 (fun v => ?_) ?_ ?_) (by norm_num)
  --> v : V3 n  ⊢ rmin a h ^ 2 ≤ (n2 fun d => a d + h d * o3 v d) + 9e-12
  all_goals simp only [rmin, Real.sq_sqrt (P _).le]
  --> ⊢ (n2 fun d => max (|a d| - h d / 2) 0) + 9e-12 ≤ (n2 fun d => a d + h d * o3 v d) + 9e-12
  · refine add_le_add (sum_le_sum fun d _ => ?_) le_rfl
    --> d : Fin 3;  x✝ : d ∈ univ
    --> ⊢ (fun d => max (|a d| - h d / 2) 0) d ^ 2 ≤ (fun d => a d + h d * o3 v d) d ^ 2
    rw [sq_le_sq, abs_of_nonneg (le_max_right _ _)]; refine max_le ?_ (abs_nonneg _)
    --> ⊢ |a d| - h d / 2 ≤ |(fun d => a d + h d * o3 v d) d|
    have := B v d; /-> this : |h d * o3 v d| ≤ h d / 2 -/ grind
  --> ⊢ 833e-4 * n2 h ≤ mea fun b => (n2 fun d => a d + h d * o3 b d) + 9e-12 - (n2 a + 9e-12)
  · simp only [sub_eq_add_neg _ (n2 a + _), mea_add, mea_c, o3_n]; /-> ⊢ 833e-4 * n2 h ≤ n2 a + n2 h * ((1 - 1 / ↑n ^ 2) / 12) + 9e-12 + -(n2 a + 9e-12) -/ nlinarith [n2_nn h]
  --> ⊢ (mea fun b => ((n2 fun d => a d + h d * o3 b d) + 9e-12 - (n2 a + 9e-12)) ^ 2) ≤ (0.35 * n2 fun d => a d * h d) + 1.3125 * n2 h ^ 2
  · refine (mea_mono (g := fun v => 4.2 * (0 + ∑ d, a d * h d * o3 v d) ^ 2 + 1.3125 * n2 h ^ 2) fun v => ?_).trans ?_
    --> ⊢ ((n2 fun d => a d + h d * o3 v d) + 9e-12 - (n2 a + 9e-12)) ^ 2 ≤ 4.2 * (0 + ∑ d, a d * h d * o3 v d) ^ 2 + 1.3125 * n2 h ^ 2
    · have q : n2 (fun d => h d * o3 v d) ≤ n2 h / 4 := by
        rw [n2, n2, sum_div]; /-> ⊢ ∑ a, (h a * o3 v a) ^ 2 ≤ ∑ i, h i ^ 2 / 4 -/ exact sum_le_sum fun d _ => by linarith [sq_le_sq' (abs_le.1 (B v d)).1 (abs_le.1 (B v d)).2]
      have e : (n2 fun d => a d + h d * o3 v d) + 9e-12 - (n2 a + 9e-12) = 2 * ∑ d, a d * h d * o3 v d + n2 fun d => h d * o3 v d := by simp only [n2, Fin.sum_univ_three]; /-> ⊢ (a 0 + h 0 * o3 v 0) ^ 2 + (a 1 + h 1 * o3 v 1) ^ 2 + (a 2 + h 2 * o3 v 2) ^ 2 + 9e-12 - (a 0 ^ 2 + a 1 ^ 2 + a 2 ^ 2 + 9e-12) = 2 * (a 0 * h 0 * o3 v 0 + a 1 * h 1 * o3 v 1 + a 2 * h 2 * o3 v 2) + ((h 0 * o3 v 0) ^ 2 + (h 1 * o3 v 1) ^ 2 + (h 2 * o3 v 2) ^ 2) -/ ring
      rw [e]; /-> ⊢ (2 * ∑ d, a d * h d * o3 v d + n2 fun d => h d * o3 v d) ^ 2 ≤ … -/ linarith [pow_le_pow_left₀ (n2_nn _) q 2, sq_nonneg (∑ d, a d * h d * o3 v d - 10 * n2 fun d => h d * o3 v d)]
    --> ⊢ (mea fun v => 4.2 * (0 + ∑ d, a d * h d * o3 v d) ^ 2 + 1.3125 * n2 h ^ 2) ≤ …
    · rw [mea_add, mea_c, mea_mul, o3_sq]; /-> ⊢ 4.2 * (0 ^ 2 + (n2 fun d => a d * h d) * ((1 - 1 / ↑n ^ 2) / 12)) + 1.3125 * n2 h ^ 2 ≤ … -/ nlinarith [n2_nn fun d => a d * h d]
lemma rep3 {n : ℕ} [NeZero n] (a b h k : Fin 3 → ℝ) (f : V3 n × V3 n → ℝ) :
    ve ((n2 fun d => a d - b d) + (n2 h + n2 k) / 12) * av f ^ 2 ≤ ∑ v, ve (n2 fun d => a d + h d * o3 v.1 d - (b d + k d * o3 v.2 d)) * f v ^ 2 := by
  refine bazley _ f _ (fun v => by unfold n2; positivity) (by unfold n2; positivity) ?_
  --> ⊢ (mea fun v => (1.00002 * n2 …) + 1e-10) ≤ 1.00002 * ((n2 fun d => a d - b d) + (n2 h + n2 k) / 12) + 1e-10
  have e (v w : V3 n) : (n2 fun d => a d + h d * o3 v d - (b d + k d * o3 w d)) = n2 fun d => a d - b d + h d * o3 v d + (-k d) * o3 w d := by congr 1; ext; /-> x✝ : Fin 3  ⊢ a x✝ + h x✝ * o3 v x✝ - (b x✝ + k x✝ * o3 w x✝) = a x✝ - b x✝ + h x✝ * o3 v x✝ + -k x✝ * o3 w x✝ -/ ring
  rw [mea_add, mea_c, mea_mul, mea_prod]; simp only [e, o3_n, mea_add, mea_c]
  --> ⊢ 1.00002 * ((n2 fun d => a d - b d) + n2 h * ((1 - 1 / ↑n ^ 2) / 12) + (n2 fun d => -k d) * ((1 - 1 / ↑n ^ 2) / 12)) + 1e-10 ≤ …
  have n0 : 0 ≤ 1 / (n : ℝ) ^ 2 := by positivity
  rw [show (n2 fun d => -k d) = n2 k by simp [n2]]; /-> ⊢ 1.00002 * (… + n2 k * ((1 - 1 / ↑n ^ 2) / 12)) + 1e-10 ≤ … -/ nlinarith [n2_nn h, n2_nn k]
section
variable {I V W : Type} [Fintype I] [Fintype V] [Fintype W] [DecidableEq I] [DecidableEq V] [Nonempty I] [Nonempty V]
def crs (f : I × V → ℝ) (k : I) := av fun v => f (k, v)
def ups (F : I → ℝ) (a : I × V) := uu V * F a.1
lemma ups_dot (F : I → ℝ) (f : I × V → ℝ) : ups F ⬝ᵥ f = F ⬝ᵥ crs f := by simp only [dotProduct, ups, crs, av, Fintype.sum_prod_type, mul_sum]; /-> ⊢ ∑ x, ∑ x_1, uu V * F x * f (x, x_1) = ∑ x, ∑ i, F x * (uu V * f (x, i)) -/ scr
lemma crs_ups (F : I → ℝ) : crs (ups (V := V) F) = F := by ext k; simp [crs, ups, av]; /-> k : I  ⊢ ↑(Fintype.card V) * (uu V * (uu V * F k)) = F k -/ linear_combination F k * uu_c (β := V)
lemma Lin.crs {l : (I → ℝ) → ℝ} (h : Lin l) : Lin fun f : I × V → ℝ => l (crs f) := by
  obtain ⟨u, h⟩ := h; /-> u : I → ℝ;  h : ∀ (f : I → ℝ), l f = ∑ a, u a * f a -/ exact ⟨ups u, fun f => (h _).trans (ups_dot u f).symm⟩
def GM (g : I → ℝ) : Matrix (I × V) (I × V) ℝ := .of fun a b => if a.1 = b.1 then g a.1 * uu V ^ 2 else 0
lemma GM_mul (g : I → ℝ) (f : I × V → ℝ) : GM g *ᵥ f = ups (g * crs f) := by
  ext a; simp [mulVec, dotProduct, GM, Fintype.sum_prod_type_right, ups, crs, av, mul_sum]; /-> a : I × V  ⊢ ∑ x, g a.1 * uu V ^ 2 * f (a.1, x) = ∑ i, uu V * (g a.1 * (uu V * f (a.1, i))) -/ scr
lemma manybody {sp} {Ψ : Tn 17 (I × V)} (H : Anti sp Ψ) (v : I × V → I × V → ℝ) (vs : ∀ a b, v a b = v b a) {L : W → ℕ} (om c : W → ℝ) (g : W → I → ℝ) (a p : ∀ w, Fin (L w) → ℝ) (φ χ : ∀ w, Fin (L w) → I → ℝ)
    (hw : ∀ w, 0 ≤ om w ∧ (∀ m, 0 < a w m) ∧ (∀ m, 0 < p w m) ∧ 2 * ∑ m, p w m ≤ 1)
    (hv : ∀ k l (f : V × V → ℝ), (∑ w, om w * (g w k * g w l)) * av f ^ 2 ≤ ∑ x, v (k, x.1) (l, x.2) * f x ^ 2) :
    GA Ψ (fun f => ∑ w, om w * WQ (g w * ·) (c w) (a w) (p w) (φ w) (χ w) (crs f)) - (∑ w, om w * c w ^ 2) * n2 Ψ ≤ 2 * ∑ i, ∑ j ∈ Iio i, ∑ s, v (s i) (s j) * Ψ s ^ 2 := by
  trans ∑ w, om w * pr Ψ (fun _ => GM (g w)) fun _ => GM (g w)
  --> ⊢ … ≤ ∑ w, om w * pr Ψ (fun x => GM (g w)) fun x => GM (g w)
  · rw [GA_sum, sum_mul, ← sum_sub_distrib]; refine sum_le_sum fun w _ => ?_
    --> w : W;  x✝ : w ∈ univ  ⊢ (GA Ψ fun f => …) - om w * c w ^ 2 * n2 Ψ ≤ …
    obtain ⟨h0, h1, h2, h3⟩ := hw w
    --> h0 : 0 ≤ om w;  h1 : ∀ (m : Fin (L w)), 0 < a w m;  h2 : ∀ (m : Fin (L w)), 0 < p w m
    --> h3 : 2 * ∑ m, p w m ≤ 1
    rw [GA_mul, mul_assoc, ← mul_sub]; refine mul_le_mul_of_nonneg_left (le_trans (le_of_eq ?_)
      (window H (GM (g w)) (by ext a b; simp [GM]; grind) (c w) _ _ (fun m => ups (φ w m)) (fun m => ups (χ w m)) h1 h2 h3)) h0
    --> ⊢ (GA Ψ fun f => …) - c w ^ 2 * n2 Ψ = GA Ψ (WQ (fun x => GM (g w) *ᵥ x) (c w) (a w) (p w) (fun m => ups (φ w m)) fun m => ups (χ w m)) - c w ^ 2 * n2 Ψ
    congr 2; ext f; /-> f : I × V → ℝ  ⊢ … = WQ (fun x => GM (g w) *ᵥ x) (c w) (a w) (p w) (fun m => ups (φ w m)) (fun m => ups (χ w m)) f -/ simp only [WQ, YY, GM_mul, dotProduct_comm f, ups_dot, crs_ups, dotProduct_comm (crs f)]
  --> ⊢ (∑ w, om w * pr Ψ (fun x => GM (g w)) fun x => GM (g w)) ≤ 2 * ∑ i, ∑ j < i, ∑ s, v (s i) (s j) * Ψ s ^ 2
  have S (P : Fin 17 → Fin 17 → ℝ) (h : ∀ i j, P i j = P j i) : 2 * ∑ i, ∑ j ∈ Iio i, P i j = ∑ i, ∑ j, if i = j then 0 else P i j := by
    simp only [← filter_gt_eq_Iio, sum_filter, two_mul]; nth_rw 1 [sum_comm]; simp only [← sum_add_distrib]; sc; sc; /-> x✝³ : Fin 17;  x✝² : x✝³ ∈ univ;  x✝¹ : Fin 17;  x✝ : x✝¹ ∈ univ  ⊢ ((if x✝³ < x✝¹ then P x✝¹ x✝³ else 0) + if x✝¹ < x✝³ then P x✝³ x✝¹ else 0) = if x✝³ = x✝¹ then 0 else P x✝³ x✝¹ -/ grind
  rw [S _ fun i j => by sc; rw [vs]]; simp only [pr, mul_sum]; rw [← sum3]
  --> ⊢ (∑ a, ∑ b, ∑ c, om c * if a = b then 0 else Ψ ⬝ᵥ op a (GM (g c)) (op b (GM (g c)) Ψ)) ≤ ∑ i, ∑ j, if i = j then 0 else ∑ s, v (s i) (s j) * Ψ s ^ 2
  refine sum_le_sum fun i _ => sum_le_sum fun j _ => ?_
  --> i : Fin 17;  x✝¹ : i ∈ univ;  j : Fin 17;  x✝ : j ∈ univ
  --> ⊢ (∑ c, om c * if i = j then 0 else Ψ ⬝ᵥ op i (GM (g c)) (op j (GM (g c)) Ψ)) ≤ …
  split_ifs with h; /-> h : i = j  ⊢ ∑ x, om x * 0 ≤ 0 -/ simp
  --> h : ¬i = j  ⊢ ∑ x, om x * Ψ ⬝ᵥ op i (GM (g x)) (op j (GM (g x)) Ψ) ≤ ∑ s, v (s i) (s j) * Ψ s ^ 2
  simp only [sum_sl2 h, mul_left_comm (om _), ← mul_sum]; rw [sum_sl j (fun s => _ * Ψ s ^ 2), sum_sl i (fun s => ∑ a, _ * Ψ _ ^ 2)]
  --> ⊢ (↑(Fintype.card (I × V)))⁻¹ * ((↑(Fintype.card (I × V)))⁻¹ * ∑ i_1, om i_1 * ∑ c, ∑ x, ∑ y, Ψ (update (update c i x) j y) * ∑ a, ∑ b, GM (g i_1) x a * GM (g i_1) y b * Ψ (update (update c i a) j b)) ≤ (↑(Fintype.card (I × V)))⁻¹ * ((↑(Fintype.card (I × V)))⁻¹ * ∑ c, ∑ a, ∑ a_1, v (update (update c i a) j a_1 i) (update (update c i a) j a_1 j) * Ψ (update (update c i a) j a_1) ^ 2)
  iterate 2 refine mul_le_mul_of_nonneg_left ?_ (by positivity)
  --> ⊢ ∑ i_1, om i_1 * ∑ c, ∑ x, ∑ y, Ψ (update (update c i x) j y) * ∑ a, ∑ b, GM (g i_1) x a * GM (g i_1) y b * Ψ (update (update c i a) j b) ≤ ∑ c, ∑ a, ∑ a_1, v (update (update c i a) j a_1 i) (update (update c i a) j a_1 j) * Ψ (update (update c i a) j a_1) ^ 2
  simp only [mul_sum _ _ (om _)]; rw [sum_comm]; refine sum_le_sum fun s _ => ?_
  --> s : Fin 17 → I × V;  x✝ : s ∈ univ
  --> ⊢ ∑ x, ∑ x_1, ∑ i_1, om x * (Ψ (update (update s i x_1) j i_1) * ∑ a, ∑ b, GM (g x) x_1 a * GM (g x) i_1 b * Ψ (update (update s i a) j b)) ≤ ∑ a, ∑ a_1, v (update (update s i a) j a_1 i) (update (update s i a) j a_1 j) * Ψ (update (update s i a) j a_1) ^ 2
  simp only [update_self, update_of_ne h]
  --> ⊢ … ≤ ∑ x, ∑ x_1, v x x_1 * Ψ (update (update s i x) j x_1) ^ 2
  have e (f : I × V → I × V → ℝ) : ∑ a, ∑ b, f a b = ∑ k, ∑ l, ∑ x : V × V, f (k, x.1) (l, x.2) := by simp only [Fintype.sum_prod_type]; sc; /-> x✝¹ : I;  x✝ : x✝¹ ∈ univ  ⊢ ∑ y, ∑ x, ∑ y_1, f (x✝¹, y) (x, y_1) = ∑ x, ∑ x_1, ∑ x_2, f (x✝¹, x_1) (x, x_2) -/ exact sum_comm
  rw [← sum3, e, e]; refine sum_le_sum fun k _ => sum_le_sum fun l _ => le_trans (le_of_eq ?_) (hv k l _)
  --> k : I;  x✝¹ : k ∈ univ;  l : I;  x✝ : l ∈ univ
  --> ⊢ ∑ x, ∑ c, om c * (Ψ (update (update s i (k, x.1)) j (l, x.2)) * ∑ a, ∑ b, GM (g c) (k, x.1) a * GM (g c) (l, x.2) b * Ψ (update (update s i a) j b)) = (∑ w, om w * (g w k * g w l)) * (av fun x => Ψ (update (update s i (k, x.1)) j (l, x.2))) ^ 2
  rw [sum_comm, sum_mul]; refine sum_congr rfl fun w _ => ?_
  --> w : W;  x✝ : w ∈ univ
  --> ⊢ ∑ x, om w * (… * ∑ a, ∑ b, GM (g w) (k, x.1) a * GM (g w) (l, x.2) b * Ψ (update (update s i a) j b)) = om w * (g w k * g w l) * …
  simp only [e]; simp [GM, av, uu_prod, ← mul_sum, ← sum_mul]; /-> ⊢ om w * ((∑ i_1, Ψ (update (update s i (k, i_1.1)) j (l, i_1.2))) * (g w k * uu V ^ 2 * (g w l * uu V ^ 2) * ∑ i_1, Ψ (update (update s i (k, i_1.1)) j (l, i_1.2)))) = om w * (g w k * g w l) * (uu V * uu V * ∑ i_1, Ψ (update (update s i (k, i_1.1)) j (l, i_1.2))) ^ 2 -/ ring
end
abbrev I3 (X Z : ℕ) := (Fin X × Fin X) × Fin Z
def c3 (f g : ℕ → ℝ) {X Z : ℕ} (k : I3 X Z) : Fin 3 → ℝ := ![f k.1.1, f k.1.2, g k.2]
def T3 {X Z : ℕ} (P : (Fin X → ℝ) → ℝ) (Q : (Fin Z → ℝ) → ℝ) (F : I3 X Z → ℝ) :=
  ∑ y, ∑ z, P (fun x => F ((x, y), z)) + ∑ x, ∑ z, P (fun y => F ((x, y), z)) + ∑ x, ∑ y, Q fun z => F ((x, y), z)
section
variable {X Z : ℕ} [NeZero X] [NeZero Z] {e l e' l' : ℕ → ℝ} (A : Ax 9.4 X e l) (B : Ax 9.1 Z e' l')
def cells (n : ℕ) [NeZero n] : Cells (I3 X Z × V3 n) where
  a k := ![fa e k.1.1.1 k.2.1.1, fa e k.1.1.2 k.2.1.2, fa e' k.1.2 k.2.2]
  h k := ![wd e k.1.1.1 / n, wd e k.1.1.2 / n, wd e' k.1.2 / n]
  p k d := by fin_cases d; /-> ⊢ 0 < ![wd e ↑k.1.1.1 / ↑n, wd e ↑k.1.1.2 / ↑n, wd e' ↑k.1.2 / ↑n] ((fun i => i) ⟨0, ⋯⟩) -/ exacts [div_pos (A.h _ k.1.1.1.2).1 np, div_pos (A.h _ k.1.1.2.2).1 np, div_pos (B.h _ k.1.2.2).1 np]
  B := ![.Ioc (e 0) (e X), .Ioc (e 0) (e X), .Ioc (e' 0) (e' Z)]
  b d t h := by
    --> ⊢ t ∈ ![Set.Ioc (e 0) (e X), Set.Ioc (e 0) (e X), Set.Ioc (e' 0) (e' Z)] d
    rw [abs_lt] at h; /-> h : -LB d < t ∧ t < LB d -/ fin_cases d <;> simp [LB] at h ⊢ <;> constructor <;> linarith [A.a, A.b, B.a, B.b, h.1, h.2]
  s s := by simp only [Fin.prod_univ_three, Matrix.cons_val, Fintype.sum_prod_type, ← mul_sum, ← sum_mul, A.part, B.part]
include A B
lemma wd_b (k : I3 X Z) (d) : 0 ≤ c3 (wd e) (wd e') k d := by fin_cases d; /-> ⊢ 0 ≤ c3 (wd e) (wd e') k ((fun i => i) ⟨0, ⋯⟩) -/ exacts [(A.h _ k.1.1.2).1.le, (A.h _ k.1.2.2).1.le, (B.h _ k.2.2).1.le]
lemma cells_h (n : ℕ) [NeZero n] (k d) : (cells A B n).h k d ≤ 0.4 / n := by
  fin_cases d <;> refine div_le_div_of_nonneg_right ?_ np.le; /-> ⊢ wd e ↑k.1.1.1 ≤ 0.4 -/ exacts [(A.h _ k.1.1.1.2).2.1, (A.h _ k.1.1.2.2).2.1, (B.h _ k.1.2.2).2.1]
lemma cells_x (n : ℕ) [NeZero n] (k d) : (cells A B n).x k d = c3 (cn e) (cn e') k.1 d + c3 (wd e) (wd e') k.1 d * o3 k.2 d := by
  fin_cases d <;> simp [Cells.x, cells, c3, o3, fa, off, cn, wd] <;> ring
lemma fine (h : X * X * Z ≤ 1000000000) : Fine := fun j => ⟨_, _, inferInstance, cells A B (200000000 * (j + 1)), by
  --> ⊢ ↑(Fintype.card (I3 X Z × V3 (200000000 * (j + 1)))) ≤ 1e35 * (↑j + 1) ^ 3
  have : (X * X * Z : ℝ) ≤ 1000000000 := by exact_mod_cast h
  have p : 0 ≤ ((j : ℝ) + 1) ^ 3 := by positivity
  simp only [Fintype.card_prod, Fintype.card_fin]; push_cast; /-> ⊢ ↑X * ↑X * ↑Z * (200000000 * (↑j + 1) * (200000000 * (↑j + 1)) * (200000000 * (↑j + 1))) ≤ 1e35 * (↑j + 1) ^ 3 -/ linarith [mul_le_mul_of_nonneg_right this p],
  fun k d => (cells_h A B _ k d).trans (by push_cast; field_simp; /-> ⊢ 0.4 ≤ 200000000 * 2e-9 -/ norm_num)⟩
lemma kin3 (n : ℕ) [NeZero n] {u ψ} (H : St u ψ) : GA ((cells A B n).T ψ) (fun f => T3 (Tq X e l) (Tq Z e' l') (crs f) + ∑ k : I3 X Z, min (min (l k.1.1) (l k.1.2)) (l' k.2) * vr fun v => f (k, v)) ≤ 0.49993 * Kin ψ := by
  rw [Kin, Fintype.sum_prod_type (α₁ := Fin 17), mul_sum]; refine sum_le_sum fun i _ => ?_
  --> i : Fin 17;  x✝ : i ∈ univ
  --> ⊢ ((rh i ((cells A B n).T ψ)) …) ≤ 0.49993 * ∑ y, ∫ (x : Ix → ℝ), pd ψ (i, y) x ^ 2
  have c : (0 : ℝ) ≤ 1 / 0.49993 := by norm_num
  have k0 := (cells A B n).kin H (κ := Fin X × Fin n) (β := (Fin X × Fin Z) × Fin n × Fin n)
    ⟨fun ((x, a), (y, z), b, c) => (((x, y), z), (a, b), c), fun (((x, y), z), (a, b), c) => ((x, a), (y, z), b, c), fun _ => rfl, fun _ => rfl⟩ i 0 (fun k => fa e k.1 k.2) (fun k => wd e k.1 / n) (fun _ _ => ⟨rfl, rfl⟩)
    (fun _ _ _ j h => by fin_cases j <;> first | exact (h rfl).elim | exact ⟨rfl, rfl⟩) _ (A.sosf.mul c) fun g g' D z => by
      --> g g' : ℝ → ℝ;  D : D1 g g';  z : ∀ (t : ℝ), LB 0 ≤ |t| → g t = 0
      --> ⊢ (1 / 0.49993 * Qf e l fun k => √(wd e ↑k.1 / ↑n) * ∫ (t : ℝ), g t ∂nu (fa e (↑k.1) k.2) (wd e ↑k.1 / ↑n)) ≤ ∑ k, wd e ↑k.1 / ↑n * ∫ (t : ℝ), g' t ^ 2 ∂nu (fa e (↑k.1) k.2) (wd e ↑k.1 / ↑n)
      have := A.one (n := n) D fun t h => z t (by simp [LB]; linarith); /-> this : (Qf e l fun k => √(wd e ↑k.1 / ↑n) * ∫ (t : ℝ), g t ∂nu (fa e (↑k.1) k.2) (wd e ↑k.1 / ↑n)) ≤ 0.49993 * ∑ k, wd e ↑k.1 / ↑n * ∫ (t : ℝ), g' t ^ 2 ∂nu (fa e (↑k.1) k.2) (wd e ↑k.1 / ↑n) -/ linarith
  --> k0 : ((rh i ((cells A B n).T ψ)) fun f => ∑ b, 1 / 0.49993 * Qf e l fun k => f ({ toFun := fun x => match x with | ((x, a), (y, z), b, c) => (((x, y), z), (a, b), c), invFun := fun x => match x with | (((x, y), z), (a, b), c) => ((x, a), (y, z), b, c), left_inv := ⋯, right_inv := ⋯ } (k, b))) ≤ ∫ (x : Ix → ℝ), pd ψ (i, 0) x ^ 2
  have k1 := (cells A B n).kin H (κ := Fin X × Fin n) (β := (Fin X × Fin Z) × Fin n × Fin n)
    ⟨fun ((y, b), (x, z), a, c) => (((x, y), z), (a, b), c), fun (((x, y), z), (a, b), c) => ((y, b), (x, z), a, c), fun _ => rfl, fun _ => rfl⟩ i 1 (fun k => fa e k.1 k.2) (fun k => wd e k.1 / n) (fun _ _ => ⟨rfl, rfl⟩)
    (fun _ _ _ j h => by fin_cases j <;> first | exact (h rfl).elim | exact ⟨rfl, rfl⟩) _ (A.sosf.mul c) fun g g' D z => by
      --> g g' : ℝ → ℝ;  D : D1 g g';  z : ∀ (t : ℝ), LB 1 ≤ |t| → g t = 0
      --> ⊢ (1 / 0.49993 * Qf e l fun k => √(wd e ↑k.1 / ↑n) * ∫ (t : ℝ), g t ∂nu (fa e (↑k.1) k.2) (wd e ↑k.1 / ↑n)) ≤ ∑ k, wd e ↑k.1 / ↑n * ∫ (t : ℝ), g' t ^ 2 ∂nu (fa e (↑k.1) k.2) (wd e ↑k.1 / ↑n)
      have := A.one (n := n) D z; linarith
  --> k1 : ((rh i ((cells A B n).T ψ)) fun f => ∑ b, 1 / 0.49993 * Qf e l fun k => f ({ toFun := fun x => match x with | ((y, b), (x, z), a, c) => (((x, y), z), (a, b), c), invFun := fun x => match x with | (((x, y), z), (a, b), c) => ((y, b), (x, z), a, c), left_inv := ⋯, right_inv := ⋯ } (k, b))) ≤ ∫ (x : Ix → ℝ), pd ψ (i, 1) x ^ 2
  have k2 := (cells A B n).kin H (κ := Fin Z × Fin n) (β := (Fin X × Fin X) × Fin n × Fin n)
    ⟨fun ((z, c), (x, y), a, b) => (((x, y), z), (a, b), c), fun (((x, y), z), (a, b), c) => ((z, c), (x, y), a, b), fun _ => rfl, fun _ => rfl⟩ i 2 (fun k => fa e' k.1 k.2) (fun k => wd e' k.1 / n) (fun _ _ => ⟨rfl, rfl⟩)
    (fun _ _ _ j h => by fin_cases j <;> first | exact (h rfl).elim | exact ⟨rfl, rfl⟩) _ (B.sosf.mul c) fun g g' D z => by
      --> g g' : ℝ → ℝ;  D : D1 g g';  z : ∀ (t : ℝ), LB 2 ≤ |t| → g t = 0
      --> ⊢ (1 / 0.49993 * Qf e' l' fun k => √(wd e' ↑k.1 / ↑n) * ∫ (t : ℝ), g t ∂nu (fa e' (↑k.1) k.2) (wd e' ↑k.1 / ↑n)) ≤ ∑ k, wd e' ↑k.1 / ↑n * ∫ (t : ℝ), g' t ^ 2 ∂nu (fa e' (↑k.1) k.2) (wd e' ↑k.1 / ↑n)
      have := B.one (n := n) D z; /-> this : (Qf e' l' fun k => √(wd e' ↑k.1 / ↑n) * ∫ (t : ℝ), g t ∂nu (fa e' (↑k.1) k.2) (wd e' ↑k.1 / ↑n)) ≤ 0.49993 * ∑ k, wd e' ↑k.1 / ↑n * ∫ (t : ℝ), g' t ^ 2 ∂nu (fa e' (↑k.1) k.2) (wd e' ↑k.1 / ↑n) -/ linarith
  --> k2 : ((rh i ((cells A B n).T ψ)) fun f => ∑ b, 1 / 0.49993 * Qf e' l' fun k => f ({ toFun := fun x => match x with | ((z, c), (x, y), a, b) => (((x, y), z), (a, b), c), invFun := fun x => match x with | (((x, y), z), (a, b), c) => ((z, c), (x, y), a, b), left_inv := ⋯, right_inv := ⋯ } (k, b))) ≤ ∫ (x : Ix → ℝ), pd ψ (i, 2) x ^ 2
  rw [Fin.sum_univ_three]; refine le_trans ?_ (mul_le_mul_of_nonneg_left (add_le_add (add_le_add k0 k1) k2) (by norm_num))
  rw [← rh_add, ← rh_add, ← rh_mul]; refine rh_mono _ _ fun f => ?_; clear k0 k1 k2
  --> f : I3 X Z × V3 n → ℝ  ⊢ (long)
  have J {L K e l} (C : Ax L K e l) {β : Type} [Fintype β] (f : β × Fin n × Fin n → Fin K × Fin n → ℝ) :
      ∑ b, Tq K e l (fun k => av fun w : Fin n × Fin n => av fun v => f (b, w) (k, v)) + ∑ b, ∑ k : Fin K, l k * ∑ w, vr (fun v => f (b, w) (k, v)) ≤ ∑ b, Qf e l (f b) := by
    rw [Fintype.sum_prod_type, ← sum_add_distrib]; refine sum_le_sum fun b _ => ?_
    --> b : β;  x✝ : b ∈ univ  ⊢ ((Tq K e l …) + …) ≤ ∑ y, Qf e l (f (b, y))
    simp only [Qf, sum_add_distrib, mul_sum]; /-> ⊢ (… + ∑ x, ∑ i, l ↑x * vr fun v => f (b, i) (x, v)) ≤ (∑ x, Tq K e l fun k => av fun v => f (b, x) (k, v)) + ∑ x, ∑ k, l ↑k * vr fun v => f (b, x) (k, v) -/ exact add_le_add (C.sos.av _) sum_comm.le
  simp only [← mul_sum, ← mul_add, Equiv.coe_fn_mk]; rw [← mul_assoc, show (0.49993 : ℝ) * (1 / 0.49993) = 1 by norm_num, one_mul]
  --> ⊢ (T3 (Tq X e l) (Tq Z e' l') (crs f) + …) ≤ ((∑ i, Qf e l fun k => f (((k.1, i.1.1), i.1.2), (k.2, i.2.1), i.2.2)) + ∑ i, Qf e l fun k => f (((i.1.1, k.1), i.1.2), (i.2.1, k.2), i.2.2)) + ∑ i, Qf e' l' fun k => f (((i.1.1, i.1.2), k.1), (i.2.1, i.2.2), k.2)
  refine le_trans ?_ (add_le_add (add_le_add (J A _) (J A _)) (J B _))
  rw [show ∀ a b c d e f : ℝ, a + b + (c + d) + (e + f) = a + c + e + (b + d + f) by intros; /-> a✝ b✝ c✝ d✝ e✝ f✝ : ℝ  ⊢ a✝ + b✝ + (c✝ + d✝) + (e✝ + f✝) = a✝ + c✝ + e✝ + (b✝ + d✝ + f✝) -/ ring]
  refine add_le_add (le_of_eq ?_) ?_
  --> ⊢ T3 (Tq X e l) (Tq Z e' l') (crs f) = ((∑ b, Tq X e l fun k => av fun w => av fun v => f ((((k, v).1, (b, w).1.1), (b, w).1.2), ((k, v).2, (b, w).2.1), (b, w).2.2)) + ∑ b, Tq X e l fun k => av fun w => av fun v => f ((((b, w).1.1, (k, v).1), (b, w).1.2), ((b, w).2.1, (k, v).2), (b, w).2.2)) + ∑ b, Tq Z e' l' fun k => av fun w => av fun v => f ((((b, w).1.1, (b, w).1.2), (k, v).1), ((b, w).2.1, (b, w).2.2), (k, v).2)
  · simp only [T3, Fintype.sum_prod_type, crs, av_prod]; refine congrArg₂ _ (congrArg₂ _ ?_ ?_) rfl <;> sc <;> sc <;> congr 1 <;> ext
    --> x✝⁴ : Fin X;  x✝³ : x✝⁴ ∈ univ;  x✝² : Fin Z;  x✝¹ : x✝² ∈ univ;  x✝ : Fin X
    --> ⊢ (av fun b => av fun c => av fun c_1 => f (((x✝, x✝⁴), x✝²), (b, c), c_1)) = av fun b => av fun c => av fun v => f (((x✝, x✝⁴), x✝²), (v, b), c)
    · rw [av_comm]; congr 1; ext; /-> x✝⁴ : x✝⁵ ∈ univ;  x✝² : x✝³ ∈ univ;  x✝ : Fin n  ⊢ (av fun b => av fun c => f (((x✝¹, x✝⁵), x✝³), (b, x✝), c)) = av fun c => av fun v => f (((x✝¹, x✝⁵), x✝³), (v, x✝), c) -/ exact av_comm _
    --> x✝⁴ : Fin X;  x✝³ : x✝⁴ ∈ univ;  x✝² : Fin Z;  x✝¹ : x✝² ∈ univ;  x✝ : Fin X
    --> ⊢ (av fun b => av fun c => av fun c_1 => f (((x✝⁴, x✝), x✝²), (b, c), c_1)) = av fun b => av fun c => av fun v => f (((x✝⁴, x✝), x✝²), (b, v), c)
    · congr 1; ext; /-> x✝⁴ : x✝⁵ ∈ univ;  x✝² : x✝³ ∈ univ;  x✝ : Fin n  ⊢ (av fun c => av fun c_1 => f (((x✝⁵, x✝¹), x✝³), (x✝, c), c_1)) = av fun c => av fun v => f (((x✝⁵, x✝¹), x✝³), (x✝, v), c) -/ exact av_comm _
  --> ⊢ (∑ k, …) ≤ ((∑ b, ∑ k, l ↑k * ∑ w, vr fun v => f ((((k, v).1, (b, w).1.1), (b, w).1.2), ((k, v).2, (b, w).2.1), (b, w).2.2)) + ∑ b, ∑ k, l ↑k * ∑ w, vr fun v => f ((((b, w).1.1, (k, v).1), (b, w).1.2), ((b, w).2.1, (k, v).2), (b, w).2.2)) + ∑ b, ∑ k, l' ↑k * ∑ w, vr fun v => f ((((b, w).1.1, (b, w).1.2), (k, v).1), ((b, w).2.1, (b, w).2.2), (k, v).2)
  simp only [Fintype.sum_prod_type (α₁ := Fin X), Fintype.sum_prod_type (α₁ := Fin X × Fin X)]
  --> ⊢ (∑ x, ∑ x_1, ∑ x_2, min (min (l ↑x) (l ↑x_1)) (l' ↑x_2) * vr fun v => f (((x, x_1), x_2), v)) ≤ ((∑ x, ∑ x_1, ∑ x_2, l ↑x_2 * ∑ x_3, vr fun v => f (((x_2, x), x_1), (v, x_3.1), x_3.2)) + ∑ x, ∑ x_1, ∑ x_2, l ↑x_2 * ∑ x_3, vr fun v => f (((x, x_2), x_1), (x_3.1, v), x_3.2)) + ∑ x, ∑ x_1, ∑ x_2, l' ↑x_2 * ∑ x_3, vr fun v => f (((x, x_1), x_2), (x_3.1, x_3.2), v)
  conv_rhs => enter [1, 1]; rw [sum3]
  --> ⊢ … ≤ ((∑ c, ∑ a, ∑ b, l ↑c * ∑ x, vr fun v => f (((c, a), b), (v, x.1), x.2)) + …) + …
  conv_rhs => enter [1, 2, 2, x]; rw [sum_comm]
  --> ⊢ … ≤ (… + ∑ x, ∑ y, ∑ x_1, l ↑y * ∑ x_2, vr fun v => f (((x, y), x_1), (x_2.1, v), x_2.2)) + …
  simp only [← sum_add_distrib]; refine sum_le_sum fun x _ => sum_le_sum fun y _ => sum_le_sum fun z _ => ?_
  --> x : Fin X;  x✝² : x ∈ univ;  y : Fin X;  x✝¹ : y ∈ univ;  z : Fin Z;  x✝ : z ∈ univ
  --> ⊢ (min (min (l ↑x) (l ↑y)) (l' ↑z) * vr fun v => f (((x, y), z), v)) ≤ ((l ↑x * ∑ x_1, vr fun v => f (((x, y), z), (v, x_1.1), x_1.2)) + l ↑y * ∑ x_1, vr fun v => f (((x, y), z), (x_1.1, v), x_1.2)) + l' ↑z * ∑ x_1, vr fun v => f (((x, y), z), (x_1.1, x_1.2), v)
  have v := (vr_prod fun v => f (((x, y), z), v)).trans (add_le_add (sum_le_sum fun c _ => vr_prod _) le_rfl)
  --> v : (vr fun v => f (((x, y), z), v)) ≤ ∑ i, ((∑ c, vr fun b => f (((x, y), z), (b, c), i)) + ∑ b, vr fun c => f (((x, y), z), (b, c), i)) + ∑ b, vr fun c => f (((x, y), z), b, c)
  refine (mul_le_mul_of_nonneg_left v (le_min (le_min (A.h _ x.2).2.2.1 (A.h _ y.2).2.2.1) (B.h _ z.2).2.2.1)).trans ?_
  --> ⊢ min (min (l ↑x) (l ↑y)) (l' ↑z) * (∑ i, ((∑ c, vr fun b => f (((x, y), z), (b, c), i)) + ∑ b, vr fun c => f (((x, y), z), (b, c), i)) + ∑ b, vr fun c => f (((x, y), z), b, c)) ≤ …
  simp only [sum_add_distrib, mul_add, Fintype.sum_prod_type_right]
  refine add_le_add (add_le_add ?_ ?_) ?_ <;> exact mul_le_mul_of_nonneg_right (by simp) (sum_nonneg fun _ _ => sum_nonneg fun _ _ => sos_vr.nn _)
lemma lower_mid (n : ℕ) (hn : n = 200000000) (hK : X * X * Z ≤ 1000000000) {W γ δ : Type} [Fintype W] [Fintype γ] [Fintype δ] {L : W → ℕ} (om c : W → ℝ) (g : W → I3 X Z → ℝ) (a p : ∀ w, Fin (L w) → ℝ) (φ χ : ∀ w, Fin (L w) → I3 X Z → ℝ)
    (hw : ∀ w, 0 ≤ om w ∧ (∀ m, 0 < a w m) ∧ (∀ m, 0 < p w m) ∧ 2 * ∑ m, p w m ≤ 1)
    (hv : ∀ k j, ∑ w, om w * (g w k * g w j) ≤ ve ((n2 fun d => c3 (cn e) (cn e') k d - c3 (cn e) (cn e') j d) + (n2 (c3 (wd e) (wd e') k) + n2 (c3 (wd e) (wd e') j)) / 12))
    (U : I3 X Z → ℝ) (μ e1 e2 : ℝ) (hU : ∀ k, ∃ t : Fin 3 → ℝ, (∀ A, 0 < t A) ∧ U k = ∑ A, ZZ A * 1.00001 * VN3 (fun d => c3 (cn e) (cn e') k d - RR A d) (c3 (wd e) (wd e') k) (t A) ∧
      5.5 + ∑ A, ZZ A * 1.00001 * (1 / rmin (fun d => c3 (cn e) (cn e') k d - RR A d) (c3 (wd e) (wd e') k) + t A) ≤ min (min (l k.1.1) (l k.1.2)) (l' k.2))
    (e3 : δ → ℝ) (l2 : γ → (I3 X Z → ℝ) → ℝ) (l3 : δ → (I3 X Z → ℝ) → ℝ) (h2 : ∀ b, Lin (l2 b)) (h3 : ∀ b, Lin (l3 b))
    (k2 : ∀ f, n2 (l2 · f) ≤ n2 f) (k3 : ∀ f, n2 (l3 · f) ≤ n2 (l2 · f))
    (h : ∀ f, e1 * n2 f + (e2 - e1) * n2 (l2 · f) + ∑ n, (e3 n - e2) * l3 n f ^ 2 ≤ T3 (Tq X e l) (Tq Z e' l') f - ∑ k, U k * f k ^ 2 + 1 / 2 * ∑ w, om w * WQ (g w * ·) (c w) (a w) (p w) (φ w) (χ w) f) :
    Up (Real.exp (2 * (X * X * Z * (8e24 * Ph μ 5.5 + Ph μ e1) + Fintype.card γ * Ph μ e2 + ∑ n, Ph μ (e3 n)) - (-(∑ w, om w * c w ^ 2) / 2 + ENN + 17 * μ) / 0.074) + 36) := by
  have : NeZero n := ⟨by omega⟩
  have nr : (n : ℝ) = 200000000 := by simp [hn]
  have G := good3 (α := I3 X Z × V3 n) (fun f => 5.5 * (n2 f - n2 (crs f)) + (T3 (Tq X e l) (Tq Z e' l') (crs f) - ∑ k, U k * crs f k ^ 2) + 1 / 2 * ∑ w, om w * WQ (g w * ·) (c w) (a w) (p w) (φ w) (χ w) (crs f))
    μ 5.5 e1 e2 e3 (fun k f => crs f k) (fun k f => l2 k (crs f)) (fun k f => l3 k (crs f)) (fun k => (Lin.ev k).crs) (fun k => (h2 k).crs) (fun k => (h3 k).crs)
    (fun f => by rw [n2, n2, Fintype.sum_prod_type (α₁ := I3 X Z)]; exact sum_le_sum fun k _ => av_le _) (fun _ => k2 _) (fun _ => k3 _) (fun f => by linarith [h (crs f)])
  --> G : Good (fun f => 5.5 * (n2 f - n2 (crs f)) + (T3 (Tq X e l) (Tq Z e' l') (crs f) - ∑ k, U k * crs f k ^ 2) + 1 / 2 * ∑ w, om w * WQ (fun x => g w * x) (c w) (a w) (p w) (φ w) (χ w) (crs f)) μ (↑(Fintype.card (I3 X Z × V3 n)) * Ph μ 5.5 + ↑(Fintype.card (I3 X Z)) * Ph μ e1 + ↑(Fintype.card γ) * Ph μ e2 + ∑ n, Ph μ (e3 n))
  have cc : Fintype.card (I3 X Z × V3 n) * Ph μ 5.5 + Fintype.card (I3 X Z) * Ph μ e1 = X * X * Z * (8e24 * Ph μ 5.5 + Ph μ e1) := by
    simp only [Fintype.card_prod, Fintype.card_fin, Nat.cast_mul, nr]; /-> ⊢ ↑X * ↑X * ↑Z * (200000000 * 200000000 * 200000000) * Ph μ 5.5 + ↑X * ↑X * ↑Z * Ph μ e1 = … -/ ring
  rw [cc] at G
  --> G : Good … μ (↑X * ↑X * ↑Z * (8e24 * Ph μ 5.5 + Ph μ e1) + ↑(Fintype.card γ) * Ph μ e2 + ∑ n, Ph μ (e3 n))
  refine lower_abs (fine A B hK) (cells A B n) (fun k d => (cells_h A B n k d).trans (by rw [nr]; norm_num)) G _ fun u ψ H => ?_
  --> u : ℕ;  ψ : XX → ℝ;  H : St u ψ
  --> ⊢ (GA ((cells A B n).T ψ) fun f => 5.5 * (n2 f - n2 (crs f)) + (T3 (Tq X e l) (Tq Z e' l') (crs f) - ∑ k, U k * crs f k ^ 2) + 1 / 2 * ∑ w, om w * WQ (fun x => g w * x) (c w) (a w) (p w) (φ w) (χ w) (crs f)) + (-∑ w, om w * c w ^ 2) / 2 * n2 ((cells A B n).T ψ) ≤ 0.49993 * Kin ψ + ∑ c, (VV ve vn fun p => (cells A B n).x (c p.1) p.2) * (cells A B n).T ψ c ^ 2
  have K := kin3 A B n H
  --> K : (GA ((cells A B n).T ψ) fun f => T3 (Tq X e l) (Tq Z e' l') (crs f) + ∑ k, min (min (l ↑k.1.1) (l ↑k.1.2)) (l' ↑k.2) * vr fun v => f (k, v)) ≤ 0.49993 * Kin ψ
  have sx := cells_x A B n
  --> sx : ∀ (k : I3 X Z × V3 n) (d : Fin 3), (cells A B n).x k d = c3 (cn e) (cn e') k.1 d + c3 (wd e) (wd e') k.1 d * o3 k.2 d
  generalize cells A B n = S at *
  --> S : Cells (I3 X Z × V3 n);  K : (GA (S.T ψ) …) ≤ 0.49993 * Kin ψ
  --> sx : ∀ (k : I3 X Z × V3 n) (d : Fin 3), S.x k d = c3 (cn e) (cn e') k.1 d + c3 (wd e) (wd e') k.1 d * o3 k.2 d
  --> ⊢ (GA (S.T ψ) …) + (-∑ w, om w * c w ^ 2) / 2 * n2 (S.T ψ) ≤ 0.49993 * Kin ψ + ∑ c, (VV ve vn fun p => S.x (c p.1) p.2) * S.T ψ c ^ 2
  have M := manybody (S.anti H) (fun a b => ve (n2 fun d => S.x a d - S.x b d)) (fun a b => by congr 1; unfold n2; scr) om c g a p φ χ hw fun k j f => by
    --> k j : I3 X Z;  f : V3 n × V3 n → ℝ
    --> ⊢ (∑ w, om w * (g w k * g w j)) * av f ^ 2 ≤ ∑ x, ve (n2 fun d => S.x (k, x.1) d - S.x (j, x.2) d) * f x ^ 2
    simp only [sx]; /-> ⊢ … ≤ ∑ x, ve (n2 fun d => c3 (cn e) (cn e') k d + c3 (wd e) (wd e') k d * o3 x.1 d - (c3 (cn e) (cn e') j d + c3 (wd e) (wd e') j d * o3 x.2 d)) * f x ^ 2 -/ exact (mul_le_mul_of_nonneg_right (hv k j) (sq_nonneg _)).trans (rep3 _ _ _ _ f)
  --> M : (GA (S.T ψ) fun f => ∑ w, om w * WQ (fun x => g w * x) (c w) (a w) (p w) (φ w) (χ w) (crs f)) - (∑ w, om w * c w ^ 2) * n2 (S.T ψ) ≤ 2 * ∑ i, ∑ j < i, ∑ s, ve (n2 fun d => S.x (s i) d - S.x (s j) d) * S.T ψ s ^ 2
  generalize S.T ψ = Ψ at *
  --> Ψ : Tn 17 (I3 X Z × V3 n);  K : (GA Ψ …) ≤ 0.49993 * Kin ψ
  --> M : (GA Ψ …) - (∑ w, om w * c w ^ 2) * n2 Ψ ≤ 2 * ∑ i, ∑ j < i, ∑ s, … * Ψ s ^ 2
  --> ⊢ (GA Ψ …) + (-∑ w, om w * c w ^ 2) / 2 * n2 Ψ ≤ 0.49993 * Kin ψ + ∑ c, (VV ve vn fun p => S.x (c p.1) p.2) * Ψ c ^ 2
  have E : ∑ c, VV ve vn (fun p => S.x (c p.1) p.2) * Ψ c ^ 2 = ∑ i, ∑ j ∈ Iio i, ∑ s, ve (n2 fun d => S.x (s i) d - S.x (s j) d) * Ψ s ^ 2 - GA Ψ fun f => ∑ a, (∑ A, ZZ A * vn (n2 fun d => S.x a d - RR A d)) * f a ^ 2 := by
    simp only [GA, rh_diag]; simp only [VV, sum_mul, sub_mul]; rw [sum_comm, ← sum_sub_distrib]; sc; rw [sum_sub_distrib, sum_comm]; /-> x✝¹ : Fin 17;  x✝ : x✝¹ ∈ univ  ⊢ ∑ y < x✝¹, ∑ x, ve (n2 (ye x✝¹ y fun p => S.x (x p.1) p.2)) * Ψ x ^ 2 - ∑ x, ∑ i, ZZ i * vn (n2 (yn x✝¹ i fun p => S.x (x p.1) p.2)) * Ψ x ^ 2 = ∑ j < x✝¹, ∑ s, ve (n2 fun d => S.x (s x✝¹) d - S.x (s j) d) * Ψ s ^ 2 - ∑ x, ∑ i, ZZ i * vn (n2 fun d => S.x (x x✝¹) d - RR i d) * Ψ x ^ 2 -/ rfl
  replace K := (GA_mono Ψ (p := fun f => 5.5 * (n2 f - n2 (crs f)) + (T3 (Tq X e l) (Tq Z e' l') (crs f) - ∑ k, U k * crs f k ^ 2) + ∑ a, (∑ A, ZZ A * vn (n2 fun d => S.x a d - RR A d)) * f a ^ 2) ?_).trans K
  --> K : (GA Ψ fun f => 5.5 * (n2 f - n2 (crs f)) + (T3 (Tq X e l) (Tq Z e' l') (crs f) - ∑ k, U k * crs f k ^ 2) + ∑ a, (∑ A, ZZ A * vn (n2 fun d => S.x a d - RR A d)) * f a ^ 2) ≤ 0.49993 * Kin ψ
  · rw [GA_add] at K ⊢; rw [GA_mul, E]; /-> K : ((GA Ψ fun f => …) + GA Ψ fun f => …) ≤ 0.49993 * Kin ψ  ⊢ ((GA Ψ fun f => …) + 1 / 2 * GA Ψ fun f => …) + (-∑ w, om w * c w ^ 2) / 2 * n2 Ψ ≤ 0.49993 * Kin ψ + (∑ i, ∑ j < i, ∑ s, ve (n2 fun d => S.x (s i) d - S.x (s j) d) * Ψ s ^ 2 - GA Ψ fun f => ∑ a, (∑ A, ZZ A * vn (n2 fun d => S.x a d - RR A d)) * f a ^ 2) -/ linarith
  --> ⊢ ∀ (f : I3 X Z × V3 n → ℝ), … + ∑ a, (∑ A, ZZ A * vn (n2 fun d => S.x a d - RR A d)) * f a ^ 2 ≤ T3 (Tq X e l) (Tq Z e' l') (crs f) + ∑ k, min (min (l ↑k.1.1) (l ↑k.1.2)) (l' ↑k.2) * vr fun v => f (k, v)
  intro f
  --> f : I3 X Z × V3 n → ℝ
  have N (k) : ∑ v, (∑ A, ZZ A * vn (n2 fun d => S.x (k, v) d - RR A d)) * f (k, v) ^ 2 + 5.5 * (∑ v, f (k, v) ^ 2 - crs f k ^ 2) ≤ U k * crs f k ^ 2 + min (min (l k.1.1) (l k.1.2)) (l' k.2) * vr fun v => f (k, v) := by
    obtain ⟨t, t0, t1, t2⟩ := hU k
    --> t : Fin 3 → ℝ;  t0 : ∀ (A : Fin 3), 0 < t A
    --> t1 : U k = ∑ A, ZZ A * 1.00001 * VN3 (fun d => c3 (cn e) (cn e') k d - RR A d) (c3 (wd e) (wd e') k) (t A)
    --> t2 : 5.5 + ∑ A, ZZ A * 1.00001 * (1 / rmin (fun d => c3 (cn e) (cn e') k d - RR A d) (c3 (wd e) (wd e') k) + t A) ≤ min (min (l ↑k.1.1) (l ↑k.1.2)) (l' ↑k.2)
    have q (j) := mul_le_mul_of_nonneg_left (nuc3 (n := n) (by omega) (fun d => c3 (cn e) (cn e') k d - RR j d) _ (wd_b A B k) _ (t0 j) fun v => f (k, v)) (ZZ_p j)
    --> q : ∀ (j : Fin 3), ZZ j * ∑ v, vn (n2 fun d => c3 (cn e) (cn e') k d - RR j d + c3 (wd e) (wd e') k d * o3 v d) * f (k, v) ^ 2 ≤ ZZ j * (1.00001 * (VN3 (fun d => c3 (cn e) (cn e') k d - RR j d) (c3 (wd e) (wd e') k) (t j) * (av fun v => f (k, v)) ^ 2 + (1 / rmin (fun d => c3 (cn e) (cn e') k d - RR j d) (c3 (wd e) (wd e') k) + t j) * vr fun v => f (k, v)))
    have r := mul_le_mul_of_nonneg_right t2 (sos_vr.nn fun v => f (k, v))
    --> r : ((5.5 + ∑ A, ZZ A * 1.00001 * (1 / rmin (fun d => c3 (cn e) (cn e') k d - RR A d) (c3 (wd e) (wd e') k) + t A)) * vr fun v => f (k, v)) ≤ min (min (l ↑k.1.1) (l ↑k.1.2)) (l' ↑k.2) * vr fun v => f (k, v)
    change _ + 5.5 * vr (fun v => f (k, v)) ≤ _
    --> ⊢ (… + 5.5 * vr fun v => f (k, v)) ≤ …
    simp only [t1, sx, Fin.sum_univ_three, add_mul, sum_add_distrib, mul_assoc, ← mul_sum, add_sub_right_comm _ _ (RR _ _), crs] at r ⊢
    linarith [q 0, q 1, q 2]
  have N := sum_le_sum fun k (_ : k ∈ univ) => N k
  --> N : ∑ i, (∑ v, (∑ A, ZZ A * vn (n2 fun d => S.x (i, v) d - RR A d)) * f (i, v) ^ 2 + 5.5 * (∑ v, f (i, v) ^ 2 - crs f i ^ 2)) ≤ ∑ i, (U i * crs f i ^ 2 + min (min (l ↑i.1.1) (l ↑i.1.2)) (l' ↑i.2) * vr fun v => f (i, v))
  simp only [sum_add_distrib, ← mul_sum, sum_sub_distrib] at N
  --> N : ∑ x, ∑ v, (∑ A, ZZ A * vn (n2 fun d => S.x (x, v) d - RR A d)) * f (x, v) ^ 2 + 5.5 * (∑ x, ∑ v, f (x, v) ^ 2 - ∑ x, crs f x ^ 2) ≤ ∑ x, U x * crs f x ^ 2 + ∑ x, min (min (l ↑x.1.1) (l ↑x.1.2)) (l' ↑x.2) * vr fun v => f (x, v)
  rw [n2, n2]; simp only [Fintype.sum_prod_type (α₁ := I3 X Z)]; /-> ⊢ 5.5 * (∑ x, ∑ y, f (x, y) ^ 2 - ∑ a, crs f a ^ 2) + … + ∑ x, ∑ y, (∑ A, ZZ A * vn (n2 fun d => S.x (x, y) d - RR A d)) * f (x, y) ^ 2 ≤ … -/ linarith
end
end
section

open Finset Matrix Function
set_option maxHeartbeats 1000000

open Kronecker
section
variable {α β γ δ J : Type} [Fintype α] [Fintype β] [Fintype γ] [Fintype δ] [Fintype J] [DecidableEq α] [DecidableEq β] [DecidableEq γ] [DecidableEq δ]
def tr (U : α → β → ℝ) (f : α → ℝ) (p : β) := ∑ k, U k p * f k
def xp (U : α → β → ℝ) (G : β → ℝ) (k : α) := ∑ p, U k p * G p
def kr (A : α → β → ℝ) (B : γ → δ → ℝ) (i : α × γ) (j : β × δ) := A i.1 j.1 * B i.2 j.2
def mm (A : α → β → ℝ) (B : β → γ → ℝ) (i : α) (j : γ) := ∑ k, A i k * B k j
def bf (K : α → β → ℝ) (f : α → ℝ) (g : β → ℝ) := ∑ a, ∑ b, f a * K a b * g b
lemma tr_mm (A : α → β → ℝ) (B : β → γ → ℝ) (f) : tr (mm A B) f = tr B (tr A f) := by ext; simp only [tr, mm, sum_mul, mul_sum]; rw [sum_comm]; /-> x✝ : γ  ⊢ ∑ y, ∑ x, A x y * B y x✝ * f x = ∑ k, ∑ i, B k x✝ * (A i k * f i) -/ scr
lemma xp_mm (A : α → β → ℝ) (B : β → γ → ℝ) (f) : xp (mm A B) f = xp A (xp B f) := by ext; simp only [xp, mm, sum_mul, mul_sum]; rw [sum_comm]; /-> x✝ : α  ⊢ ∑ y, ∑ x, A x✝ y * B y x * f x = ∑ p, ∑ i, A x✝ p * (B p i * f i) -/ scr
lemma xp_dot (U : α → β → ℝ) (G f) : xp U G ⬝ᵥ f = G ⬝ᵥ tr U f := by simp only [xp, tr, dotProduct, sum_mul, mul_sum]; rw [sum_comm]; /-> ⊢ ∑ y, ∑ x, U x y * G y * f x = ∑ i, ∑ i_1, G i * (U i_1 i * f i_1) -/ scr
lemma bf_l (K : α → β → ℝ) (f g) : bf K f g = tr K f ⬝ᵥ g := by simp only [bf, tr, dotProduct, sum_mul]; rw [sum_comm]; /-> ⊢ ∑ y, ∑ x, f x * K x y * g y = ∑ i, ∑ i_1, K i_1 i * f i_1 * g i -/ scr
lemma bf_r (K : α → β → ℝ) (f g) : bf K f g = f ⬝ᵥ xp K g := by simp only [bf, xp, dotProduct, mul_sum]; /-> ⊢ ∑ a, ∑ b, f a * K a b * g b = ∑ i, ∑ i_1, f i * (K i i_1 * g i_1) -/ scr
lemma qf_bf (K : α → α → ℝ) (f) : qf K f = bf K f f := rfl
lemma bf_ml (A : α → β → ℝ) (B : β → γ → ℝ) (f g) : bf (fun i j => ∑ k, A i k * B k j) f g = bf B (tr A f) g := by rw [bf_l, bf_l, ← tr_mm]; /-> ⊢ tr (fun i j => ∑ k, A i k * B k j) f ⬝ᵥ g = tr (mm A B) f ⬝ᵥ g -/ rfl
lemma bf_mr (A : α → β → ℝ) (B : β → γ → ℝ) (f g) : bf (fun i j => ∑ k, A i k * B k j) f g = bf A f (xp B g) := by rw [bf_r, bf_r, ← xp_mm]; /-> ⊢ f ⬝ᵥ xp (fun i j => ∑ k, A i k * B k j) g = f ⬝ᵥ xp (mm A B) g -/ rfl
lemma bf_add (A B : α → β → ℝ) (f g) : bf (fun a b => A a b + B a b) f g = bf A f g + bf B f g := by simp [bf, mul_add, add_mul, sum_add_distrib]
lemma bf_sub (A B : α → β → ℝ) (f g) : bf (fun a b => A a b - B a b) f g = bf A f g - bf B f g := by simp [bf, mul_sub, sub_mul]
lemma bf_mul (c : ℝ) (B : α → β → ℝ) (f g) : bf (fun a b => c * B a b) f g = c * bf B f g := by simp only [bf, mul_sum]; /-> ⊢ ∑ x, ∑ x_1, f x * (c * B x x_1) * g x_1 = ∑ x, ∑ i, c * (f x * B x i * g i) -/ scr
lemma bf_sum (B : J → α → β → ℝ) (f g) : bf (fun a b => ∑ c, B c a b) f g = ∑ c, bf (B c) f g := by simp only [bf, mul_sum, sum_mul]; /-> ⊢ ∑ x, ∑ x_1, ∑ i, f x * B i x x_1 * g x_1 = ∑ c, ∑ a, ∑ b, f a * B c a b * g b -/ rw [sum3]
lemma bf_one (u f : α → ℝ) (v g : β → ℝ) : bf (fun a b => u a * v b) f g = (u ⬝ᵥ f) * (v ⬝ᵥ g) := by simp only [bf, dotProduct, sum_mul_sum]; /-> ⊢ ∑ x, ∑ x_1, f x * (u x * v x_1) * g x_1 = ∑ i, ∑ j, u i * f i * (v j * g j) -/ scr
lemma bf_t (K : α → β → ℝ) (f g) : bf (fun a b => K b a) g f = bf K f g := by unfold bf; rw [sum_comm]; /-> ⊢ ∑ y, ∑ x, g x * (fun a b => K b a) x y * f y = ∑ a, ∑ b, f a * K a b * g b -/ scr
lemma bf_s {K : α → α → ℝ} (h : ∀ a b, K a b = K b a) (f g) : bf K g f = bf K f g := by rw [← bf_t]; congr; ext; /-> x✝¹ x✝ : α  ⊢ K x✝ x✝¹ = K x✝¹ x✝ -/ apply h
lemma qf_diff (K : α → α → ℝ) (f g) : qf K (f - g) = qf K f - bf K f g - bf K g f + qf K g := by
  simp only [qf, bf, ← sum_sub_distrib, ← sum_add_distrib, Pi.sub_apply]; /-> ⊢ ∑ x, ∑ x_1, (f x - g x) * K x x_1 * (f x_1 - g x_1) = ∑ x, ∑ x_1, (f x * K x x_1 * f x_1 - f x * K x x_1 * g x_1 - g x * K x x_1 * f x_1 + g x * K x x_1 * g x_1) -/ scr
@[simp] lemma qf_z (K : α → α → ℝ) : qf K 0 = 0 := by simp [qf]
@[simp] lemma xp_z (K : α → β → ℝ) : xp K 0 = 0 := by ext; /-> x✝ : α  ⊢ xp K 0 x✝ = 0 x✝ -/ simp [xp]
lemma tr_sub (U : α → β → ℝ) (f g) : tr U (f - g) = tr U f - tr U g := by ext; /-> x✝ : β  ⊢ tr U (f - g) x✝ = (tr U f - tr U g) x✝ -/ simp [tr, mul_sub]
lemma lin_tr' (U : α → β → ℝ) {L : (γ → ℝ) → α → ℝ} (h : ∀ a, Lin fun f => L f a) (p) : Lin fun f => tr U (L f) p := Lin.comb _ h
lemma sos_qf {K : α → α → ℝ} (h : ∀ f, 0 ≤ qf K f) : SOS (qf K) := by
  obtain ⟨v, -, e⟩ := IsQ.diag (q := qf K) ⟨fun a b => 1 / 2 * (K a b + K b a), fun _ _ => by ring, fun f => by rw [qf_mul, qf_add, qf_bf fun a b => K b a, bf_t K, qf_bf]; /-> f : α → ℝ  ⊢ bf K f f = 1 / 2 * (bf K f f + bf K f f) -/ ring⟩
  --> v : α → α → ℝ;  e : ∀ (f : α → ℝ), qf K f = ∑ s, qf K (v s) * (∑ a, v s a * f a) ^ 2
  exact (SOS.sum fun s => (SOS.sq (Lin.comb _ Lin.ev)).mul (h (v s))).of fun f => (e f).symm
structure Bd (B : α → α → ℝ) (c : ℝ) : Prop where
  s : ∀ a b, B a b = B b a
  l : ∀ f, 0 ≤ qf B f
  u : ∀ f, qf B f ≤ c * n2 f
lemma bd_dg {v : α → ℝ} {c} (h : ∀ a, 0 ≤ v a ∧ v a ≤ c) : Bd (dg v) c :=
  ⟨by unfold dg; grind, fun f => by rw [qf_dg]; /-> ⊢ 0 ≤ ∑ a, v a * f a ^ 2 -/ exact sum_nonneg fun a _ => mul_nonneg (h a).1 (sq_nonneg _),
   fun f => by rw [qf_dg, n2, mul_sum]; gcongr; /-> a : α;  a✝ : a ∈ univ  ⊢ v a ≤ c -/ exact (h _).2⟩
lemma Bd.dec {B : γ → γ → ℝ} {c} (H : Bd B c) : ∃ (v : γ → γ → ℝ) (e : γ → ℝ), ONB v ∧ (∀ s, 0 ≤ e s ∧ e s ≤ c) ∧ ∀ (α : Type) [Fintype α] (A : α → α → ℝ) f, qf (kr A B) f = ∑ s, e s * qf A fun a => ∑ y, v s y * f (a, y) := by
  obtain ⟨v, e, o, h⟩ := spec B H.s
  --> v : γ → γ → ℝ;  e : γ → ℝ;  o : ONB v;  h : ∀ (a b : γ), B a b = ∑ s, e s * v s a * v s b
  refine ⟨v, e, o, fun s => ?_, fun α _ A f => ?_⟩
  --> s : γ  ⊢ 0 ≤ e s ∧ e s ≤ c
  · simpa [funext₂ h, qf_gram, o.1, n2, sq] using And.intro (H.l (v s)) (H.u (v s))
  --> α : Type;  x✝ : Fintype α;  A : α → α → ℝ;  f : α × γ → ℝ
  · simp only [qf, kr, Fintype.sum_prod_type, h]; simp only [mul_sum _ _ (e _)]; symm; rw [← sum3]; sc; symm; rw [sum_comm]; sc
    --> x✝³ : α;  x✝² : x✝³ ∈ univ;  x✝¹ : α;  x✝ : x✝¹ ∈ univ
    --> ⊢ ∑ x, ∑ x_1, f (x✝³, x) * (A x✝³ x✝¹ * ∑ x_2, e x_2 * v x_2 x * v x_2 x_1) * f (x✝¹, x_1) = ∑ c, e c * ((∑ y, v c y * f (x✝³, y)) * A x✝³ x✝¹ * ∑ y, v c y * f (x✝¹, y))
    simp only [sum_mul, mul_sum]; rw [sum3]; sc; rw [sum_comm]; /-> x✝⁴ : x✝⁵ ∈ univ;  x✝¹ : γ  ⊢ ∑ y, ∑ x, f (x✝⁵, x) * (A x✝⁵ x✝³ * (e x✝¹ * v x✝¹ x * v x✝¹ y)) * f (x✝³, y) = ∑ x, ∑ i, e x✝¹ * (v x✝¹ i * f (x✝⁵, i) * A x✝⁵ x✝³ * (v x✝¹ x * f (x✝³, x))) -/ scr
def Stage (U : α → β → ℝ) (T : (α → ℝ) → ℝ) (S : (β → ℝ) → ℝ) (a : J → α → α → ℝ) (b : J → β → β → ℝ) (c : J → ℝ) :=
  (∀ f, n2 (tr U f) ≤ n2 f) ∧ ∃ e : J → (α → ℝ) → ℝ, (∀ m, SOS (e m)) ∧ (∀ m f G, qf (a m) (f - xp U G) ≤ qf (b m) (tr U f - G) + e m f) ∧
    ∀ f, S (tr U f) + ∑ m, c m * e m f + 0.85 * (n2 f - n2 (tr U f)) ≤ T f
def ts (P : (α → ℝ) → ℝ) (Q : (γ → ℝ) → ℝ) (f : α × γ → ℝ) := ∑ y, P (fun x => f (x, y)) + ∑ x, Q fun y => f (x, y)
lemma ts_qf (P : α → α → ℝ) (Q : γ → γ → ℝ) : qf (fun i j : α × γ => (if i.2 = j.2 then P i.1 j.1 else 0) + if i.1 = j.1 then Q i.2 j.2 else 0) = ts (qf P) (qf Q) := by
  ext f; rw [qf_add, ts]; congr 1
  --> f : α × γ → ℝ  ⊢ qf (fun i j => if i.2 = j.2 then P i.1 j.1 else 0) f = ∑ y, qf P fun x => f (x, y)
  · rw [qf, Fintype.sum_prod_type_right]; /-> ⊢ ∑ y, ∑ x, ∑ b, (f (x, y) * if (x, y).2 = b.2 then P (x, y).1 b.1 else 0) * f b = ∑ y, qf P fun x => f (x, y) -/ simp [qf, Fintype.sum_prod_type]
  --> f : α × γ → ℝ  ⊢ qf (fun i j => if i.1 = j.1 then Q i.2 j.2 else 0) f = ∑ x, qf Q fun y => f (x, y)
  · rw [qf, Fintype.sum_prod_type]; /-> ⊢ ∑ x, ∑ y, ∑ b, (f (x, y) * if (x, y).1 = b.1 then Q (x, y).2 b.2 else 0) * f b = ∑ x, qf Q fun y => f (x, y) -/ simp [qf, Fintype.sum_prod_type_right]
variable {U : α → β → ℝ} {T : (α → ℝ) → ℝ} {S : (β → ℝ) → ℝ} {a : J → α → α → ℝ} {b : J → β → β → ℝ} {c : J → ℝ}
lemma Stage.comp (H : Stage U T S a b c) {V : β → γ → ℝ} {R d} (K : Stage V S R b d c) : Stage (mm U V) T R a d c := by
  obtain ⟨h1, e, h2, h3, h4⟩ := H; obtain ⟨k1, g, k2, k3, k4⟩ := K
  --> h1 : ∀ (f : α → ℝ), n2 (tr U f) ≤ n2 f;  e : J → (α → ℝ) → ℝ;  h2 : ∀ (m : J), SOS (e m)
  --> h3 : ∀ (m : J) (f : α → ℝ) (G : β → ℝ), qf (a m) (f - xp U G) ≤ qf (b m) (tr U f - G) + e m f
  --> h4 : ∀ (f : α → ℝ), S (tr U f) + ∑ m, c m * e m f + 0.85 * (n2 f - n2 (tr U f)) ≤ T f
  --> k1 : ∀ (f : β → ℝ), n2 (tr V f) ≤ n2 f;  g : J → (β → ℝ) → ℝ;  k2 : ∀ (m : J), SOS (g m)
  --> k3 : ∀ (m : J) (f : β → ℝ) (G : γ → ℝ), qf (b m) (f - xp V G) ≤ qf (d m) (tr V f - G) + g m f
  --> k4 : ∀ (f : β → ℝ), R (tr V f) + ∑ m, c m * g m f + 0.85 * (n2 f - n2 (tr V f)) ≤ S f
  simp only [Stage, tr_mm, xp_mm]
  --> ⊢ (∀ (f : α → ℝ), n2 (tr V (tr U f)) ≤ n2 f) ∧ ∃ e, (∀ (m : J), SOS (e m)) ∧ (∀ (m : J) (f : α → ℝ) (G : γ → ℝ), qf (a m) (f - xp U (xp V G)) ≤ qf (d m) (tr V (tr U f) - G) + e m f) ∧ ∀ (f : α → ℝ), R (tr V (tr U f)) + ∑ m, c m * e m f + 0.85 * (n2 f - n2 (tr V (tr U f))) ≤ T f
  refine ⟨fun f => (k1 _).trans (h1 f), fun m f => e m f + g m (tr U f), fun m => (h2 m).add ((k2 m).comp (lin_tr' U Lin.ev)), fun m f G => ?_, fun f => ?_⟩
  --> m : J;  f : α → ℝ;  G : γ → ℝ
  --> ⊢ qf (a m) (f - xp U (xp V G)) ≤ qf (d m) (tr V (tr U f) - G) + (fun m f => e m f + g m (tr U f)) m f
  · linarith [h3 m f (xp V G), k3 m (tr U f) G]
  --> f : α → ℝ
  --> ⊢ R (tr V (tr U f)) + ∑ m, c m * (fun m f => e m f + g m (tr U f)) m f + 0.85 * (n2 f - n2 (tr V (tr U f))) ≤ T f
  · simp only [mul_add, sum_add_distrib]; /-> ⊢ R (tr V (tr U f)) + (∑ x, c x * e x f + ∑ x, c x * g x (tr U f)) + 0.85 * (n2 f - n2 (tr V (tr U f))) ≤ T f -/ linarith [h4 f, k4 (tr U f)]
lemma Stage.of (H : Stage U T S a b c) {U' T' S' a' b'} (h1 : U = U') (h2 : T = T') (h3 : S = S') (h4 : a = a') (h5 : b = b') : Stage U' T' S' a' b' c := by subst_vars; /-> H : Stage U' T' S' a' b' c -/ exact H
lemma qf_eqv (x : γ ≃ α) (A : α → α → ℝ) (f : α → ℝ) : qf (fun i j => A (x i) (x j)) (f ∘ x) = qf A f := by simp only [qf, ← x.sum_comp]; /-> ⊢ ∑ x_1, ∑ x_2, (f ∘ ⇑x) x_1 * A (x x_1) (x x_2) * (f ∘ ⇑x) x_2 = ∑ i, ∑ i_1, f (x i) * A (x i) (x i_1) * f (x i_1) -/ rfl
lemma n2_eqv (x : γ ≃ α) (f : α → ℝ) : n2 (f ∘ x) = n2 f := x.sum_comp (f · ^ 2)
lemma Stage.eqv (H : Stage U T S a b c) (x : γ ≃ α) (y : δ ≃ β) : Stage (fun i j => U (x i) (y j)) (fun f => T (f ∘ x.symm)) (fun f => S (f ∘ y.symm)) (fun m i j => a m (x i) (x j)) (fun m i j => b m (y i) (y j)) c := by
  obtain ⟨h1, e, h2, h3, h4⟩ := H
  --> h1 : ∀ (f : α → ℝ), n2 (tr U f) ≤ n2 f;  e : J → (α → ℝ) → ℝ;  h2 : ∀ (m : J), SOS (e m)
  --> h3 : ∀ (m : J) (f : α → ℝ) (G : β → ℝ), qf (a m) (f - xp U G) ≤ qf (b m) (tr U f - G) + e m f
  --> h4 : ∀ (f : α → ℝ), S (tr U f) + ∑ m, c m * e m f + 0.85 * (n2 f - n2 (tr U f)) ≤ T f
  have t (f) : tr (fun i j => U (x i) (y j)) f = tr U (f ∘ x.symm) ∘ y := by ext; /-> x✝ : δ  ⊢ tr (fun i j => U (x i) (y j)) f x✝ = (tr U (f ∘ ⇑x.symm) ∘ ⇑y) x✝ -/ simp [tr, ← x.sum_comp]
  simp only [Stage, t, n2_eqv]
  --> ⊢ (∀ (f : γ → ℝ), n2 (tr U (f ∘ ⇑x.symm)) ≤ n2 f) ∧ ∃ e, (∀ (m : J), SOS (e m)) ∧ (∀ (m : J) (f : γ → ℝ) (G : δ → ℝ), qf (fun i j => a m (x i) (x j)) (f - xp (fun i j => U (x i) (y j)) G) ≤ qf (fun i j => b m (y i) (y j)) (tr U (f ∘ ⇑x.symm) ∘ ⇑y - G) + e m f) ∧ ∀ (f : γ → ℝ), S ((tr U (f ∘ ⇑x.symm) ∘ ⇑y) ∘ ⇑y.symm) + ∑ m, c m * e m f + 0.85 * (n2 f - n2 (tr U (f ∘ ⇑x.symm))) ≤ T (f ∘ ⇑x.symm)
  refine ⟨fun f => (h1 _).trans (n2_eqv _ _).le, fun m f => e m (f ∘ x.symm), fun m => (h2 m).comp fun _ => Lin.ev _, fun m f G => ?_, fun f => ?_⟩
  --> m : J;  f : γ → ℝ;  G : δ → ℝ  ⊢ … ≤ … + (fun m f => e m (f ∘ ⇑x.symm)) m f
  · simpa [qf, xp, ← x.sum_comp, ← y.sum_comp] using h3 m (f ∘ x.symm) (G ∘ y.symm)
  --> f : γ → ℝ  ⊢ … + ∑ m, c m * (fun m f => e m (f ∘ ⇑x.symm)) m f + … ≤ T (f ∘ ⇑x.symm)
  · simpa [n2_eqv, Function.comp_assoc] using h4 (f ∘ x.symm)
lemma Stage.left {d : J → ℝ} (H : Stage U T S a b fun m => c m * d m) {B : J → γ → γ → ℝ} (hB : ∀ m, Bd (B m) (d m)) (d0 : ∀ m, 0 ≤ d m) {Q : (γ → ℝ) → ℝ} (q : SOS Q) :
    Stage (kr U (dg (1 : γ → ℝ))) (ts T Q) (ts S Q) (fun m => kr (a m) (B m)) (fun m => kr (b m) (B m)) c := by
  obtain ⟨h1, e, h2, h3, h4⟩ := H
  --> h1 : ∀ (f : α → ℝ), n2 (tr U f) ≤ n2 f;  e : J → (α → ℝ) → ℝ;  h2 : ∀ (m : J), SOS (e m)
  --> h3 : ∀ (m : J) (f : α → ℝ) (G : β → ℝ), qf (a m) (f - xp U G) ≤ qf (b m) (tr U f - G) + e m f
  --> h4 : ∀ (f : α → ℝ), S (tr U f) + ∑ m, (fun m => c m * d m) m * e m f + 0.85 * (n2 f - n2 (tr U f)) ≤ T f
  have t (f) : tr (kr U (dg (1 : γ → ℝ))) f = fun p => tr U (fun x => f (x, p.2)) p.1 := by ext; /-> x✝ : β × γ  ⊢ tr (kr U (dg 1)) f x✝ = tr U (fun x => f (x, x✝.2)) x✝.1 -/ simp [tr, kr, dg, Fintype.sum_prod_type]
  have t' (f) : xp (kr U (dg (1 : γ → ℝ))) f = fun p => xp U (fun x => f (x, p.2)) p.1 := by ext; /-> x✝ : α × γ  ⊢ xp (kr U (dg 1)) f x✝ = xp U (fun x => f (x, x✝.2)) x✝.1 -/ simp [xp, kr, dg, Fintype.sum_prod_type]
  have n {α : Type} [Fintype α] (f : α × γ → ℝ) : n2 f = ∑ y, n2 fun x => f (x, y) := Fintype.sum_prod_type_right _
  simp only [Stage, t, t', n]
  refine ⟨fun f => sum_le_sum fun y _ => h1 _, fun m f => d m * ∑ y, e m fun x => f (x, y), fun m => (SOS.sum fun y => (h2 m).comp fun _ => Lin.ev _).mul (d0 m), fun m f G => ?_, fun f => ?_⟩
  --> m : J;  f : α × γ → ℝ;  G : β × γ → ℝ
  --> ⊢ qf (kr (a m) (B m)) (f - fun p => xp U (fun x => G (x, p.2)) p.1) ≤ qf (kr (b m) (B m)) ((fun p => tr U (fun x => f (x, p.2)) p.1) - G) + (fun m f => d m * ∑ y, e m fun x => f (x, y)) m f
  · obtain ⟨v, l, o, p, E⟩ := (hB m).dec
    --> v : γ → γ → ℝ;  l : γ → ℝ;  o : ONB v;  p : ∀ (s : γ), 0 ≤ l s ∧ l s ≤ d m
    --> E : ∀ (α : Type) [inst : Fintype α] (A : α → α → ℝ) (f : α × γ → ℝ), qf (kr A (B m)) f = ∑ s, l s * qf A fun a => ∑ y, v s y * f (a, y)
    refine le_trans ?_ (add_le_add le_rfl (mul_le_mul_of_nonneg_left ((h2 m).avg v (fun f => (pars o.2 f).le) _) (d0 m)))
    --> ⊢ … ≤ … + d m * ∑ c, e m fun a => ∑ b, v c b * f (a, b)
    rw [E, E, mul_sum, ← sum_add_distrib]; refine sum_le_sum fun s _ => le_trans ?_ (add_le_add le_rfl (mul_le_mul_of_nonneg_right (p s).2 ((h2 m).nn _)))
    --> s : γ;  x✝ : s ∈ univ
    --> ⊢ (l s * qf (a m) fun a => ∑ y, v s y * … (a, y)) ≤ (l s * qf (b m) fun a => ∑ y, v s y * … (a, y)) + l s * e m fun a => ∑ b, v s b * f (a, b)
    rw [← mul_add]; refine mul_le_mul_of_nonneg_left ?_ (p s).1
    --> ⊢ (qf (a m) …) ≤ (qf (b m) …) + e m fun a => ∑ b, v s b * f (a, b)
    refine le_trans (le_of_eq ?_) ((h3 m (fun a => ∑ y, v s y * f (a, y)) fun a => ∑ y, v s y * G (a, y)).trans (le_of_eq ?_))
    --> ⊢ … = qf (a m) ((fun a => ∑ y, v s y * f (a, y)) - xp U fun a => ∑ y, v s y * G (a, y))
    · congr 1; ext; simp only [Pi.sub_apply, mul_sub, sum_sub_distrib, xp, mul_sum]; rw [sum_comm]; /-> x✝ : α  ⊢ ∑ x, v s x * f (x✝, x) - ∑ y, ∑ x, v s x * (U x✝ y * G (y, x)) = ∑ y, v s y * f (x✝, y) - ∑ x, ∑ i, U x✝ x * (v s i * G (x, i)) -/ simp only [mul_left_comm]
    --> ⊢ (qf (b m) ((tr U fun a => ∑ y, v s y * f (a, y)) - fun a => ∑ y, v s y * G (a, y)) + e m fun a => ∑ y, v s y * f (a, y)) = …
    · congr 2; ext; simp only [Pi.sub_apply, mul_sub, sum_sub_distrib, tr, mul_sum]; rw [sum_comm]; /-> x✝ : β  ⊢ ∑ y, ∑ x, U x x✝ * (v s y * f (x, y)) - ∑ y, v s y * G (x✝, y) = ∑ x, ∑ i, v s x * (U i x✝ * f (i, x)) - ∑ x, v s x * G (x✝, x) -/ simp only [mul_left_comm]
  --> f : α × γ → ℝ
  --> ⊢ (ts S Q fun p => tr U (fun x => f (x, p.2)) p.1) + ∑ m, c m * (fun m f => d m * ∑ y, e m fun x => f (x, y)) m f + 0.85 * ((∑ y, n2 fun x => f (x, y)) - ∑ x, n2 fun x_1 => tr U (fun x_2 => f (x_2, x)) x_1) ≤ ts T Q f
  · have x := sum_le_sum fun y (_ : y ∈ univ) => h4 fun x => f (x, y)
    --> x : ∑ i, ((S (tr U fun x => f (x, i)) + ∑ m, (fun m => c m * d m) m * e m fun x => f (x, i)) + 0.85 * ((n2 fun x => f (x, i)) - n2 (tr U fun x => f (x, i)))) ≤ ∑ i, T fun x => f (x, i)
    have y : ∑ p, Q (fun y => tr U (fun x => f (x, y)) p) ≤ _ := q.avg (fun p k => U k p) h1 fun x y => f (x, y)
    --> y : (∑ p, Q fun y => tr U (fun x => f (x, y)) p) ≤ ∑ b, Q fun y => f (b, y)
    simp only [sum_add_distrib, ← mul_sum, sum_sub_distrib] at x; rw [sum_comm] at x; simp only [← mul_sum, mul_assoc] at x
    --> x : ∑ x, S (tr U fun x_1 => f (x_1, x)) + ∑ x, c x * (d x * ∑ i, e x fun x => f (x, i)) + 0.85 * ((∑ x, n2 fun x_1 => f (x_1, x)) - ∑ x, n2 (tr U fun x_1 => f (x_1, x))) ≤ ∑ i, T fun x => f (x, i)
    unfold ts; /-> ⊢ ((∑ y, S fun x => (fun p => tr U (fun x => f (x, p.2)) p.1) (x, y)) + ∑ x, Q fun y => (fun p => tr U (fun x => f (x, p.2)) p.1) (x, y)) + … + … ≤ (∑ y, T fun x => f (x, y)) + ∑ x, Q fun y => f (x, y) -/ linarith
lemma Stage.kron {d d' : J → ℝ} (H : Stage U T S a b fun m => c m * d m) {V : γ → δ → ℝ} {Q R a' b'} (K : Stage V Q R a' b' fun m => c m * d' m)
    (h : ∀ m, Bd (a' m) (d m)) (h' : ∀ m, Bd (b m) (d' m)) (d0 : ∀ m, 0 ≤ d m) (d1 : ∀ m, 0 ≤ d' m) (q : SOS Q) (s : SOS S) :
    Stage (kr U V) (ts T Q) (ts S R) (fun m => kr (a m) (a' m)) (fun m => kr (b m) (b' m)) c := by
  refine ((H.left h d0 q).comp (((K.left h' d1 s).eqv (Equiv.prodComm _ _) (Equiv.prodComm _ _)).of rfl ?_ rfl ?_ rfl)).of ?_ rfl ?_ rfl ?_
  --> ⊢ (fun f => ts Q S (f ∘ ⇑(Equiv.prodComm β γ).symm)) = ts S Q
  · ext; /-> x✝ : β × γ → ℝ  ⊢ ts Q S (x✝ ∘ ⇑(Equiv.prodComm β γ).symm) = ts S Q x✝ -/ exact add_comm _ _
  --> ⊢ (fun m i j => kr (a' m) (b m) ((Equiv.prodComm β γ) i) ((Equiv.prodComm β γ) j)) = fun m => kr (b m) (a' m)
  · ext; /-> x✝² : J;  x✝¹ x✝ : β × γ  ⊢ kr (a' x✝²) (b x✝²) ((Equiv.prodComm β γ) x✝¹) ((Equiv.prodComm β γ) x✝) = kr (b x✝²) (a' x✝²) x✝¹ x✝ -/ exact mul_comm _ _
  --> ⊢ (mm (kr U (dg 1)) fun i j => kr V (dg 1) ((Equiv.prodComm β γ) i) ((Equiv.prodComm β δ) j)) = kr U V
  · ext; simp [mm, kr, dg, Fintype.sum_prod_type]; /-> x✝¹ : α × γ;  x✝ : β × δ  ⊢ ∑ x, U x✝¹.1 x * (V x✝¹.2 x✝.2 * if x = x✝.1 then 1 else 0) = U x✝¹.1 x✝.1 * V x✝¹.2 x✝.2 -/ rw [Finset.sum_eq_single_of_mem _ (mem_univ (by assumption : β × δ).1)] <;> simp +contextual
  --> ⊢ (fun f => ts R S (f ∘ ⇑(Equiv.prodComm β δ).symm)) = ts S R
  · ext; /-> x✝ : β × δ → ℝ  ⊢ ts R S (x✝ ∘ ⇑(Equiv.prodComm β δ).symm) = ts S R x✝ -/ exact add_comm _ _
  --> ⊢ (fun m i j => kr (b' m) (b m) ((Equiv.prodComm β δ) i) ((Equiv.prodComm β δ) j)) = fun m => kr (b m) (b' m)
  · ext; /-> x✝² : J;  x✝¹ x✝ : β × δ  ⊢ kr (b' x✝²) (b x✝²) ((Equiv.prodComm β δ) x✝¹) ((Equiv.prodComm β δ) x✝) = kr (b x✝²) (b' x✝²) x✝¹ x✝ -/ exact mul_comm _ _
lemma Stage.rep (H : Stage U T S a b c) {d : γ × J → ℝ} (h : ∀ m, ∑ t, d (t, m) ≤ c m) : Stage U T S (fun m => a m.2) (fun m => b m.2) d := by
  obtain ⟨h1, e, h2, h3, h4⟩ := H
  --> h1 : ∀ (f : α → ℝ), n2 (tr U f) ≤ n2 f;  e : J → (α → ℝ) → ℝ;  h2 : ∀ (m : J), SOS (e m)
  --> h3 : ∀ (m : J) (f : α → ℝ) (G : β → ℝ), qf (a m) (f - xp U G) ≤ qf (b m) (tr U f - G) + e m f
  --> h4 : ∀ (f : α → ℝ), S (tr U f) + ∑ m, c m * e m f + 0.85 * (n2 f - n2 (tr U f)) ≤ T f
  refine ⟨h1, fun m => e m.2, fun _ => h2 _, fun _ => h3 _, fun f => le_trans ?_ (h4 f)⟩
  --> f : α → ℝ
  --> ⊢ S (tr U f) + ∑ m, d m * (fun m => e m.2) m f + 0.85 * (n2 f - n2 (tr U f)) ≤ S (tr U f) + ∑ m, c m * e m f + 0.85 * (n2 f - n2 (tr U f))
  rw [Fintype.sum_prod_type_right]; simp only [← sum_mul]; gcongr; /-> x : J;  a✝ : x ∈ univ  ⊢ 0 ≤ e x f -/ exacts [(h2 _).nn _, h _]
lemma Stage.use (H : Stage U T S a b fun _ => 1) (f) (G : J → β → ℝ) : S (tr U f) - ∑ m, qf (b m) (tr U f - G m) + 0.85 * (n2 f - n2 (tr U f)) ≤ T f - ∑ m, qf (a m) (f - xp U (G m)) := by
  obtain ⟨h1, e, h2, h3, h4⟩ := H
  --> h1 : ∀ (f : α → ℝ), n2 (tr U f) ≤ n2 f;  e : J → (α → ℝ) → ℝ;  h2 : ∀ (m : J), SOS (e m)
  --> h3 : ∀ (m : J) (f : α → ℝ) (G : β → ℝ), qf (a m) (f - xp U G) ≤ qf (b m) (tr U f - G) + e m f
  --> h4 : ∀ (f : α → ℝ), S (tr U f) + ∑ m, (fun x => 1) m * e m f + 0.85 * (n2 f - n2 (tr U f)) ≤ T f
  have x := sum_le_sum fun m (_ : m ∈ univ) => h3 m f (G m)
  --> x : ∑ i, qf (a i) (f - xp U (G i)) ≤ ∑ i, (qf (b i) (tr U f - G i) + e i f)
  simp only [sum_add_distrib, one_mul] at x h4; /-> x : ∑ i, qf (a i) (f - xp U (G i)) ≤ ∑ x, qf (b x) (tr U f - G x) + ∑ x, e x f;  h4 : ∀ (f : α → ℝ), S (tr U f) + ∑ x, e x f + 0.85 * (n2 f - n2 (tr U f)) ≤ T f -/ linarith [h4 f]
def fm (K n : ℕ) (A : ℕ → ℕ → ℝ) (i : Fin K) (j : Fin n) := A i j
lemma psd_f {n A} (h : Numerics.psd n A) (f : Fin n → ℝ) : 0 ≤ qf (fun i j : Fin n => A i j) f := by
  simpa [sum_range, qf] using h fun i => if k : i < n then f ⟨i, k⟩ else 0
lemma psd_e {n A} (h : Numerics.psd n A) (x : α ≃ Fin n) (f : α → ℝ) : 0 ≤ qf (fun i j => A (x i) (x j)) f := by
  simpa [qf, ← x.sum_comp] using psd_f h (f ∘ x.symm)
lemma fp_d {m n} (i : Fin m × Fin n) : (finProdFinEquiv i : ℕ) / n = i.1 := by simp [Nat.add_mul_div_left _ _ i.2.pos, Nat.div_eq_of_lt i.2.2]
lemma fp_m {m n} (i : Fin m × Fin n) : (finProdFinEquiv i : ℕ) % n = i.2 := by simp [Nat.mod_eq_of_lt i.2.2]
lemma bes_of (U : α → β → ℝ) (h : ∀ c, 0 ≤ qf (fun p q => (if p = q then 1 else 0) - ∑ k, U k p * U k q) c) (f) : n2 (tr U f) ≤ n2 f := by
  refine bes_dual (fun p k => U k p) (fun c => ?_) f
  --> c : β → ℝ  ⊢ (n2 fun a => ∑ b, c b * U a b) ≤ n2 c
  have := h c; rw [qf_sub, qf_id, one_mul, sub_nonneg] at this; refine le_trans (le_of_eq ?_) this
  --> this : qf (fun p q => ∑ k, U k p * U k q) c ≤ n2 c
  --> ⊢ (n2 fun a => ∑ b, c b * U a b) = qf (fun p q => ∑ k, U k p * U k q) c
  rw [n2_comb, qf]; /-> ⊢ ∑ b, ∑ b', c b * c b' * ∑ a, U a b * U a b' = ∑ a, ∑ b, (c a * ∑ k, U k a * U k b) * c b -/ scr
lemma stage_of {K n : ℕ} {T U S E : ℕ → ℕ → ℝ} {a b aU e : J → ℕ → ℕ → ℝ} {c : J → ℝ}
    (h1 : Numerics.psd n fun p q => (if p = q then 1 else 0) - ∑ k ∈ range K, U k p * U k q)
    (h2 : ∀ m, Numerics.psd (K + n) fun i j => if i < K then (if j < K then e m i j - a m i j else -2 * aU m i (j - K)) else if j < K then 0 else b m (i - K) (j - K) - ∑ k ∈ range K, U k (i - K) * aU m k (j - K))
    (h3 : Numerics.psd K fun i j => T i j - E i j - (if i = j then 0.85 else 0) + ∑ p ∈ range n, U i p * (∑ k ∈ range K, (E j k + E k j) * U k p +
      ∑ q ∈ range n, ((if p = q then 0.85 else 0) - S p q - (∑ l ∈ range K, (∑ k ∈ range K, (E l k + E k l) * U k p) * U l q) / 2) * U j q))
    (hE : ∀ i j, E i j = ∑ m, c m * e m i j) (hU : ∀ m (i : Fin K) p, aU m i p = ∑ k : Fin K, a m i k * U k p)
    (hs : ∀ m i j, a m i j = a m j i) (hp : ∀ m f, 0 ≤ qf (fm K K (a m)) f) :
    Stage (fm K n U) (qf (fm K K T)) (qf (fm n n S)) (fun m => fm K K (a m)) (fun m => fm n n (b m)) c := by
  simp only [sum_range] at h1 h2 h3
  --> h1 : Numerics.psd n fun p q => (if p = q then 1 else 0) - ∑ i, U (↑i) p * U (↑i) q
  --> h2 : ∀ (m : J), Numerics.psd (K + n) fun i j => if i < K then … else if j < K then 0 else b m (i - K) (j - K) - ∑ i_1, U (↑i_1) (i - K) * aU m (↑i_1) (j - K)
  --> h3 : Numerics.psd K fun i j => … + ∑ i_1, U i ↑i_1 * (∑ i, (E j ↑i + E (↑i) j) * U ↑i ↑i_1 + ∑ i, ((if ↑i_1 = ↑i then 0.85 else 0) - S ↑i_1 ↑i - (∑ i_2, (∑ i, (E ↑i_2 ↑i + E ↑i ↑i_2) * U ↑i ↑i_1) * U ↑i_2 ↑i) / 2) * U j ↑i)
  have A (m r G) : qf (fm K K (a m)) (r + xp (fm K n U) G) ≤ qf (fm n n (b m)) G + qf (fm K K (e m)) r := by
    have h := psd_e (h2 m) finSumFinEquiv (Sum.elim r G)
    have h : 0 ≤ qf (fun i j => fm K K (e m) i j - fm K K (a m) i j) r + bf (fun i j => -2 * ∑ k, fm K K (a m) i k * fm K n U k j) r G + bf (fun i j => fm n n (b m) i j - ∑ l, fm K n U l i * ∑ k, fm K K (a m) l k * fm K n U k j) G G := by
      simpa [qf, bf, fm, sum_add_distrib, hU] using h
    rw [qf_sub, bf_mul, bf_mr, bf_sub, bf_ml, bf_mr] at h
    --> h : 0 ≤ qf (fm K K (e m)) r - qf (fm K K (a m)) r + -2 * bf (fm K K (a m)) r (xp (fm K n U) G) + (bf (fm n n (b m)) G G - bf (fm K K (a m)) (tr (fun i l => fm K n U l i) G) (xp (fm K n U) G))
    have d := qf_diff (fm K K (a m)) r (-xp (fm K n U) G)
    --> d : qf (fm K K (a m)) (r - -xp (fm K n U) G) = qf (fm K K (a m)) r - bf (fm K K (a m)) r (-xp (fm K n U) G) - bf (fm K K (a m)) (-xp (fm K n U) G) r + qf (fm K K (a m)) (-xp (fm K n U) G)
    have s := bf_s (K := fm K K (a m)) (fun _ _ => hs _ _ _) r (xp (fm K n U) G)
    --> s : bf (fm K K (a m)) (xp (fm K n U) G) r = bf (fm K K (a m)) r (xp (fm K n U) G)
    rw [sub_neg_eq_add] at d; rw [d]
    --> d : qf (fm K K (a m)) (r + xp (fm K n U) G) = …
    --> ⊢ qf (fm K K (a m)) r - bf (fm K K (a m)) r (-xp (fm K n U) G) - bf (fm K K (a m)) (-xp (fm K n U) G) r + qf (fm K K (a m)) (-xp (fm K n U) G) ≤ …
    rw [show tr (fun i l => fm K n U l i) G = xp (fm K n U) G from rfl] at h
    --> h : 0 ≤ … + (bf (fm n n (b m)) G G - bf (fm K K (a m)) (xp (fm K n U) G) (xp (fm K n U) G))
    simp only [qf, bf, Pi.neg_apply, mul_neg, neg_mul, sum_neg_distrib] at h s ⊢; linarith
  refine ⟨bes_of _ fun c => by simpa only [Fin.val_inj, fm] using psd_f h1 c, fun m f => qf (fm K K (e m)) (f - xp (fm K n U) (tr (fm K n U) f)),
    fun m => (sos_qf fun f => (hp m f).trans (by simpa using A m f 0)).comp fun k => (Lin.ev k).sub (Lin.comb _ (lin_tr' _ Lin.ev)), fun m f G => ?_, fun f => ?_⟩
  --> m : J;  f : Fin K → ℝ;  G : Fin n → ℝ
  --> ⊢ qf ((fun m => fm K K (a m)) m) (f - xp (fm K n U) G) ≤ qf ((fun m => fm n n (b m)) m) (tr (fm K n U) f - G) + (fun m f => qf (fm K K (e m)) (f - xp (fm K n U) (tr (fm K n U) f))) m f
  · refine le_trans (le_of_eq ?_) (A m _ _); congr 1; ext; /-> x✝ : Fin K  ⊢ (f - xp (fm K n U) G) x✝ = (f - xp (fm K n U) (tr (fm K n U) f) + xp (fm K n U) (tr (fm K n U) f - G)) x✝ -/ simp [xp, mul_sub]
  --> f : Fin K → ℝ
  --> ⊢ qf (fm n n S) (tr (fm K n U) f) + ∑ m, c m * (fun m f => qf (fm K K (e m)) (f - xp (fm K n U) (tr (fm K n U) f))) m f + 0.85 * (n2 f - n2 (tr (fm K n U) f)) ≤ qf (fm K K T) f
  have h : 0 ≤ qf (fun i j => fm K K T i j - fm K K E i j - (if i = j then 0.85 else 0) + ∑ p, fm K n U i p * (∑ k, fm K n U k p * (fm K K E j k + fm K K E k j) +
      ∑ q, ((if p = q then 0.85 else 0) - fm n n S p q - 2⁻¹ * ∑ l, (∑ k, fm K n U k p * (fm K K E l k + fm K K E k l)) * fm K n U l q) * fm K n U j q)) f := by
    simpa only [Fin.val_inj, fm, mul_comm (E _ _ + _), div_eq_inv_mul] using psd_f h3 f
  have z (r) : ∑ m, c m * qf (fm K K (e m)) r = qf (fm K K E) r := by simp only [← qf_mul, ← qf_sum]; congr 1; ext; /-> x✝¹ x✝ : Fin K  ⊢ ∑ c_1, c c_1 * fm K K (e c_1) x✝¹ x✝ = fm K K E x✝¹ x✝ -/ exact (hE _ _).symm
  rw [z, qf_diff]; generalize fm K n U = V at *; generalize fm K K E = F at *
  --> V : Fin K → Fin n → ℝ
  --> A : ∀ (m : J) (r : Fin K → ℝ) (G : Fin n → ℝ), qf (fm K K (a m)) (r + xp V G) ≤ …
  --> F : Fin K → Fin K → ℝ;  z : ∀ (r : Fin K → ℝ), ∑ m, c m * qf (fm K K (e m)) r = qf F r
  --> h : 0 ≤ qf (fun i j => (fm K K T i j - F i j - if i = j then 0.85 else 0) + ∑ p, V i p * (∑ k, V k p * (F j k + F k j) + ∑ q, (… - 2⁻¹ * ∑ l, (∑ k, V k p * (F l k + F k l)) * V l q) * V j q)) f
  --> ⊢ qf (fm n n S) (tr V f) + (qf F f - bf F f (xp V (tr V f)) - bf F (xp V (tr V f)) f + qf F (xp V (tr V f))) + 0.85 * (n2 f - n2 (tr V f)) ≤ qf (fm K K T) f
  rw [qf_add, qf_sub, qf_sub, qf_id, qf_bf (fun i j => ∑ p, _), bf_ml, bf_add, bf_ml, bf_mr, bf_add, bf_sub, bf_sub, bf_mul, bf_mr, bf_ml, bf_add, bf_t F, bf_t F] at h
  --> h : 0 ≤ qf (fm K K T) f - qf F f - 0.85 * n2 f + (bf F f (tr (fun p k => V k p) (tr V f)) + bf F (tr (fun p k => V k p) (tr V f)) f + (bf (fun p q => if p = q then 0.85 else 0) (tr V f) (xp (fun q j => V j q) f) - bf (fm n n S) (tr V f) (xp (fun q j => V j q) f) - 2⁻¹ * (bf F (xp V (xp (fun q j => V j q) f)) (tr (fun p k => V k p) (tr V f)) + bf F (tr (fun p k => V k p) (tr V f)) (xp V (xp (fun q j => V j q) f)))))
  rw [show ∀ G, tr (fun i l => V l i) G = xp V G from fun _ => rfl, show xp (fun i l => V l i) f = tr V f from rfl] at h
  --> h : 0 ≤ … + (bf F f (xp V (tr V f)) + bf F (xp V (tr V f)) f + (bf … (tr V f) (tr V f) - bf (fm n n S) (tr V f) (tr V f) - 2⁻¹ * (bf F (xp V (tr V f)) (xp V (tr V f)) + bf F (xp V (tr V f)) (xp V (tr V f)))))
  simp only [← qf_bf, qf_id] at h; /-> h : 0 ≤ … + (… + (0.85 * n2 (tr V f) - qf (fm n n S) (tr V f) - 2⁻¹ * (qf F (xp V (tr V f)) + qf F (xp V (tr V f))))) -/ linarith
end
lemma fiber {n o c p : ℕ} {g : ℕ → ℕ} (h : o + c ≤ n ∧ ∀ a, a < n → (g a = p ∧ o ≤ a ∧ a < o + c) ∨ (g a ≠ p ∧ (a < o ∨ o + c ≤ a))) (F : ℕ → ℝ) :
    ∑ k ∈ range c, F (o + k) = ∑ a : Fin n, if g a = p then F a else 0 := by
  rw [← sum_range fun a => if g a = p then F a else 0, ← sum_filter, show (range n).filter (g · = p) = Ico o (o + c) by ext a; have := h.2 a; have := h.1; simp; omega, sum_Ico_eq_sum_range]; /-> ⊢ ∑ k ∈ range c, F (o + k) = ∑ k ∈ range (o + c - o), F (o + k) -/ simp
lemma pick {n k : ℕ} (h : k < n) (F : Fin n → ℝ) : (∑ p : Fin n, if k = p then F p else 0) = F ⟨k, h⟩ := by
  rw [sum_eq_single ⟨k, h⟩] <;> simp [Fin.ext_iff]; /-> ⊢ ∀ (b : Fin n), ¬↑b = k → k = ↑b → F b = 0 -/ grind
lemma grid (g : ℕ → ℝ) (n : ℕ) (s : ℝ) (a : g 0 ≤ s) (b : s ≤ g (n + 1)) : ∃ k < n + 1, g k ≤ s ∧ s ≤ g (k + 1) := by
  induction n with
  | zero => exact ⟨0, by simp, a, b⟩
  | succ n ih =>
    rcases le_total s (g (n + 1)) with h | h
    · obtain ⟨k, x, y⟩ := ih h; exact ⟨k, by omega, y⟩
    · exact ⟨n + 1, by omega, h, b⟩
section
variable {S β Q : Type} [Fintype S] [Fintype β] [Fintype Q] [DecidableEq β]
lemma crude (g r : S → ℝ) (g0 : ∀ s, 0 ≤ g s) (x : β → S → ℝ) (c : β → ℝ) {k : ℝ} (k0 : 0 < k) :
    |∑ m, c m * (x m ⬝ᵥ (g * r))| ≤ 1 / (4 * k) * (r ⬝ᵥ (g * r)) + k * ∑ m, ∑ l, (x m ⬝ᵥ (g * x l)) * (c m * c l) := by
  have a : ∑ m, c m * (x m ⬝ᵥ (g * r)) = ∑ s, g s * (r s * ∑ m, c m * x m s) := by simp only [dotProduct, mul_sum, Pi.mul_apply]; rw [sum_comm]; /-> ⊢ ∑ y, ∑ x_1, c x_1 * (x x_1 y * (g y * r y)) = ∑ x_1, ∑ i, g x_1 * (r x_1 * (c i * x i x_1)) -/ scr
  have b : ∑ m, ∑ l, (x m ⬝ᵥ (g * x l)) * (c m * c l) = ∑ s, g s * (∑ m, c m * x m s) ^ 2 := by simp only [sq, sum_mul_sum]; simp only [dotProduct, mul_sum, sum_mul, Pi.mul_apply]; rw [sum3]; /-> ⊢ ∑ c_1, ∑ a, ∑ b, x a c_1 * (g c_1 * x b c_1) * (c a * c b) = ∑ x_1, ∑ x_2, ∑ i, g x_1 * (c x_2 * x x_2 x_1 * (c i * x i x_1)) -/ scr
  rw [a, b, dotProduct, mul_sum, mul_sum, ← sum_add_distrib]; refine (abs_sum_le_sum_abs _ _).trans (sum_le_sum fun s _ => ?_)
  --> s : S;  x✝ : s ∈ univ
  --> ⊢ |g s * (r s * ∑ m, c m * x m s)| ≤ 1 / (4 * k) * (r s * (g * r) s) + k * (g s * (∑ m, c m * x m s) ^ 2)
  generalize ∑ m, c m * x m s = y
  --> y : ℝ  ⊢ |g s * (r s * y)| ≤ 1 / (4 * k) * (r s * (g * r) s) + k * (g s * y ^ 2)
  rw [abs_le, Pi.mul_apply]; /-> ⊢ -(1 / (4 * k) * (r s * (g s * r s)) + k * (g s * y ^ 2)) ≤ g s * (r s * y) ∧ g s * (r s * y) ≤ 1 / (4 * k) * (r s * (g s * r s)) + k * (g s * y ^ 2) -/ constructor <;> field_simp <;> linarith [mul_nonneg (g0 s) (sq_nonneg (r s + 2 * k * y)), mul_nonneg (g0 s) (sq_nonneg (r s - 2 * k * y))]
lemma wq_low (g f P M : S → ℝ) (g0 : ∀ s, 0 ≤ g s) (c : ℝ) (a p : β → ℝ) (φ χ : β → S → ℝ) {k : ℝ} (k0 : 0 < k) :
    c * (f ⬝ᵥ (g * f)) - 1 / 2 * (f ⬝ᵥ (g * g * f)) - 1 / (4 * k) * ((f - P) ⬝ᵥ (g * (f - P)) + 0.06 * ((f - M) ⬝ᵥ (g * (f - M)))) +
      ∑ l, ((φ l ⬝ᵥ f) * (P ⬝ᵥ (g * χ l)) + ((φ l ⬝ᵥ f) * ((φ l ⬝ᵥ χ l) * (χ l ⬝ᵥ f) - ∑ m, (k * (χ l ⬝ᵥ (g * χ m)) + CC a l m * (χ l ⬝ᵥ χ m) / 2) * (φ m ⬝ᵥ f)) -
        (χ l ⬝ᵥ f) * (M ⬝ᵥ (g * φ l) + PE a p l * (φ l ⬝ᵥ φ l) / 2 * (χ l ⬝ᵥ f) + ∑ m, (k / 0.06 * (φ l ⬝ᵥ (g * φ m)) - CC a l m * (φ l ⬝ᵥ φ m) / 2) * (χ m ⬝ᵥ f)))) ≤
      1 / 2 * WQ (g * ·) c a p φ χ f := by
  have h1 := (abs_le.1 (crude g (f - P) g0 χ (φ · ⬝ᵥ f) k0)).1
  --> h1 : -(1 / (4 * k) * (f - P) ⬝ᵥ (g * (f - P)) + k * ∑ m, ∑ l, χ m ⬝ᵥ (g * χ l) * (φ m ⬝ᵥ f * φ l ⬝ᵥ f)) ≤ ∑ m, φ m ⬝ᵥ f * χ m ⬝ᵥ (g * (f - P))
  have h2 := (abs_le.1 (crude g (f - M) g0 φ (χ · ⬝ᵥ f) (k := k / 0.06) (by positivity))).2
  --> h2 : ∑ m, χ m ⬝ᵥ f * φ m ⬝ᵥ (g * (f - M)) ≤ 1 / (4 * (k / 6e-2)) * (f - M) ⬝ᵥ (g * (f - M)) + k / 6e-2 * ∑ m, ∑ l, φ m ⬝ᵥ (g * φ l) * (χ m ⬝ᵥ f * χ l ⬝ᵥ f)
  have s (x y : S → ℝ) : x ⬝ᵥ (g * y) = y ⬝ᵥ (g * x) := by simp only [dotProduct, Pi.mul_apply]; /-> ⊢ ∑ x_1, x x_1 * (g x_1 * y x_1) = ∑ x_1, y x_1 * (g x_1 * x x_1) -/ scr
  have t : (g * f) ⬝ᵥ (g * f) = f ⬝ᵥ (g * g * f) := by simp only [dotProduct, Pi.mul_apply]; /-> ⊢ ∑ x, g x * f x * (g x * f x) = ∑ x, f x * (g x * g x * f x) -/ scr
  rw [show 1 / (4 * (k / 0.06)) = 1 / (4 * k) * 0.06 by field_simp] at h2
  --> h2 : … ≤ 1 / (4 * k) * 6e-2 * (f - M) ⬝ᵥ (g * (f - M)) + …
  generalize (f - P) ⬝ᵥ (g * (f - P)) = x at *; generalize (f - M) ⬝ᵥ (g * (f - M)) = y at *
  --> x : ℝ;  h1 : -(1 / (4 * k) * x + …) ≤ …;  y : ℝ;  h2 : … ≤ 1 / (4 * k) * 6e-2 * y + …
  --> ⊢ … - 1 / (4 * k) * (x + 6e-2 * y) + … ≤ …
  suffices E : _ + (1 / 2 * YY a p φ χ f + k * ∑ m, ∑ l, (χ m ⬝ᵥ (g * χ l)) * ((φ m ⬝ᵥ f) * (φ l ⬝ᵥ f)) + k / 0.06 * ∑ m, ∑ l, (φ m ⬝ᵥ (g * φ l)) * ((χ m ⬝ᵥ f) * (χ l ⬝ᵥ f))) = ∑ m, ((φ m ⬝ᵥ f) * (P ⬝ᵥ (g * χ m)) - (χ m ⬝ᵥ f) * (M ⬝ᵥ (g * φ m))) by
    --> E : ?m.605 + (1 / 2 * YY a p φ χ f + k * ∑ m, ∑ l, χ m ⬝ᵥ (g * χ l) * (φ m ⬝ᵥ f * φ l ⬝ᵥ f) + k / 6e-2 * ∑ m, ∑ l, φ m ⬝ᵥ (g * φ l) * (χ m ⬝ᵥ f * χ l ⬝ᵥ f)) = ∑ m, (φ m ⬝ᵥ f * P ⬝ᵥ (g * χ m) - χ m ⬝ᵥ f * M ⬝ᵥ (g * φ m))
    refine le_trans (add_le_add le_rfl (eq_sub_of_add_eq E).le) ?_
    --> E : ∑ l, (φ l ⬝ᵥ f * P ⬝ᵥ (g * χ l) + (φ l ⬝ᵥ f * (φ l ⬝ᵥ χ l * χ l ⬝ᵥ f - ∑ m, (k * χ l ⬝ᵥ (g * χ m) + CC a l m * χ l ⬝ᵥ χ m / 2) * φ m ⬝ᵥ f) - χ l ⬝ᵥ f * (M ⬝ᵥ (g * φ l) + PE a p l * φ l ⬝ᵥ φ l / 2 * χ l ⬝ᵥ f + ∑ m, (k / 6e-2 * φ l ⬝ᵥ (g * φ m) - CC a l m * φ l ⬝ᵥ φ m / 2) * χ m ⬝ᵥ f))) + … = …
    --> ⊢ … + (∑ m, (φ m ⬝ᵥ f * P ⬝ᵥ (g * χ m) - χ m ⬝ᵥ f * M ⬝ᵥ (g * φ m)) - (1 / 2 * YY a p φ χ f + k * ∑ m, ∑ l, χ m ⬝ᵥ (g * χ l) * (φ m ⬝ᵥ f * φ l ⬝ᵥ f) + k / 6e-2 * ∑ m, ∑ l, φ m ⬝ᵥ (g * φ l) * (χ m ⬝ᵥ f * χ l ⬝ᵥ f))) ≤ …
    simp only [WQ, t, s P, s M, mul_sub g, dotProduct_sub, mul_sub (_ ⬝ᵥ f), sum_sub_distrib] at h1 h2 ⊢; /-> h1 : … ≤ ∑ x, φ x ⬝ᵥ f * χ x ⬝ᵥ (g * f) - ∑ x, φ x ⬝ᵥ f * χ x ⬝ᵥ (g * P);  h2 : ∑ x, χ x ⬝ᵥ f * φ x ⬝ᵥ (g * f) - ∑ x, χ x ⬝ᵥ f * φ x ⬝ᵥ (g * M) ≤ …  ⊢ … + (∑ x, φ x ⬝ᵥ f * χ x ⬝ᵥ (g * P) - ∑ x, χ x ⬝ᵥ f * φ x ⬝ᵥ (g * M) - …) ≤ 1 / 2 * (2 * c * f ⬝ᵥ (g * f) - f ⬝ᵥ (g * g * f) + 2 * (∑ x, φ x ⬝ᵥ f * χ x ⬝ᵥ (g * f) - ∑ x, χ x ⬝ᵥ f * φ x ⬝ᵥ (g * f)) - YY a p φ χ f) -/ linarith
  --> ⊢ … + (1 / 2 * YY a p φ χ f + k * ∑ m, ∑ l, χ m ⬝ᵥ (g * χ l) * (φ m ⬝ᵥ f * φ l ⬝ᵥ f) + k / 6e-2 * ∑ m, ∑ l, φ m ⬝ᵥ (g * φ l) * (χ m ⬝ᵥ f * χ l ⬝ᵥ f)) = ∑ m, (φ m ⬝ᵥ f * P ⬝ᵥ (g * χ m) - χ m ⬝ᵥ f * M ⬝ᵥ (g * φ m))
  rw [YY, ← sum_add_distrib, mul_sum, mul_sum, mul_sum, ← sum_add_distrib, ← sum_add_distrib, ← sum_add_distrib]; refine sum_congr rfl fun l _ => ?_
  --> l : β;  x✝ : l ∈ univ
  --> ⊢ φ l ⬝ᵥ f * P ⬝ᵥ (g * χ l) + … + (1 / 2 * (∑ l_1, CC a l l_1 * (χ l ⬝ᵥ χ l_1 * (φ l ⬝ᵥ f * φ l_1 ⬝ᵥ f) - φ l ⬝ᵥ φ l_1 * (χ l ⬝ᵥ f * χ l_1 ⬝ᵥ f)) + (PE a p l * (φ l ⬝ᵥ φ l * (χ l ⬝ᵥ f * χ l ⬝ᵥ f)) - 2 * (φ l ⬝ᵥ χ l * (χ l ⬝ᵥ f * φ l ⬝ᵥ f)))) + k * ∑ l_1, χ l ⬝ᵥ (g * χ l_1) * (φ l ⬝ᵥ f * φ l_1 ⬝ᵥ f) + k / 6e-2 * ∑ l_1, φ l ⬝ᵥ (g * φ l_1) * (χ l ⬝ᵥ f * χ l_1 ⬝ᵥ f)) = φ l ⬝ᵥ f * P ⬝ᵥ (g * χ l) - χ l ⬝ᵥ f * M ⬝ᵥ (g * φ l)
  have : (φ l ⬝ᵥ f) * ∑ m, (k * (χ l ⬝ᵥ (g * χ m)) + CC a l m * (χ l ⬝ᵥ χ m) / 2) * (φ m ⬝ᵥ f) + (χ l ⬝ᵥ f) * ∑ m, (k / 0.06 * (φ l ⬝ᵥ (g * φ m)) - CC a l m * (φ l ⬝ᵥ φ m) / 2) * (χ m ⬝ᵥ f) =
      1 / 2 * ∑ m, CC a l m * ((χ l ⬝ᵥ χ m) * ((φ l ⬝ᵥ f) * (φ m ⬝ᵥ f)) - (φ l ⬝ᵥ φ m) * ((χ l ⬝ᵥ f) * (χ m ⬝ᵥ f))) + k * ∑ m, (χ l ⬝ᵥ (g * χ m)) * ((φ l ⬝ᵥ f) * (φ m ⬝ᵥ f)) + k / 0.06 * ∑ m, (φ l ⬝ᵥ (g * φ m)) * ((χ l ⬝ᵥ f) * (χ m ⬝ᵥ f)) := by
    simp only [mul_sum, ← sum_add_distrib]; /-> ⊢ ∑ x, (φ l ⬝ᵥ f * ((k * χ l ⬝ᵥ (g * χ x) + CC a l x * χ l ⬝ᵥ χ x / 2) * φ x ⬝ᵥ f) + χ l ⬝ᵥ f * ((k / 6e-2 * φ l ⬝ᵥ (g * φ x) - CC a l x * φ l ⬝ᵥ φ x / 2) * χ x ⬝ᵥ f)) = ∑ x, (1 / 2 * (CC a l x * (χ l ⬝ᵥ χ x * (φ l ⬝ᵥ f * φ x ⬝ᵥ f) - φ l ⬝ᵥ φ x * (χ l ⬝ᵥ f * χ x ⬝ᵥ f))) + k * (χ l ⬝ᵥ (g * χ x) * (φ l ⬝ᵥ f * φ x ⬝ᵥ f)) + k / 6e-2 * (φ l ⬝ᵥ (g * φ x) * (χ l ⬝ᵥ f * χ x ⬝ᵥ f))) -/ scr
  linear_combination -this
def sg (b t : Fin 4) : ℝ := Numerics.s1 (b / 2) (t / 2) * Numerics.s1 (b % 2) (t % 2)
lemma sg_v : sg = ![![1, 1, 1, 1], ![1, -1, 1, -1], ![1, 1, -1, -1], ![1, -1, -1, 1]] := by ext b t; /-> b t : Fin 4  ⊢ sg b t = ![![1, 1, 1, 1], ![1, -1, 1, -1], ![1, 1, -1, -1], ![1, -1, -1, 1]] b t -/ fin_cases b <;> fin_cases t <;> simp [sg, Numerics.s1]
def asm (f : Fin 4 → Q → ℝ) (s : Fin 4 × Q) := ∑ b, sg b s.1 / 2 * f b s.2
lemma asm_g (f h : Fin 4 → Q → ℝ) (g) : asm f ⬝ᵥ (g * asm h) = ∑ b, ∑ c, f b ⬝ᵥ fun q => (∑ t, sg b t * sg c t / 4 * g (t, q)) * h c q := by
  simp only [dotProduct, Fintype.sum_prod_type_right]; rw [sum3]; sc; simp only [Pi.mul_apply, asm, Fin.sum_univ_four]; /-> x✝¹ : Q;  x✝ : x✝¹ ∈ univ  ⊢ (long) -/ ring
lemma asm_dot (f h : Fin 4 → Q → ℝ) : asm f ⬝ᵥ asm h = ∑ b, f b ⬝ᵥ h b := by
  simp only [dotProduct, Fintype.sum_prod_type_right]; symm; rw [sum_comm]; sc; simp [asm, Fin.sum_univ_four, sg_v]; ring
lemma asm_sub (f h : Fin 4 → Q → ℝ) : asm f - asm h = asm fun b => f b - h b := by ext; /-> x✝ : Fin 4 × Q  ⊢ (asm f - asm h) x✝ = asm (fun b => f b - h b) x✝ -/ simp [asm, mul_sub]
lemma asm_loc (f : Fin 4 → Q → ℝ) (g) : ∑ s, asm (fun b => sg b s • f b) ⬝ᵥ (g * asm fun b => sg b s • f b) = ∑ b, ∑ q, (∑ t, g (t, q)) * f b q ^ 2 := by
  simp only [dotProduct, Fintype.sum_prod_type_right]; rw [sum_comm]; symm; rw [sum_comm]; sc; simp [asm, Fin.sum_univ_four, sg_v]; ring
lemma sg_o (x y : Fin 4 → ℝ) : ∑ s, (∑ b, sg b s * x b) * (∑ b, sg b s * y b) = 4 * ∑ b, x b * y b := by simp [Fin.sum_univ_four, sg_v]; /-> ⊢ (x 0 + x 1 + x 2 + x 3) * (y 0 + y 1 + y 2 + y 3) + (x 0 + -x 1 + x 2 + -x 3) * (y 0 + -y 1 + y 2 + -y 3) + (x 0 + x 1 + -x 2 + -x 3) * (y 0 + y 1 + -y 2 + -y 3) + (x 0 + -x 1 + -x 2 + x 3) * (y 0 + -y 1 + -y 2 + y 3) = 4 * (x 0 * y 0 + x 1 * y 1 + x 2 * y 2 + x 3 * y 3) -/ ring
end
end
section

open Finset Matrix Function
set_option maxHeartbeats 1000000

section
variable {α β γ δ ε ζ : Type} [Fintype α] [Fintype β] [Fintype γ] [Fintype δ] [Fintype ε] [Fintype ζ]
def gal (U : α → β → ℝ) (g : α → ℝ) (V : α → γ → ℝ) (p : β) (q : γ) := ∑ k, U k p * g k * V k q
lemma gal_bf (U : α → β → ℝ) (g : α → ℝ) (V : α → γ → ℝ) (G H) : (xp U G ⬝ᵥ fun k => g k * xp V H k) = bf (gal U g V) G H := by
  simp only [dotProduct, xp, bf, gal, sum_mul, mul_sum]; rw [← sum3, sum_comm]; /-> ⊢ ∑ y, ∑ x, ∑ c, U c y * G y * (g c * (V c x * H x)) = ∑ x, ∑ x_1, ∑ i, G x * (U i x * g i * V i x_1) * H x_1 -/ scr
lemma gal_kr (U : α → β → ℝ) (g : α → ℝ) (V : α → γ → ℝ) (U' : δ → ε → ℝ) (h : δ → ℝ) (V' : δ → ζ → ℝ) :
    gal (kr U U') (fun k => g k.1 * h k.2) (kr V V') = kr (gal U g V) (gal U' h V') := by
  ext; simp only [gal, kr, Fintype.sum_prod_type, sum_mul_sum]; /-> x✝¹ : β × ε;  x✝ : γ × ζ  ⊢ ∑ x, ∑ x_1, U x x✝¹.1 * U' x_1 x✝¹.2 * (g x * h x_1) * (V x x✝.1 * V' x_1 x✝.2) = ∑ i, ∑ j, U i x✝¹.1 * g i * V i x✝.1 * (U' j x✝¹.2 * h j * V' j x✝.2) -/ scr
lemma gal_mm (U : α → β → ℝ) (g : α → ℝ) (V : α → γ → ℝ) (A : β → δ → ℝ) (B : γ → ε → ℝ) (p q) : gal (mm U A) g (mm V B) p q = bf (gal U g V) (A · p) (B · q) := by
  rw [← gal_bf]; simp only [gal, mul_assoc]; /-> ⊢ ∑ x, mm U A x p * (g x * mm V B x q) = (xp U fun x => A x p) ⬝ᵥ fun k => g k * xp V (fun x => B x q) k -/ rfl
lemma kr_dg [DecidableEq α] [DecidableEq β] (u : α → ℝ) (v : β → ℝ) : kr (dg u) (dg v) = dg fun k => u k.1 * v k.2 := by ext; simp only [kr, dg, Prod.ext_iff]; /-> x✝¹ x✝ : α × β  ⊢ ((if x✝¹.1 = x✝.1 then u x✝¹.1 else 0) * if x✝¹.2 = x✝.2 then v x✝¹.2 else 0) = if x✝¹.1 = x✝.1 ∧ x✝¹.2 = x✝.2 then u x✝¹.1 * v x✝¹.2 else 0 -/ grind
lemma WQ_eqv [DecidableEq β] (e : α ≃ γ) (g f : γ → ℝ) (c a p) (φ χ : β → α → ℝ) : WQ (g * ·) c a p (fun m => φ m ∘ e.symm) (fun m => χ m ∘ e.symm) f = WQ ((g ∘ e) * ·) c a p φ χ (f ∘ e) := by
  simp only [WQ, YY, dotProduct, ← e.sum_comp, Function.comp, Pi.mul_apply, Equiv.symm_apply_apply]
end
namespace Numerics
abbrev QQ := I3 KX KZ
abbrev PP (b : ℕ) := Fin (nP b) × Fin nz
def UY (b : ℕ) : Fin KX × Fin KX → Fin (nP b) → ℝ := mm (kr (fm KX nx (Ux (b / 2))) (fm KX nx (Ux (b % 2)))) fun i p => Uy b (i.2 + nx * i.1) p
def UB (b : ℕ) : QQ → PP b → ℝ := kr (UY b) (fm KZ nz Uz)
def BB (b : ℕ) (i : PP b) (a : Fin (mM b)) := if pa b a = i.1 then Zd b a i.2 else 0
def TB (b : ℕ) : (QQ → ℝ) → ℝ := ts (ts (qf (fm KX KX (Tx (b / 2)))) (qf (fm KX KX (Tx (b % 2))))) (qf (fm KZ KZ Tfz))
def TH (b : ℕ) : (PP b → ℝ) → ℝ := ts (qf (fm _ _ (Thy b))) (qf (fm nz nz Thz))
def AH (b t m : ℕ) : PP b → PP b → ℝ := kr (fm _ _ (ahy b m)) (fm nz nz (ahz t m))
lemma tri_s (p q) : tri (min p q) (max p q) = tri (min q p) (max q p) := by rw [min_comm, max_comm]
lemma ahx_s (b m p q) : ahx b m p q = ahx b m q p := by simp only [ahx, tri_s p q]
lemma ahy_s (b m p q) : ahy b m p q = ahy b m q p := by simp only [ahy, tri_s p q]
lemma ahz_s (b m p q) : ahz b m p q = ahz b m q p := by simp only [ahz, tri_s p q]
lemma a0x_e (b m) : fm KX KX (a0x b m) = dg fun k : Fin KX => ax m k := by ext; /-> x✝¹ x✝ : Fin KX  ⊢ fm KX KX (a0x b m) x✝¹ x✝ = dg (fun k => ax m ↑k) x✝¹ x✝ -/ simp [fm, a0x, dg, Fin.val_inj]
lemma a0z_e (t m) : fm KZ KZ (a0z t m) = dg fun k : Fin KZ => bz t m k := by ext; /-> x✝¹ x✝ : Fin KZ  ⊢ fm KZ KZ (a0z t m) x✝¹ x✝ = dg (fun k => bz t m ↑k) x✝¹ x✝ -/ simp [fm, a0z, dg, Fin.val_inj]
lemma bd_of {n c} {A : ℕ → ℕ → ℝ} (s : ∀ p q, A p q = A q p) (h : psd n A ∧ psd n fun p q => (if p = q then c else 0) - A p q) : Bd (fm n n A) c :=
  ⟨fun _ _ => s _ _, psd_f h.1, fun f => by have := psd_f h.2 f; simp only [Fin.val_inj, qf_sub, qf_id] at this; /-> this : 0 ≤ c * n2 f - qf (fun a b => A ↑a ↑b) f  ⊢ qf (fm n n A) f ≤ c * n2 f -/ exact sub_nonneg.1 this⟩
lemma Tqx : Tq KF ex lx = qf (fm KF KF Tfx) := by
  ext f; rw [Tq, ← qf_gram]; congr 1; ext; rw [fm, Tfx, sum_range]; /-> f : Fin KF → ℝ;  x✝¹ x✝ : Fin KF  ⊢ ∑ s, lk KF ex lx ↑s * df ex ↑s ↑x✝¹ * df ex ↑s ↑x✝ = ∑ i, lkx ↑i * dfx ↑x✝¹ ↑i * dfx ↑x✝ ↑i -/ rfl
lemma Tqz : Tq KZ ez lz = qf (fm KZ KZ Tfz) := by
  ext f; rw [Tq, ← qf_gram]; congr 1; ext; rw [fm, Tfz, sum_range]; /-> f : Fin KZ → ℝ;  x✝¹ x✝ : Fin KZ  ⊢ ∑ s, lk KZ ez lz ↑s * df ez ↑s ↑x✝¹ * df ez ↑s ↑x✝ = ∑ i, lkz ↑i * dfz ↑x✝¹ ↑i * dfz ↑x✝ ↑i -/ rfl
def gw (w : ℕ) (s : Fin 4 × QQ) := gx (wi w) (mi (s.1 / 2) s.2.1.1) * gx (wj w) (mi (s.1 % 2) s.2.1.2) * gz (wk w) s.2.2
def vc (t v b : ℕ) (a : Fin (mM b)) := vec t v b a
def LP (G : ∀ b : Fin 4, PP b → ℝ) := asm fun b => xp (UB b) (G b)
def LM (x : ∀ b : Fin 4, Fin (mM b) → ℝ) := LP fun b => xp (BB b) (x b)
def lv (t w l : ℕ) := LM fun b => vc t (vo w + l) b
def uM (b : ℕ) (f : QQ → ℝ) := tr (BB b) (tr (UB b) f)
def DT (q : QQ) := ∑ j ∈ range ND, Dx (j + 1) q.1.1 q.1.2 * Dz (j + 1) q.2
def r1 (b : ℕ) (f : QQ → ℝ) := f - xp (UB b) (xp (BB b) (uM b f))
def r2 (b : ℕ) (f : QQ → ℝ) := f - xp (UB b) (tr (UB b) f)
def NLb (b : ℕ) (G : PP b → ℝ) (u : Fin (mM b) → ℝ) := bf (fun (a : Fin (mM b)) (j : PP b) => ∑ i ∈ range NO, Od b i a * vv b j.1 j.2 i) u G + bf (fun a c : Fin (mM b) => NN b a c) u u
def lo3 (h : ℕ → ℕ → ℕ → ℕ → ℝ) (t : ℕ) (f : QQ → ℝ) := ∑ q : QQ, h t q.1.1 q.1.2 q.2 * f q ^ 2
lemma Yf_e (b k p) : UY b k p = Yf b p k.1 k.2 := by simp only [UY, mm, kr, fm, Yf, Y1, sum_range, Fintype.sum_prod_type, mul_sum]; /-> ⊢ ∑ x, ∑ x_1, Ux (b / 2) ↑k.1 ↑x * Ux (b % 2) ↑k.2 ↑x_1 * Uy b (↑x_1 + nx * ↑x) ↑p = ∑ i, ∑ i_1, Ux (b / 2) ↑k.1 ↑i * (Ux (b % 2) ↑k.2 ↑i_1 * Uy b (↑i_1 + nx * ↑i) ↑p) -/ scr
lemma AC_e (n b c) (p : Fin (nP b)) (q : Fin (nP c)) (h : q < nM c) : gal (UY b) (fun k => gp (ci n) (b / 2) (c / 2) k.1 * gp (cj n) (b % 2) (c % 2) k.2) (UY c) p q = AC n b p c q := by
  rw [UY, UY, gal_mm, gal_kr _ (fun k : Fin KX => gp (ci n) (b / 2) (c / 2) k) _ _ (fun k : Fin KX => gp (cj n) (b % 2) (c % 2) k), AC, if_pos ⟨p.2, h⟩]
  --> ⊢ (bf (kr (gal (fm KX nx (Ux (b / 2))) (fun k => gp (ci n) (b / 2) (c / 2) ↑k) (fm KX nx (Ux (c / 2)))) (gal (fm KX nx (Ux (b % 2))) (fun k => gp (cj n) (b % 2) (c % 2) ↑k) (fm KX nx (Ux (c % 2))))) (fun x => Uy b (↑x.2 + nx * ↑x.1) ↑p) fun x => Uy c (↑x.2 + nx * ↑x.1) ↑q) = ∑ j ∈ range nx, ∑ k ∈ range nx, A2 (cj n) b (c % 2) (↑p) j k * A1 (ci n) (b / 2) c (↑q) j k
  have e (i b c) : gal (fm KX nx (Ux b)) (fun k => gp i b c k) (fm KX nx (Ux c)) = fm nx nx (GX i b c) := by ext; /-> x✝¹ x✝ : Fin nx  ⊢ gal (fm KX nx (Ux b)) (fun k => gp i b c ↑k) (fm KX nx (Ux c)) x✝¹ x✝ = fm nx nx (GX i b c) x✝¹ x✝ -/ simp only [gal, fm, GX, sum_range]
  simp only [e, bf, kr, fm, A1, A2, sum_range, Fintype.sum_prod_type, sum_mul_sum]; sc; rw [sum3]; /-> x✝¹ : Fin nx;  x✝ : x✝¹ ∈ univ  ⊢ ∑ c_1, ∑ a, ∑ b_1, Uy b (↑a + nx * ↑x✝¹) ↑p * (GX (ci n) (b / 2) (c / 2) ↑x✝¹ ↑b_1 * GX (cj n) (b % 2) (c % 2) ↑a ↑c_1) * Uy c (↑c_1 + nx * ↑b_1) ↑q = ∑ i, ∑ i_1, ∑ j, Uy b (↑i_1 + nx * ↑x✝¹) ↑p * GX (cj n) (b % 2) (c % 2) ↑i_1 ↑i * (GX (ci n) (b / 2) (c / 2) ↑x✝¹ ↑j * Uy c (↑i + nx * ↑j) ↑q) -/ scr
variable (F : Facts)
include F
lemma axX : Ax 9.4 KF ex lx := ⟨(f2 F).1, (f2 F).2.1, (f2 F).2.2⟩
lemma axZ : Ax 9.1 KZ ez lz := ⟨(f4 F).1, (f4 F).2.1, (f4 F).2.2⟩
lemma stageB (b : ℕ) (hb : b < 4) : Stage (J := Fin 3 × Fin NA) (UB b) (TB b) (TH b) (fun m => dg fun q : QQ => axy q.1.1 q.1.2 m.2 * bz m.1 m.2 q.2) (fun m => AH b m.1 m.2) fun _ => 1 := by
  have B (m : Fin NA) := f19 F m m.2
  --> B : ∀ (m : Fin NA), 0 ≤ BX ↑m ∧ 0 ≤ BY ↑m ∧ ∑ t ∈ range 3, bmax t ↑m ≤ capy ↑m ∧ (∀ k < KX, 0 ≤ ax (↑m) k ∧ ax (↑m) k ≤ BX ↑m) ∧ ∀ t < 3, ∀ k < KZ, 0 ≤ bz t (↑m) k ∧ bz t (↑m) k ≤ bmax t ↑m
  have bx (b) (m : Fin NA) : Bd (fm KX KX (a0x b m)) (BX m) := a0x_e .. ▸ bd_dg fun k => (B m).2.2.2.1 k k.2
  have bz' (m : Fin 3 × Fin NA) : Bd (fm KZ KZ (a0z m.1 m.2)) (bmax m.1 m.2) := a0z_e .. ▸ bd_dg fun k => (B m.2).2.2.2.2 _ m.1.2 k k.2
  have hx (b) (h : b < 2) (m : Fin NA) : Bd (fm nx nx (ahx b m)) (BX m) := bd_of (ahx_s _ _) ((f10 F b h).2 m m.2)
  have X (b) (h : b < 2) := stage_of (J := Fin NA) (T := Tx b) (U := Ux b) (S := Thx b) (E := EEx b) (a := fun m => a0x b m) (b := fun m => ahx b m) (aU := fun m => aUx b m) (e := fun m => emx b m) (c := fun m => capy m * BX m)
    (f7 F b h) (fun m => f8 F b h m m.2) (f9 F b h) (fun _ _ => sum_range _) (by simp [aUx, a0x, Fin.val_inj]) (by unfold a0x; grind) fun m => (bx b m).l
  --> X : ∀ b < 2, Stage (fm KX nx (Ux b)) (qf (fm KX KX (Tx b))) (qf (fm nx nx (Thx b))) (fun m => fm KX KX (a0x b ↑m)) (fun m => fm nx nx (ahx b ↑m)) fun m => capy ↑m * BX ↑m
  have Z := stage_of (J := Fin 3 × Fin NA) (T := Tfz) (U := Uz) (S := Thz) (E := EEz) (a := fun m => a0z m.1 m.2) (b := fun m => ahz m.1 m.2) (aU := fun m => aUz m.1 m.2) (e := fun m => emz m.1 m.2) (c := fun m => 1 * BY m.2)
    (f15 F) (fun m => f16 F _ m.1.2 _ m.2.2) (f17 F) (by simp [EEz, sum_range, Fintype.sum_prod_type]) (by simp [aUz, a0z, Fin.val_inj]) (by unfold a0z; grind) fun m => (bz' m).l
  --> Z : Stage (fm KZ nz Uz) (qf (fm KZ KZ Tfz)) (qf (fm nz nz Thz)) (fun m => fm KZ KZ (a0z ↑m.1 ↑m.2)) (fun m => fm nz nz (ahz ↑m.1 ↑m.2)) fun m => 1 * BY ↑m.2
  have b1 : b / 2 < 2 := by omega
  have b2 : b % 2 < 2 := by omega
  have e (m) : (fun i j => fm (nx * nx) (nx * nx) (a0y b m) (finProdFinEquiv i) (finProdFinEquiv j)) = kr (fm nx nx (ahx (b / 2) m)) (fm nx nx (ahx (b % 2) m)) := by
    ext; /-> x✝¹ x✝ : Fin nx × Fin nx  ⊢ fm (nx * nx) (nx * nx) (a0y b m) (finProdFinEquiv x✝¹) (finProdFinEquiv x✝) = kr (fm nx nx (ahx (b / 2) m)) (fm nx nx (ahx (b % 2) m)) x✝¹ x✝ -/ simp only [fm, a0y, fp_d, fp_m, kr]
  have Y := stage_of (J := Fin NA) (T := Ty b) (U := Uy b) (S := Thy b) (E := EEy b) (a := fun m => a0y b m) (b := fun m => ahy b m) (aU := fun m => aUy b m) (e := fun m => emy b m) (c := fun m => capy m)
    (f11 F b hb) (fun m => f12 F b hb m m.2) (f13 F b hb) (fun _ _ => sum_range _)
    (fun m i p => by rw [← finProdFinEquiv.sum_comp]; simp only [a0y, fp_d, fp_m]; /-> m : Fin NA;  i : Fin (nx * nx);  p : ℕ  ⊢ aUy b (↑m) (↑i) p = ∑ x, ahx (b / 2) (↑m) (↑i / nx) ↑x.1 * ahx (b % 2) (↑m) (↑i % nx) ↑x.2 * Uy b (↑(finProdFinEquiv x)) p -/ simp [aUy, aU1, sum_range, Fintype.sum_prod_type, mul_sum, mul_assoc])
    (fun m i j => by unfold a0y; congr 1 <;> apply ahx_s) fun m f => by
      --> m : Fin NA;  f : Fin (nx * nx) → ℝ  ⊢ 0 ≤ qf (fm (nx * nx) (nx * nx) (a0y b ↑m)) f
      obtain ⟨v, l, -, p, E⟩ := (hx _ b2 m).dec
      --> v : Fin nx → Fin nx → ℝ;  l : Fin nx → ℝ;  p : ∀ (s : Fin nx), 0 ≤ l s ∧ l s ≤ BX ↑m
      --> E : ∀ (α : Type) [inst : Fintype α] (A : α → α → ℝ) (f : α × Fin nx → ℝ), qf (kr A (fm nx nx (ahx (b % 2) ↑m))) f = ∑ s, l s * qf A fun a => ∑ y, v s y * f (a, y)
      rw [← qf_eqv finProdFinEquiv, e, E]; /-> ⊢ 0 ≤ ∑ s, l s * qf (fm nx nx (ahx (b / 2) ↑m)) fun a => ∑ y, v s y * (f ∘ ⇑finProdFinEquiv) (a, y) -/ exact sum_nonneg fun s _ => mul_nonneg (p s).1 ((hx _ b1 m).l _)
  --> Y : Stage (fm (nx * nx) (nP b) (Uy b)) (qf (fm (nx * nx) (nx * nx) (Ty b))) (qf (fm (nP b) (nP b) (Thy b))) (fun m => fm (nx * nx) (nx * nx) (a0y b ↑m)) (fun m => fm (nP b) (nP b) (ahy b ↑m)) fun m => capy ↑m
  have XX := (X _ b1).kron (X _ b2) (bx _) (hx _ b1) (fun m => (B m).1) (fun m => (B m).1) (sos_qf (psd_f (f18 F _ b2))) (sos_qf (psd_f (f10 F _ b1).1))
  --> XX : Stage (kr (fm KX nx (Ux (b / 2))) (fm KX nx (Ux (b % 2)))) (ts (qf (fm KX KX (Tx (b / 2)))) (qf (fm KX KX (Tx (b % 2))))) (ts (qf (fm nx nx (Thx (b / 2)))) (qf (fm nx nx (Thx (b % 2))))) (fun m => kr (fm KX KX (a0x (b / 2) ↑m)) (fm KX KX (a0x (b % 2) ↑m))) (fun m => kr (fm nx nx (ahx (b / 2) ↑m)) (fm nx nx (ahx (b % 2) ↑m))) fun m => capy ↑m
  have XY := XX.comp ((Y.eqv finProdFinEquiv (Equiv.refl _)).of rfl (by
    --> ⊢ (fun f => qf (fm (nx * nx) (nx * nx) (Ty b)) (f ∘ ⇑finProdFinEquiv.symm)) = ts (qf (fm nx nx (Thx (b / 2)))) (qf (fm nx nx (Thx (b % 2))))
    ext f; rw [← ts_qf, ← qf_eqv finProdFinEquiv]; simp only [fm, Ty, fp_d, fp_m, Fin.val_inj, Function.comp_assoc, Equiv.symm_comp_self, Function.comp_id]) rfl (funext fun m => e m) rfl)
  have R := XY.rep (d := fun m : Fin 3 × Fin NA => 1 * bmax m.1 m.2) fun m => by simpa [sum_range] using (B m).2.2.1
  refine (R.kron Z bz' (fun m => bd_of (ahy_s _ _) ((f14 F b hb).2 _ m.2.2)) (fun m => by have := (B m.2).2.2.2.2 _ m.1.2 0 (f0 F).2.2.1; linarith [this.1, this.2]) (fun m => (B m.2).2.1)
    (Tqz ▸ (axZ F).sos) (sos_qf (psd_f (f14 F b hb).1))).of rfl rfl rfl ?_ rfl
  --> ⊢ (fun m => kr (kr (fm KX KX (a0x (b / 2) ↑m.2)) (fm KX KX (a0x (b % 2) ↑m.2))) (fm KZ KZ (a0z ↑m.1 ↑m.2))) = fun m => …
  simp only [a0x_e, a0z_e, kr_dg, axy]
section
variable {b : Fin 4}
lemma paM (a : Fin (mM b)) : pa b a < nM b := (f29 F b b.2).2 a a.2
lemma paP (a : Fin (mM b)) : pa b a < nP b := (paM F a).trans_le (f29 F b b.2).1
lemma BB_tr (G : PP b → ℝ) (a) : ∑ i, BB b i a * G i = ∑ r : Fin nz, Zd b a r * G (⟨_, paP F a⟩, r) := by
  simp only [BB, Fintype.sum_prod_type_right, ite_mul, zero_mul, pick (paP F a)]
lemma BB_xp (x : ℕ → ℝ) (i : PP b) : ∑ k ∈ range (cnt b i.1), Zd b (ofs b i.1 + k) i.2 * x (ofs b i.1 + k) = ∑ a, BB b i a * x a := by
  rw [fiber (f28 F b b.2 _ i.1.2) fun a => Zd b a i.2 * x a]; /-> ⊢ (∑ a, if pa ↑b ↑a = ↑i.1 then Zd ↑b ↑a ↑i.2 * x ↑a else 0) = ∑ a, BB (↑b) i a * x ↑a -/ simp [BB]
lemma BB_kr {c} (A : Fin (nP c) → Fin (nP b) → ℝ) (Z : Fin nz → Fin nz → ℝ) (i a) : ∑ j, kr A Z i j * BB b j a = A i.1 ⟨_, paP F a⟩ * ∑ s, Z i.2 s * Zd b a s := by
  simp only [mul_comm _ (BB _ _ _), BB_tr F, kr, mul_sum]; /-> ⊢ ∑ x, Zd ↑b ↑a ↑x * (A i.1 ⟨pa ↑b ↑a, ⋯⟩ * Z i.2 x) = ∑ i_1, A i.1 ⟨pa ↑b ↑a, ⋯⟩ * (Z i.2 i_1 * Zd ↑b ↑a ↑i_1) -/ scr
lemma DG_e (m) (x y : Fin (mM b) → ℝ) : (xp (UB b) (xp (BB b) x) ⬝ᵥ fun q => Dx m q.1.1 q.1.2 * Dz m q.2 * xp (UB b) (xp (BB b) y) q) = bf (fun a c : Fin (mM b) => DG m b a c) x y := by
  rw [gal_bf, UB, gal_kr _ (fun k : Fin KX × Fin KX => Dx m k.1 k.2) _ _ (fun k : Fin KZ => Dz m k), ← bf_mr, bf_r, xp_dot]
  --> ⊢ x ⬝ᵥ tr (BB ↑b) (xp (fun i j => ∑ k, kr (gal (UY ↑b) (fun k => Dx m ↑k.1 ↑k.2) (UY ↑b)) (gal (fm KZ nz Uz) (fun k => Dz m ↑k) (fm KZ nz Uz)) i k * BB (↑b) k j) y) = bf (fun a c => DG m ↑b ↑a ↑c) x y
  change _ ⬝ᵥ xp (fun a i => BB b i a) _ = _
  --> ⊢ x ⬝ᵥ xp (fun a i => BB (↑b) i a) … = bf (fun a c => DG m ↑b ↑a ↑c) x y
  rw [← xp_mm, ← bf_r]; congr 1; ext a c; simp only [mm, BB_kr F, BB_tr F, DG, mul_left_comm (Zd _ _ _), ← mul_sum]; congr 1
  --> a c : Fin (mM ↑b)
  --> ⊢ gal (UY ↑b) (fun k => Dx m ↑k.1 ↑k.2) (UY ↑b) ⟨pa ↑b ↑a, ⋯⟩ ⟨pa ↑b ↑c, ⋯⟩ = DY0 m (↑b) (min (pa ↑b ↑a) (pa ↑b ↑c)) (max (pa ↑b ↑a) (pa ↑b ↑c))
  · rw [DY0, if_pos ⟨min_le_max, max_lt (paM F a) (paM F c)⟩]; simp only [gal, Yf_e, sum_range, Fintype.sum_prod_type]
    --> ⊢ ∑ x, ∑ x_1, Yf (↑b) (pa ↑b ↑a) ↑x ↑x_1 * Dx m ↑x ↑x_1 * Yf (↑b) (pa ↑b ↑c) ↑x ↑x_1 = ∑ i, ∑ i_1, Dx m ↑i ↑i_1 * Yf (↑b) (min (pa ↑b ↑a) (pa ↑b ↑c)) ↑i ↑i_1 * Yf (↑b) (max (pa ↑b ↑a) (pa ↑b ↑c)) ↑i ↑i_1
    rcases le_total (pa b a) (pa b c) with h | h <;> simp only [h, min_eq_left, min_eq_right, max_eq_left, max_eq_right] <;> scr
  --> a c : Fin (mM ↑b)
  --> ⊢ ∑ i, Zd ↑b ↑a ↑i * ∑ x, gal (fm KZ nz Uz) (fun k => Dz m ↑k) (fm KZ nz Uz) i x * Zd ↑b ↑c ↑x = ∑ r ∈ range nz, Zd (↑b) (↑a) r * DZ1 m (↑b) (↑c) r
  · simp only [gal, fm, DZ1, DZ0, sum_range]
lemma block (f : QQ → ℝ) : 0.85 * n2 f + (0.22 - 0.85) * n2 (tr (UB b) f) + ∑ n : Fin (mM b), (ed b n - 0.22) * (∑ a : Fin (mM b), Ed b n a * uM b f a) ^ 2 ≤
    TB b f - lo3 ref 0 f - lo3 ref 1 (r1 b f) - lo3 ref 2 (r2 b f) + ∑ q, DT q * xp (UB b) (xp (BB b) (uM b f)) q ^ 2 + 4 * NLb b (tr (UB b) f) (uM b f) := by
  have S := (stageB F b b.2).use f fun m => ![0, xp (BB b) (uM b f), tr (UB b) f] m.1
  --> S : TH (↑b) (tr (UB ↑b) f) - ∑ m, qf (AH ↑b ↑m.1 ↑m.2) (tr (UB ↑b) f - ![0, xp (BB ↑b) (uM (↑b) f), tr (UB ↑b) f] m.1) + 0.85 * (n2 f - n2 (tr (UB ↑b) f)) ≤ TB (↑b) f - ∑ m, qf (dg fun q => axy ↑q.1.1 ↑q.1.2 ↑m.2 * bz ↑m.1 ↑m.2 ↑q.2) (f - xp (UB ↑b) (![0, xp (BB ↑b) (uM (↑b) f), tr (UB ↑b) f] m.1))
  have l (t f) : ∑ m : Fin NA, qf (dg fun q : QQ => axy q.1.1 q.1.2 m * bz t m q.2) f = lo3 ref t f := by simp only [qf_dg, lo3, ref, sum_range, sum_mul]; /-> ⊢ ∑ x, ∑ a, axy ↑a.1.1 ↑a.1.2 ↑x * bz t ↑x ↑a.2 * f a ^ 2 = ∑ x, ∑ i, axy ↑x.1.1 ↑x.1.2 ↑i * bz t ↑i ↑x.2 * f x ^ 2 -/ exact sum_comm
  simp only [Fintype.sum_prod_type (α₁ := Fin 3), l, Fin.sum_univ_three, Matrix.cons_val, sub_self, qf_z, xp_z, sub_zero, sum_const_zero, Fin.val_zero, Fin.val_one, Fin.val_two] at S
  --> S : TH (↑b) (tr (UB ↑b) f) - (∑ x, qf (AH (↑b) 0 ↑x) (tr (UB ↑b) f) + ∑ x, qf (AH (↑b) 1 ↑x) (tr (UB ↑b) f - xp (BB ↑b) (uM (↑b) f)) + 0) + 0.85 * (n2 f - n2 (tr (UB ↑b) f)) ≤ TB (↑b) f - (lo3 ref 0 f + lo3 ref 1 (f - xp (UB ↑b) (xp (BB ↑b) (uM (↑b) f))) + lo3 ref 2 (f - xp (UB ↑b) (tr (UB ↑b) f)))
  have d (u) : ∑ q, DT q * xp (UB b) (xp (BB b) u) q ^ 2 = ∑ m : Fin ND, bf (fun a c : Fin (mM b) => DG (m + 1) b a c) u u := by
    simp only [← DG_e F, DT, sum_range, sum_mul, dotProduct]; rw [sum_comm]; /-> ⊢ ∑ y, ∑ x, Dx (↑y + 1) ↑x.1.1 ↑x.1.2 * Dz (↑y + 1) ↑x.2 * xp (UB ↑b) (xp (BB ↑b) u) x ^ 2 = ∑ x, ∑ x_1, xp (UB ↑b) (xp (BB ↑b) u) x_1 * (Dx (↑x + 1) ↑x_1.1.1 ↑x_1.1.2 * Dz (↑x + 1) ↑x_1.2 * xp (UB ↑b) (xp (BB ↑b) u) x_1) -/ scr
  rw [d]; simp only [r1, r2, uM] at S ⊢; generalize tr (UB b) f = G at *
  --> G : PP ↑b → ℝ
  --> S : TH (↑b) G - (∑ x, qf (AH (↑b) 0 ↑x) G + ∑ x, qf (AH (↑b) 1 ↑x) (G - xp (BB ↑b) (tr (BB ↑b) G)) + 0) + 0.85 * (n2 f - n2 G) ≤ TB (↑b) f - (lo3 ref 0 f + lo3 ref 1 (f - xp (UB ↑b) (xp (BB ↑b) (tr (BB ↑b) G))) + lo3 ref 2 (f - xp (UB ↑b) G))
  --> ⊢ 0.85 * n2 f + (0.22 - 0.85) * n2 G + ∑ n, (ed ↑b ↑n - 0.22) * (∑ a, Ed ↑b ↑n ↑a * tr (BB ↑b) G a) ^ 2 ≤ TB (↑b) f - lo3 ref 0 f - lo3 ref 1 (f - xp (UB ↑b) (xp (BB ↑b) (tr (BB ↑b) G))) - lo3 ref 2 (f - xp (UB ↑b) G) + ∑ m, bf (fun a c => DG (↑m + 1) ↑b ↑a ↑c) (tr (BB ↑b) G) (tr (BB ↑b) G) + 4 * NLb (↑b) G (tr (BB ↑b) G)
  have P := psd_e (f33 F b b.2) finProdFinEquiv G
  --> P : 0 ≤ qf (fun i j => KK (↑b) (↑(finProdFinEquiv i) / nz) (↑(finProdFinEquiv i) % nz) (↑(finProdFinEquiv j) / nz) (↑(finProdFinEquiv j) % nz)) G
  simp only [fp_d, fp_m] at P
  --> P : 0 ≤ qf (fun i j => KK ↑b ↑i.1 ↑i.2 ↑j.1 ↑j.2) G
  let W := fun i j => ∑ m : Fin NA, AH b 1 m i j
  have w (a : Fin (mM b)) (j : PP b) : WB b a j.1 j.2 = ∑ i, BB b i a * W i j := by
    rw [BB_tr F]; simp only [W, WB, WZ, AH, kr, fm, sum_range, mul_sum]; rw [sum_comm]; /-> ⊢ ∑ y, ∑ x, ahy (↑b) (↑x) (pa ↑b ↑a) ↑j.1 * (Zd ↑b ↑a ↑y * ahz 1 ↑x ↑y ↑j.2) = ∑ x, ∑ i, Zd ↑b ↑a ↑x * (ahy (↑b) (↑i) (pa ↑b ↑a) ↑j.1 * ahz 1 ↑i ↑x ↑j.2) -/ scr
  have m (a c : Fin (mM b)) : MM b a c = ∑ m : Fin ND, DG (m + 1) b a c + 4 * NN b a c - ∑ j, (∑ i, BB b i a * W i j) * BB b j c - ∑ n : Fin (mM b), (ed b n - 0.22) * Ed b n a * Ed b n c := by
    rw [MM, if_pos ⟨a.2, c.2⟩]; simp only [← w]; /-> ⊢ ∑ m ∈ range ND, DG (m + 1) ↑b ↑a ↑c + 4 * NN ↑b ↑a ↑c - ∑ s ∈ range nz, WB (↑b) (↑a) (pa ↑b ↑c) s * Zd (↑b) (↑c) s - ∑ n ∈ range (mM ↑b), (ed (↑b) n - 0.22) * Ed (↑b) n ↑a * Ed (↑b) n ↑c = … - ∑ x, WB ↑b ↑a ↑x.1 ↑x.2 * BB (↑b) x c - … -/ simp only [sum_range, mul_comm (WB _ _ _ _), BB_tr F]
  have r (a : Fin (mM b)) (j : PP b) : Rr b j.1 j.2 a = 2 * ∑ i, BB b i a * W i j + ∑ c : Fin (mM b), MM b a c * BB b j c + 4 * ∑ i ∈ range NO, Od b i a * vv b j.1 j.2 i := by
    simp only [Rr, w, mul_comm (MM _ _ _), BB_xp F (MM b a)]
  have k (i j : PP b) : KK b i.1 i.2 j.1 j.2 = (if i.2 = j.2 then fm _ _ (Thy b) i.1 j.1 else 0) + (if i.1 = j.1 then fm nz nz Thz i.2 j.2 else 0) - (if i = j then 0.22 else 0) - (∑ m : Fin NA, AH b 0 m i j + W i j) + ∑ a, BB b i a * Rr b j.1 j.2 a := by
    rw [KK, BB_xp F (Rr b j.1 j.2)]; simp only [Fin.val_inj, Prod.ext_iff, fm, W, AH, kr, ayT, azT, mul_add, sum_add_distrib, sum_range]
  --> k : ∀ (i j : PP ↑b), KK ↑b ↑i.1 ↑i.2 ↑j.1 ↑j.2 = (((if i.2 = j.2 then fm (nP ↑b) (nP ↑b) (Thy ↑b) i.1 j.1 else 0) + if i.1 = j.1 then fm nz nz Thz i.2 j.2 else 0) - if i = j then 0.22 else 0) - (∑ m, AH (↑b) 0 (↑m) i j + W i j) + ∑ a, BB (↑b) i a * Rr ↑b ↑j.1 ↑j.2 ↑a
  simp only [k] at P
  --> P : 0 ≤ qf (fun i j => (((if i.2 = j.2 then fm (nP ↑b) (nP ↑b) (Thy ↑b) i.1 j.1 else 0) + if i.1 = j.1 then fm nz nz Thz i.2 j.2 else 0) - if i = j then 0.22 else 0) - (∑ m, AH (↑b) 0 (↑m) i j + W i j) + ∑ a, BB (↑b) i a * Rr ↑b ↑j.1 ↑j.2 ↑a) G
  rw [qf_add, qf_sub, qf_sub, ts_qf, qf_id, qf_add, qf_sum, qf_bf (fun i j => ∑ a, BB b i a * _), bf_ml] at P
  --> P : 0 ≤ ts (qf (fm (nP ↑b) (nP ↑b) (Thy ↑b))) (qf (fm nz nz Thz)) G - 0.22 * n2 G - (∑ c, qf (AH (↑b) 0 ↑c) G + qf W G) + bf (fun a j => Rr ↑b ↑j.1 ↑j.2 ↑a) (tr (BB ↑b) G) G
  simp only [r] at P; rw [bf_add, bf_add, bf_mul, bf_mul, bf_ml, bf_mr] at P
  --> P : 0 ≤ … + (2 * bf W (tr (fun a i => BB (↑b) i a) (tr (BB ↑b) G)) G + bf (fun a c => MM ↑b ↑a ↑c) (tr (BB ↑b) G) (xp (fun c j => BB (↑b) j c) G) + 4 * bf (fun a j => ∑ i ∈ range NO, Od (↑b) i ↑a * vv (↑b) (↑j.1) (↑j.2) i) (tr (BB ↑b) G) G)
  rw [show xp (fun i l => BB b l i) G = tr (BB b) G from rfl] at P
  --> P : 0 ≤ … + (… + bf (fun a c => MM ↑b ↑a ↑c) (tr (BB ↑b) G) (tr (BB ↑b) G) + …)
  generalize tr (BB b) G = u at *
  --> u : Fin (mM ↑b) → ℝ
  --> S : TH (↑b) G - (∑ x, qf (AH (↑b) 0 ↑x) G + ∑ x, qf (AH (↑b) 1 ↑x) (G - xp (BB ↑b) u) + 0) + 0.85 * (n2 f - n2 G) ≤ TB (↑b) f - (lo3 ref 0 f + lo3 ref 1 (f - xp (UB ↑b) (xp (BB ↑b) u)) + lo3 ref 2 (f - xp (UB ↑b) G))
  --> P : 0 ≤ … + (2 * bf W (tr (fun a i => BB (↑b) i a) u) G + bf (fun a c => MM ↑b ↑a ↑c) u u + 4 * bf … u G)
  --> ⊢ 0.85 * n2 f + (0.22 - 0.85) * n2 G + ∑ n, (ed ↑b ↑n - 0.22) * (∑ a, Ed ↑b ↑n ↑a * u a) ^ 2 ≤ TB (↑b) f - lo3 ref 0 f - lo3 ref 1 (f - xp (UB ↑b) (xp (BB ↑b) u)) - lo3 ref 2 (f - xp (UB ↑b) G) + ∑ m, bf (fun a c => DG (↑m + 1) ↑b ↑a ↑c) u u + 4 * NLb (↑b) G u
  simp only [m] at P; rw [bf_sub, bf_sub, bf_add, bf_sum, bf_mul, bf_mr (B := BB b), bf_ml (B := W), ← qf_bf (fun a c : Fin (mM b) => ∑ n : Fin (mM b), _), qf_gram] at P
  --> P : 0 ≤ … + (2 * ∑ c, bf (AH (↑b) 1 ↑c) (tr (fun a i => BB (↑b) i a) u) G + (bf (fun a c => ∑ m, DG (↑m + 1) ↑b ↑a ↑c) u u + 4 * bf (fun a c => NN ↑b ↑a ↑c) u u - bf W (tr (fun a i => BB (↑b) i a) u) (xp (BB ↑b) u) - ∑ s, (ed ↑b ↑s - 0.22) * (∑ a, Ed ↑b ↑s ↑a * u a) ^ 2) + …)
  rw [show tr (fun i l => BB b l i) u = xp (BB b) u from rfl] at P
  --> P : 0 ≤ … + (2 * ∑ c, bf (AH (↑b) 1 ↑c) (xp (BB ↑b) u) G + (… - bf W (xp (BB ↑b) u) (xp (BB ↑b) u) - …) + …)
  rw [← qf_sum (fun m : Fin NA => AH b 1 m), qf_diff] at S
  --> S : TH (↑b) G - (∑ x, qf (AH (↑b) 0 ↑x) G + (qf (fun a b_1 => ∑ c, AH (↑b) 1 (↑c) a b_1) G - bf (fun a b_1 => ∑ c, AH (↑b) 1 (↑c) a b_1) G (xp (BB ↑b) u) - bf (fun a b_1 => ∑ c, AH (↑b) 1 (↑c) a b_1) (xp (BB ↑b) u) G + qf (fun a b_1 => ∑ c, AH (↑b) 1 (↑c) a b_1) (xp (BB ↑b) u)) + 0) + 0.85 * (n2 f - n2 G) ≤ …
  have s := bf_s (K := W) (fun i j => by simp only [W, AH, kr, fm]; sc; rw [ahy_s, ahz_s]) G (xp (BB b) u)
  --> s : bf W (xp (BB ↑b) u) G = bf W G (xp (BB ↑b) u)
  simp only [qf_bf _ (xp _ _), W, NLb, TH] at P S s ⊢; rw [bf_sum fun (m : Fin ND) (a c : Fin (mM b)) => DG (m + 1) b a c, ← bf_sum fun m : Fin NA => AH b 1 m] at P; linarith
lemma bes3 (G : PP b → ℝ) : n2 (fun n : Fin (mM b) => ∑ a : Fin (mM b), Ed b n a * tr (BB b) G a) ≤ n2 G := by
  refine le_trans (bes_of (fun a n : Fin (mM b) => Ed b n a) (fun c => by simpa only [Fin.val_inj, sum_range] using psd_f (f30 F b b.2).2 c) _) (bes_of _ (fun c => ?_) _)
  --> c : Fin (mM ↑b) → ℝ
  --> ⊢ 0 ≤ qf (fun p q => (if p = q then 1 else 0) - ∑ k, BB (↑b) k p * BB (↑b) k q) c
  refine (psd_f (f30 F b b.2).1 c).trans (le_of_eq ?_); congr 1; ext a c; rw [BB_tr F]; /-> a c : Fin (mM ↑b)  ⊢ ((if ↑a = ↑c then 1 else 0) - if pa ↑b ↑a = pa ↑b ↑c then ∑ r ∈ range nz, Zd (↑b) (↑a) r * Zd (↑b) (↑c) r else 0) = (if a = c then 1 else 0) - ∑ r, Zd ↑b ↑a ↑r * BB ↑b (⟨pa ↑b ↑a, ⋯⟩, r) c -/ simp [BB, Fin.val_inj, sum_range, eq_comm (a := pa b c)]
end
lemma LP_g (w t v) (h : wv v = w) (G) : LP G ⬝ᵥ (gw w * LM fun b => vc t v b) = ∑ b, G b ⬝ᵥ fun i => t2 t v (wc w) i.2 b i.1 := by
  rw [LM, LP, LP, asm_g]; refine sum_congr rfl fun b _ => ?_
  --> b : Fin 4;  x✝ : b ∈ univ
  --> ⊢ (∑ c, xp (UB ↑b) (G b) ⬝ᵥ fun q => (∑ t, sg b t * sg c t / 4 * gw w (t, q)) * xp (UB ↑c) (xp (BB ↑c) (vc t v ↑c)) q) = …
  have e (c : Fin 4) (q : QQ) : ∑ t, sg b t * sg c t / 4 * gw w (t, q) = gp (wi w) (b / 2) (c / 2) q.1.1 * gp (wj w) (b % 2) (c % 2) q.1.2 * gz (wk w) q.2 := by
    have z (b) : s1 b 0 = 1 := by simp [s1]
    simp [Fin.sum_univ_four, sg, gw, gp, z]; ring
  simp only [e, gal_bf, bf_r, ← dotProduct_sum]; congr 1; ext i
  --> i : PP ↑b
  --> ⊢ (∑ i, xp (gal (UB ↑b) (fun k => gp (wi w) (↑b / 2) (↑i / 2) ↑k.1.1 * gp (wj w) (↑b % 2) (↑i % 2) ↑k.1.2 * gz (wk w) ↑k.2) (UB ↑i)) (xp (BB ↑i) (vc t v ↑i))) i = t2 t v (wc w) ↑i.2 ↑b ↑i.1
  rw [Finset.sum_apply, t2, sum_range]; refine sum_congr rfl fun c _ => ?_
  --> c : Fin 4;  x✝ : c ∈ univ
  --> ⊢ xp (gal (UB ↑b) (fun k => gp (wi w) (↑b / 2) (↑c / 2) ↑k.1.1 * gp (wj w) (↑b % 2) (↑c % 2) ↑k.1.2 * gz (wk w) ↑k.2) (UB ↑c)) (xp (BB ↑c) (vc t v ↑c)) i = ∑ q ∈ range (nM ↑c), AC (wc w) (↑b) (↑i.1) (↑c) q * t1 t v (↑i.2) (↑c) q
  rw [UB, UB, gal_kr _ (fun k : Fin KX × Fin KX => gp (wi w) (b / 2) (c / 2) k.1 * gp (wj w) (b % 2) (c % 2) k.2) _ _ (fun k : Fin KZ => gz (wk w) k), ← xp_mm]
  --> ⊢ xp (mm (kr (gal (UY ↑b) (fun k => gp (wi w) (↑b / 2) (↑c / 2) ↑k.1 * gp (wj w) (↑b % 2) (↑c % 2) ↑k.2) (UY ↑c)) (gal (fm KZ nz Uz) (fun k => gz (wk w) ↑k) (fm KZ nz Uz))) (BB ↑c)) (vc t v ↑c) i = …
  have f (q : Fin (nM c)) := fiber (f28 F c c.2 q (q.2.trans_le (f29 F c c.2).1)) fun a => vec t v c a * GZ1 (wk w) i.2 c a
  --> f : ∀ (q : Fin (nM ↑c)), ∑ k ∈ range (cnt ↑c ↑q), vec t v (↑c) (ofs ↑c ↑q + k) * GZ1 (wk w) (↑i.2) (↑c) (ofs ↑c ↑q + k) = ∑ a, if pa ↑c ↑a = ↑q then vec t v ↑c ↑a * GZ1 (wk w) ↑i.2 ↑c ↑a else 0
  rw [sum_range]; simp only [t1, h, f, mul_sum]; rw [sum_comm]; refine sum_congr rfl fun a _ => ?_
  --> a : Fin (mM ↑c);  x✝ : a ∈ univ
  --> ⊢ mm … (BB ↑c) i a * vc t v (↑c) a = ∑ x, AC (wc w) ↑b ↑i.1 ↑c ↑x * if pa ↑c ↑a = ↑x then vec t v ↑c ↑a * GZ1 (wk w) ↑i.2 ↑c ↑a else 0
  rw [mm, BB_kr F, wi, wj, AC_e _ _ _ _ _ (paM F a)]; simp only [mul_ite, mul_zero, pick (paM F a), gal, fm, GZ1, GZ0, sum_range, vc]; /-> ⊢ (AC (wc w) (↑b) (↑i.1) (↑c) (pa ↑c ↑a) * ∑ s, (∑ k, Uz ↑k ↑i.2 * gz (wk w) ↑k * Uz ↑k ↑s) * Zd ↑c ↑a ↑s) * vec t v ↑c ↑a = AC (wc w) (↑b) (↑i.1) (↑c) (pa ↑c ↑a) * (vec t v ↑c ↑a * ∑ s, (∑ k, Uz ↑k ↑i.2 * gz (wk w) ↑k * Uz ↑k ↑s) * Zd ↑c ↑a ↑s) -/ ring
lemma LM_g (w t v) (ht : t < 2) (h : wv v = w) (x) : LM x ⬝ᵥ (gw w * LM fun b => vc t v b) = ∑ b, x b ⬝ᵥ fun a => gM t v b a := by
  rw [LM, LP_g F w t v h]; sc; rw [xp_dot]; congr 1; ext a; rw [tr, BB_tr F]
  --> x✝¹ : Fin 4;  x✝ : x✝¹ ∈ univ;  a : Fin (mM ↑x✝¹)
  --> ⊢ ∑ r, Zd ↑x✝¹ ↑a ↑r * t2 t v (wc w) ↑(⟨pa ↑x✝¹ ↑a, ⋯⟩, r).2 ↑x✝¹ ↑(⟨pa ↑x✝¹ ↑a, ⋯⟩, r).1 = gM t v ↑x✝¹ ↑a
  interval_cases t <;> simp [gM, gP, gQ, paM F a, paP F a, h, sum_range]
lemma lv_dot (s t w) (l m : Fin (nl w)) : lv s w l ⬝ᵥ lv t w m = ipS s t w l m := by
  simp only [lv, LM, LP, asm_dot, ipS, Fin.is_lt, and_self, if_true, sum_range]; refine sum_congr rfl fun b _ => ?_
  --> b : Fin 4;  x✝ : b ∈ univ
  --> ⊢ xp (UB ↑b) (xp (BB ↑b) (vc s (vo w + ↑l) ↑b)) ⬝ᵥ xp (UB ↑b) (xp (BB ↑b) (vc t (vo w + ↑m) ↑b)) = ∑ i, vec s (vo w + ↑l) ↑b ↑i * Sv t (vo w + ↑m) ↑b ↑i
  have := DG_e F 0 (vc s (vo w + l) b) (vc t (vo w + m) b)
  --> this : (xp (UB ↑b) (xp (BB ↑b) (vc s (vo w + ↑l) ↑b)) ⬝ᵥ fun q => Dx 0 ↑q.1.1 ↑q.1.2 * Dz 0 ↑q.2 * xp (UB ↑b) (xp (BB ↑b) (vc t (vo w + ↑m) ↑b)) q) = bf (fun a c => DG 0 ↑b ↑a ↑c) (vc s (vo w + ↑l) ↑b) (vc t (vo w + ↑m) ↑b)
  simp only [(f32 F).1 _ (Fin.is_lt _) _ (Fin.is_lt _), (f32 F).2 _ (Fin.is_lt _), one_mul] at this
  --> this : (… ⬝ᵥ fun q => …) = …
  refine this.trans ?_; /-> ⊢ bf (fun a c => DG 0 ↑b ↑a ↑c) (vc s (vo w + ↑l) ↑b) (vc t (vo w + ↑m) ↑b) = … -/ simp [bf, Sv, Gr, vc, sum_range, mul_sum, mul_assoc]
omit F in lemma lv_f (t w l f) : lv t w l ⬝ᵥ asm f = ∑ b : Fin 4, vc t (vo w + l) b ⬝ᵥ uM b (f b) := by simp only [lv, LM, LP, asm_dot, xp_dot, uM]
def WW (w : ℕ) := WQ (gw w * ·) (cw w) (fun l : Fin (nl w) => aw w l) (fun l => pw w l) (fun l => lv 1 w l) fun l => lv 0 w l
def gq (e w : ℕ) (f : QQ → ℝ) := ∑ q : QQ, GS e (wi w) q.1.1 * GS e (wj w) q.1.2 * gz (wk w) q.2 ^ e * f q ^ 2
lemma win (w : Fin NW) (f : Fin 4 → QQ → ℝ) : ∑ b : Fin 4, (cw w * gq 1 w (f b) - 1 / 2 * gq 2 w (f b) - 1 / (4 * kap w) * (gq 1 w (r2 b (f b)) + 0.06 * gq 1 w (r1 b (f b))) +
    4 * ∑ l : Fin (nl w), ((vc 1 (vo w + l) b ⬝ᵥ uM b (f b)) * ((fun i => gP (vo w + l) b i.1 i.2) ⬝ᵥ tr (UB b) (f b)) +
      ((vc 1 (vo w + l) b ⬝ᵥ uM b (f b)) * ((fun a : Fin (mM b) => AF b a w l) ⬝ᵥ uM b (f b)) - (vc 0 (vo w + l) b ⬝ᵥ uM b (f b)) * ((fun a : Fin (mM b) => AG b a w l) ⬝ᵥ uM b (f b))))) ≤ 1 / 2 * ∑ s, WW w (asm fun b => sg b s • f b) := by
  obtain ⟨-, k0, -, h⟩ := f26 F w w.2
  --> k0 : 0 < kap ↑w;  h : ∀ l < nl ↑w, 0 < aw (↑w) l ∧ 0 < pw (↑w) l ∧ wv (vo ↑w + l) = ↑w
  have hv (l : Fin (nl w)) := (h l l.2).2.2
  --> hv : ∀ (l : Fin (nl ↑w)), wv (vo ↑w + ↑l) = ↑w
  have ig (t) (ht : t < 2) (l m : Fin (nl w)) : lv t w l ⬝ᵥ (gw w * lv t w m) = ipG t w l m := by
    rw [lv, lv, LM_g F w t _ ht (hv m)]; /-> ⊢ (∑ b, vc t (vo ↑w + ↑l) ↑b ⬝ᵥ fun a => gM t (vo ↑w + ↑m) ↑b ↑a) = ipG t ↑w ↑l ↑m -/ simp [ipG, sum_range, dotProduct, vc]
  have cc (l m : Fin (nl w)) : CC (fun l : Fin (nl w) => aw w l) l m = Cw w l m := by simp [CC, Cw, sum_range, Fin.val_inj]
  have pe (l : Fin (nl w)) : PE (fun l : Fin (nl w) => aw w l) (fun l => pw w l) l = Pw w l := by simp [PE, Pw, sum_range]
  have A (f : Fin 4 → QQ → ℝ) : cw w * (asm f ⬝ᵥ (gw w * asm f)) - 1 / 2 * (asm f ⬝ᵥ (gw w * gw w * asm f)) - 1 / (4 * kap w) * ((asm fun b => r2 b (f b)) ⬝ᵥ (gw w * asm fun b => r2 b (f b)) + 0.06 * ((asm fun b => r1 b (f b)) ⬝ᵥ (gw w * asm fun b => r1 b (f b)))) +
      ∑ l : Fin (nl w), ((lv 1 w l ⬝ᵥ asm f) * (∑ b : Fin 4, (fun i => gP (vo w + l) b i.1 i.2) ⬝ᵥ tr (UB b) (f b)) +
      ((lv 1 w l ⬝ᵥ asm f) * (∑ b : Fin 4, (fun a : Fin (mM b) => AF b a w l) ⬝ᵥ uM b (f b)) - (lv 0 w l ⬝ᵥ asm f) * ∑ b : Fin 4, (fun a : Fin (mM b) => AG b a w l) ⬝ᵥ uM b (f b))) ≤ 1 / 2 * WW w (asm f) := by
    refine le_trans (le_of_eq ?_) (wq_low (gw w) (asm f) (LP fun b => tr (UB b) (f b)) (LM fun b => uM b (f b)) (fun _ => by unfold gw gx gz; positivity) _ _ _ _ _ k0)
    refine congrArg₂ _ (by simp only [LM, LP, asm_sub, r1, r2]) (sum_congr rfl fun l _ => ?_)
    --> l : Fin (nl ↑w);  x✝ : l ∈ univ  ⊢ (long)
    simp only [ig 0 (by simp), ig 1 (by simp), lv_dot F, cc, pe]
    have z (t) (c : Fin (nl w) → ℝ) : ∑ m, c m * (lv t w m ⬝ᵥ asm f) = ∑ b : Fin 4, ∑ a : Fin (mM b), (∑ m, c m * vec t (vo w + m) b a) * uM b (f b) a := by
      simp only [lv_f]; simp only [dotProduct, mul_sum, sum_mul, vc]; rw [sum_comm]; sc; rw [sum_comm]; /-> x✝¹ : Fin 4;  x✝ : x✝¹ ∈ univ  ⊢ ∑ y, ∑ x, c x * (vec t (vo ↑w + ↑x) ↑x✝¹ ↑y * uM (↑x✝¹) (f x✝¹) y) = ∑ x, ∑ i, c i * vec t (vo ↑w + ↑i) ↑x✝¹ ↑x * uM (↑x✝¹) (f x✝¹) x -/ scr
    refine congrArg₂ _ (congrArg _ ?_) (congrArg₂ _ (congrArg _ ?_) (congrArg _ ?_))
    --> ⊢ … = (LP fun b => tr (UB ↑b) (f b)) ⬝ᵥ (gw ↑w * lv 0 ↑w ↑l)
    · rw [lv, LP_g F w 0 _ (hv l)]; sc; rw [dotProduct_comm]; /-> x✝¹ : Fin 4;  x✝ : x✝¹ ∈ univ  ⊢ (tr (UB ↑x✝¹) (f x✝¹) ⬝ᵥ fun i => gP (vo ↑w + ↑l) ↑x✝¹ ↑i.1 ↑i.2) = tr (UB ↑x✝¹) (f x✝¹) ⬝ᵥ fun i => t2 0 (vo ↑w + ↑l) (wc ↑w) ↑i.2 ↑x✝¹ ↑i.1 -/ simp [gP, hv l]
    --> ⊢ … = ipS 1 0 ↑w ↑l ↑l * lv 0 ↑w ↑l ⬝ᵥ asm f - ∑ x, (kap ↑w * ipG 0 ↑w ↑l ↑x + Cw ↑w ↑l ↑x * ipS 0 0 ↑w ↑l ↑x / 2) * lv 1 ↑w ↑x ⬝ᵥ asm f
    · rw [z, lv_f]; simp only [dotProduct, mul_sum, ← sum_sub_distrib, AF, Fin.is_lt, if_true, sum_range, KA, vc]; /-> ⊢ ∑ b, ∑ x, (ipS 1 0 ↑w ↑l ↑l * vec 0 (vo ↑w + ↑l) ↑b ↑x - ∑ i, (kap ↑w * ipG 0 ↑w ↑l ↑i + Cw ↑w ↑l ↑i * ipS 0 0 ↑w ↑l ↑i / 2) * vec 1 (vo ↑w + ↑i) ↑b ↑x) * uM (↑b) (f b) x = ∑ x, ∑ x_1, (ipS 1 0 ↑w ↑l ↑l * (vec 0 (vo ↑w + ↑l) ↑x ↑x_1 * uM (↑x) (f x) x_1) - (∑ m, (kap ↑w * ipG 0 ↑w ↑l ↑m + Cw ↑w ↑l ↑m * ipS 0 0 ↑w ↑l ↑m / 2) * vec 1 (vo ↑w + ↑m) ↑x ↑x_1) * uM (↑x) (f x) x_1) -/ scr
    --> ⊢ … = (LM fun b => uM (↑b) (f b)) ⬝ᵥ (gw ↑w * lv 1 ↑w ↑l) + Pw ↑w ↑l * ipS 1 1 ↑w ↑l ↑l / 2 * lv 0 ↑w ↑l ⬝ᵥ asm f + ∑ x, (kap ↑w / 6e-2 * ipG 1 ↑w ↑l ↑x - Cw ↑w ↑l ↑x * ipS 1 1 ↑w ↑l ↑x / 2) * lv 0 ↑w ↑x ⬝ᵥ asm f
    · rw [z, lv_f, lv, LM_g F w 1 _ (by simp) (hv l)]; simp only [dotProduct, mul_sum, ← sum_add_distrib, AG, Fin.is_lt, if_true, sum_range, KB, vc]; scr
  rw [mul_sum]; refine le_trans (le_of_eq ?_) (sum_le_sum fun s _ => A _)
  have t {α β : Type} [Fintype α] (U : α → β → ℝ) (c : ℝ) (f) : tr U (c • f) = c • tr U f := by ext; /-> x✝ : β  ⊢ tr U (c • f) x✝ = (c • tr U f) x✝ -/ simp [tr, mul_sum, mul_left_comm]
  have x {α β : Type} [Fintype β] (U : α → β → ℝ) (c : ℝ) (f) : xp U (c • f) = c • xp U f := by ext; /-> x✝ : α  ⊢ xp U (c • f) x✝ = (c • xp U f) x✝ -/ simp [xp, mul_sum, mul_left_comm]
  have u (b) (c : ℝ) (f) : uM b (c • f) = c • uM b f := by simp only [uM, t]
  have e1 (b) (c : ℝ) (f) : r1 b (c • f) = c • r1 b f := by simp only [r1, u, x, smul_sub]
  have e2 (b) (c : ℝ) (f) : r2 b (c • f) = c • r2 b f := by simp only [r2, t, x, smul_sub]
  have g1 (f : QQ → ℝ) : ∑ q, (∑ t, gw w (t, q)) * f q ^ 2 = gq 1 w f := by unfold gq; sc; simp [Fin.sum_univ_four, gw, GS, -mul_eq_mul_right_iff]; /-> x✝¹ : QQ;  x✝ : x✝¹ ∈ univ  ⊢ (long) -/ ring
  have g2 (f : QQ → ℝ) : ∑ q, (∑ t, (gw w * gw w) (t, q)) * f q ^ 2 = gq 2 w f := by unfold gq; sc; simp [Fin.sum_univ_four, gw, GS, -mul_eq_mul_right_iff]; ring
  rw [sum_add_distrib, sum_add_distrib]; refine congrArg₂ _ ?_ ?_
  · simp only [e1, e2, sum_add_distrib, sum_sub_distrib, ← mul_sum, asm_loc, g1, g2]
  · simp only [lv_f, u, t, dotProduct_smul, smul_eq_mul]; rw [← mul_sum, sum_comm, mul_sum]; symm; rw [sum_comm]; sc
    --> x✝¹ : Fin (nl ↑w);  x✝ : x✝¹ ∈ univ  ⊢ (long)
    simp only [sum_add_distrib, sum_sub_distrib, sg_o]; ring
lemma wins (f : Fin 4 → QQ → ℝ) : ∑ b : Fin 4, (lo3 fld 0 (f b) + lo3 fld 1 (f b) - lo3 fld 2 (r2 b (f b)) - 0.06 * lo3 fld 2 (r1 b (f b)) + 4 * NLb b (tr (UB b) (f b)) (uM b (f b))) ≤
    ∑ w : Fin NW, om w * (1 / 2 * ∑ s, WW w (asm fun b => sg b s • f b)) := by
  refine le_trans (le_of_eq ?_) (sum_le_sum fun w _ => mul_le_mul_of_nonneg_left (win F w f) (f26 F w w.2).1)
  simp only [mul_sum _ _ (om _)]; rw [sum_comm]; refine sum_congr rfl fun b _ => ?_
  --> b : Fin 4;  x✝ : b ∈ univ  ⊢ (long)
  have l (t f) : lo3 fld t f = ∑ w : Fin NW, co t w * gq (po t) w f := by
    simp only [lo3, gq, mul_sum]; rw [sum_comm]; refine sum_congr rfl fun q _ => ?_
    --> q : QQ;  x✝ : q ∈ univ
    --> ⊢ fld t ↑q.1.1 ↑q.1.2 ↑q.2 * f q ^ 2 = ∑ x, co t ↑x * (GS (po t) (wi ↑x) ↑q.1.1 * GS (po t) (wj ↑x) ↑q.1.2 * gz (wk ↑x) ↑q.2 ^ po t * f q ^ 2)
    have e (k : Fin FZ) := fiber (f27 F k k.2) fun w => co t w * (GS (po t) (wi w) q.1.1 * GS (po t) (wj w) q.1.2)
    --> e : ∀ (k : Fin FZ), ∑ k_1 ∈ range (wn ↑k), co t (wo ↑k + k_1) * (GS (po t) (wi (wo ↑k + k_1)) ↑q.1.1 * GS (po t) (wj (wo ↑k + k_1)) ↑q.1.2) = ∑ a, if wk ↑a = ↑k then co t ↑a * (GS (po t) (wi ↑a) ↑q.1.1 * GS (po t) (wj ↑a) ↑q.1.2) else 0
    rw [fld, sum_range]; simp only [CW, e, sum_mul]; rw [sum_comm]; refine sum_congr rfl fun w _ => ?_
    --> w : Fin NW;  x✝ : w ∈ univ
    --> ⊢ ∑ x, (if wk ↑w = ↑x then co t ↑w * (GS (po t) (wi ↑w) ↑q.1.1 * GS (po t) (wj ↑w) ↑q.1.2) else 0) * GZ t ↑q.2 ↑x * f q ^ 2 = co t ↑w * (GS (po t) (wi ↑w) ↑q.1.1 * GS (po t) (wj ↑w) ↑q.1.2 * gz (wk ↑w) ↑q.2 ^ po t * f q ^ 2)
    simp only [ite_mul, zero_mul, pick (f24 F w w.2).2.2.1, GZ]; /-> ⊢ … * gz (wk ↑w) ↑q.2 ^ po t * f q ^ 2 = … -/ ring
  have v (a : Fin (mM b)) (j : PP b) : ∑ i ∈ range NO, Od b i a * vv b j.1 j.2 i = ∑ w : Fin NW, om w * ∑ l : Fin (nl w), vec 1 (vo w + l) b a * gP (vo w + l) b j.1 j.2 := by
    simp only [vv, vec, if_true, sum_range, mul_sum, sum_mul]; rw [sum_comm]; sc; rw [sum_comm]; /-> x✝¹ : Fin NW;  x✝ : x✝¹ ∈ univ  ⊢ ∑ y, ∑ x, Od ↑b ↑x ↑a * (om ↑x✝¹ * (Rd (vo ↑x✝¹ + ↑y) ↑b ↑x * gP (vo ↑x✝¹ + ↑y) ↑b ↑j.1 ↑j.2)) = ∑ x, ∑ i, om ↑x✝¹ * (Rd (vo ↑x✝¹ + ↑x) ↑b ↑i * Od ↑b ↑i ↑a * gP (vo ↑x✝¹ + ↑x) ↑b ↑j.1 ↑j.2) -/ scr
  simp only [NLb, v, NN]; simp only [sum_range, bf_sum, bf_mul, bf_sub, bf_one, vT, l]
  simp only [← sum_add_distrib, mul_sum _ _ (4 : ℝ), mul_sum _ _ (0.06 : ℝ), ← sum_sub_distrib]; sc
  --> x✝¹ : Fin NW;  x✝ : x✝¹ ∈ univ  ⊢ (long)
  unfold vc; simp [co, po, ← mul_sum, sum_add_distrib]; ring
lemma kf : KF = 2 * KX := (f0 F).1
def m2 (t : ℕ) (k : Fin KX) : Fin KF := ⟨mi t k, by have := kf F; have := k.2; unfold mi; /-> this✝ : KF = 2 * KX;  this : ↑k < KX  ⊢ (if t = 0 then KX + ↑k else KX - 1 - ↑k) < KF -/ split_ifs <;> omega⟩
def E1 : Fin 2 × Fin KX ≃ Fin KF := .ofBijective (fun p => m2 F p.1 p.2) ((Fintype.bijective_iff_injective_and_card _).2 ⟨by
  --> ⊢ Injective fun p => m2 F (↑p.1) p.2
  rintro ⟨⟨s, _⟩, ⟨k, _⟩⟩ ⟨⟨t, _⟩, ⟨l, _⟩⟩; simp [m2, mi]; grind, by simp [kf F]⟩)
def E3 (s : Fin 4) : Fin 4 × QQ ≃ I3 KF KZ := .ofBijective (fun p => ((m2 F ((p.1 / 2 + s / 2 : ℕ) % 2) p.2.1.1, m2 F ((p.1 + s : ℕ) % 2) p.2.1.2), p.2.2)) ((Fintype.bijective_iff_injective_and_card _).2 ⟨by
  --> ⊢ Injective fun p => ((m2 F ((↑p.1 / 2 + ↑s / 2) % 2) p.2.1.1, m2 F ((↑p.1 + ↑s) % 2) p.2.1.2), p.2.2)
  rintro ⟨⟨u, _⟩, ⟨⟨k, _⟩, ⟨k', _⟩⟩, z⟩ ⟨⟨t, _⟩, ⟨⟨l, _⟩, ⟨l', _⟩⟩, y⟩; simp only [m2, mi, Prod.mk.injEq, Fin.mk.injEq]; rintro ⟨⟨a, b⟩, c⟩; split_ifs at a b <;> omega, by simp [kf F]; /-> ⊢ 4 * (KX * KX * KZ) = 2 * KX * (2 * KX) * KZ -/ ring⟩)
def bl (f : I3 KF KZ → ℝ) (b : Fin 4) (q : QQ) := ∑ t, sg b t / 2 * f (E3 F 0 (t, q))
lemma bl_e (f s) : f ∘ E3 F s = asm fun b => sg b s • bl F f b := by
  ext ⟨t, q⟩; /-> t : Fin 4;  q : QQ  ⊢ (f ∘ ⇑(E3 F s)) (t, q) = asm (fun b => sg b s • bl F f b) (t, q) -/ fin_cases s <;> fin_cases t <;> simp [asm, bl, Fin.sum_univ_four, sg_v, E3] <;> ring
lemma bl_v (f) (v : QQ → ℝ) : ∑ k, v ((E3 F 0).symm k).2 * f k ^ 2 = ∑ b, ∑ q, v q * bl F f b q ^ 2 := by
  rw [← (E3 F 0).sum_comp, Fintype.sum_prod_type_right]; symm; rw [sum_comm]; sc; simp [bl, Fin.sum_univ_four, sg_v]; ring
lemma bl_n (f) : n2 f = ∑ b, n2 (bl F f b) := by simpa only [one_mul, n2] using bl_v F f fun _ => 1
lemma bl_T (f) : ∑ b : Fin 4, TB b (bl F f b) ≤ T3 (Tq KF ex lx) (Tq KZ ez lz) f := by
  have s (g : Fin KF → ℝ) : ∑ k, g k = ∑ k, (g (m2 F 0 k) + g (m2 F 1 k)) := by rw [← (E1 F).sum_comp, Fintype.sum_prod_type_right]; /-> ⊢ ∑ y, ∑ x, g ((E1 F) (x, y)) = ∑ k, (g (m2 F 0 k) + g (m2 F 1 k)) -/ simp [E1]
  have X (g : Fin KF → ℝ) : qf (fm KX KX (Tx 0)) (fun k => g (m2 F 0 k) + g (m2 F 1 k)) / 2 + qf (fm KX KX (Tx 1)) (fun k => g (m2 F 0 k) - g (m2 F 1 k)) / 2 ≤ qf (fm KF KF Tfx) g := by
    have := psd_e (f6 F) finProdFinEquiv fun p => g (m2 F p.1 p.2)
    --> this : 0 ≤ qf (fun i j => Tfx (mi (↑(finProdFinEquiv i) / KX) (↑(finProdFinEquiv i) % KX)) (mi (↑(finProdFinEquiv j) / KX) (↑(finProdFinEquiv j) % KX)) - (∑ b ∈ range 2, s1 b (↑(finProdFinEquiv i) / KX) * s1 b (↑(finProdFinEquiv j) / KX) * Tx b (↑(finProdFinEquiv i) % KX) (↑(finProdFinEquiv j) % KX)) / 2) fun p => g (m2 F (↑p.1) p.2)
    simp only [fp_d, fp_m] at this; rw [← sub_nonneg]; refine this.trans (le_of_eq ?_)
    --> this : 0 ≤ qf (fun i j => Tfx (mi ↑i.1 ↑i.2) (mi ↑j.1 ↑j.2) - (∑ x ∈ range 2, s1 x ↑i.1 * s1 x ↑j.1 * Tx x ↑i.2 ↑j.2) / 2) fun p => g (m2 F (↑p.1) p.2)
    --> ⊢ (qf (fun i j => Tfx (mi ↑i.1 ↑i.2) (mi ↑j.1 ↑j.2) - (∑ x ∈ range 2, s1 x ↑i.1 * s1 x ↑j.1 * Tx x ↑i.2 ↑j.2) / 2) fun p => g (m2 F (↑p.1) p.2)) = qf (fm KF KF Tfx) g - (… + …)
    simp only [qf, s, Fintype.sum_prod_type_right, Fin.sum_univ_two, sum_div, ← sum_add_distrib, ← sum_sub_distrib]; sc; sc
    --> x✝³ : Fin KX;  x✝² : x✝³ ∈ univ;  x✝¹ : Fin KX;  x✝ : x✝¹ ∈ univ  ⊢ (long)
    simp [sum_range_succ, s1, fm, m2]; ring
  rw [Tqx, Tqz]; simp only [TB, ts, sum_add_distrib, T3]
  --> ⊢ (((∑ x, ∑ x_1, ∑ x_2, qf (fm KX KX (Tx (↑x / 2))) fun x_3 => bl F f x ((x_3, x_2), x_1)) + ∑ x, ∑ x_1, ∑ x_2, qf (fm KX KX (Tx (↑x % 2))) fun y => bl F f x ((x_2, y), x_1)) + ∑ x, ∑ x_1, qf (fm KZ KZ Tfz) fun y => bl F f x (x_1, y)) ≤ ((∑ y, ∑ z, qf (fm KF KF Tfx) fun x => f ((x, y), z)) + ∑ x, ∑ z, qf (fm KF KF Tfx) fun y => f ((x, y), z)) + ∑ x, ∑ y, qf (fm KZ KZ Tfz) fun z => f ((x, y), z)
  refine add_le_add (add_le_add ?_ ?_) (le_of_eq ?_)
  --> ⊢ (∑ x, ∑ x_1, ∑ x_2, qf (fm KX KX (Tx (↑x / 2))) fun x_3 => bl F f x ((x_3, x_2), x_1)) ≤ ∑ y, ∑ z, qf (fm KF KF Tfx) fun x => f ((x, y), z)
  iterate 2
    rw [s, sum3]; simp only [← sum_add_distrib]; refine sum_le_sum fun y _ => ?_; rw [sum_comm]
    refine sum_le_sum fun z _ => le_trans (le_of_eq ?_) (add_le_add (X _) (X _))
    simp only [Fin.sum_univ_four, qf, sum_div, ← sum_add_distrib]; sc; sc; simp [bl, Fin.sum_univ_four, sg_v, E3]; ring
  --> ⊢ (∑ x, ∑ x_1, qf (fm KZ KZ Tfz) fun y => bl F f x (x_1, y)) = ∑ x, ∑ y, qf (fm KZ KZ Tfz) fun z => f ((x, y), z)
  simp only [s, Fintype.sum_prod_type, Fin.sum_univ_four, qf, ← sum_add_distrib]; sc; sc; sc; sc; simp [bl, Fin.sum_univ_four, sg_v, E3]; /-> x✝⁷ : Fin KX;  x✝⁶ : x✝⁷ ∈ univ;  x✝⁵ : Fin KX;  x✝⁴ : x✝⁵ ∈ univ;  x✝³ : Fin KZ;  x✝² : x✝³ ∈ univ;  x✝¹ : Fin KZ;  x✝ : x✝¹ ∈ univ  ⊢ (long) -/ ring
def gf (w : Fin NW × Fin 4) (k : I3 KF KZ) := gx (wi w.1) (mr (w.2 / 2) k.1.1) * gx (wj w.1) (mr (w.2 % 2) k.1.2) * gz (wk w.1) k.2
lemma gf_e (w) : gf w ∘ E3 F w.2 = gw w.1 := by
  ext ⟨t, ⟨x, y⟩, z⟩; have := kf F; have := x.2; have := y.2; have := t.2; have := w.2.2
  --> t : Fin 4;  z : Fin KZ;  x y : Fin KX;  this✝³ : KF = 2 * KX;  this✝² : ↑x < KX;  this✝¹ : ↑y < KX
  --> this✝ : ↑t < 4;  this : ↑w.2 < 4  ⊢ (gf w ∘ ⇑(E3 F w.2)) (t, (x, y), z) = gw ↑w.1 (t, (x, y), z)
  simp only [Function.comp, gf, gw, E3, Equiv.ofBijective_apply, m2]; /-> ⊢ gx (wi ↑w.1) (mr (↑w.2 / 2) (mi ((↑t / 2 + ↑w.2 / 2) % 2) ↑x)) * gx (wj ↑w.1) (mr (↑w.2 % 2) (mi ((↑t + ↑w.2) % 2) ↑y)) * gz (wk ↑w.1) ↑z = gx (wi ↑w.1) (mi (↑t / 2) ↑x) * gx (wj ↑w.1) (mi (↑t % 2) ↑y) * gz (wk ↑w.1) ↑z -/ congr 3 <;> unfold mr mi <;> split_ifs <;> omega
lemma mino {s : ℝ} (a : 0 ≤ s) (b : s ≤ 1100) : ∑ t : Fin NS, ct t * Real.exp (-tt t * s) ≤ ve s := by
  obtain ⟨k, h, c, d⟩ := grid sgr NG s (by simpa [sgr]) (b.trans (f20 F).1)
  --> k : ℕ;  h : k < NG + 1;  c : sgr k ≤ s;  d : s ≤ sgr (k + 1)
  have := (f20 F).2 k h; rw [sum_range, one_div] at this
  --> this : ∑ i, ct ↑i * Real.exp (-tt ↑i * sgr k) ≤ (√(1.00002 * sgr (k + 1) + 1e-10))⁻¹
  refine le_trans (sum_le_sum fun t _ => ?_) (this.trans (inv_anti₀ (by positivity) (Real.sqrt_le_sqrt (by linarith))))
  --> t : Fin NS;  x✝ : t ∈ univ  ⊢ ct ↑t * Real.exp (-tt ↑t * s) ≤ ct ↑t * Real.exp (-tt ↑t * sgr k)
  obtain ⟨x, y, -⟩ := f21 F t t.2; /-> x : 0 ≤ tt ↑t;  y : 0 ≤ ct ↑t -/ exact mul_le_mul_of_nonneg_left (Real.exp_le_exp.2 (by nlinarith)) y
lemma kern (k j : I3 KF KZ) : ∑ w : Fin NW × Fin 4, om w.1 * (gf w k * gf w j) ≤ ve ((n2 fun d => c3 cnx cnz k d - c3 cnx cnz j d) + (n2 (c3 wdx wdz k) + n2 (c3 wdx wdz j)) / 12) := by
  refine le_trans ?_ (mino F (by unfold n2; positivity) ?_); swap
  --> ⊢ (n2 fun d => c3 cnx cnz k d - c3 cnx cnz j d) + (n2 (c3 wdx wdz k) + n2 (c3 wdx wdz j)) / 12 ≤ 1100
  · have a {x y : ℝ} (p : |x| ≤ 9.5) (q : |y| ≤ 9.5) : (x - y) ^ 2 ≤ 361 := by rw [abs_le] at p q; /-> p : -9.5 ≤ x ∧ x ≤ 9.5;  q : -9.5 ≤ y ∧ y ≤ 9.5 -/ nlinarith
    have b (k : Fin KF) : wdx k ^ 2 ≤ 1 := by obtain ⟨x, y, -⟩ := (f2 F).2.2 k k.2; /-> x : 0 < wdx ↑k;  y : wdx ↑k ≤ 0.4 -/ nlinarith
    have c (k : Fin KZ) : wdz k ^ 2 ≤ 1 := by obtain ⟨x, y, -⟩ := (f4 F).2.2 k k.2; /-> x : 0 < wdz ↑k;  y : wdz ↑k ≤ 0.4 -/ nlinarith
    simp only [n2, Fin.sum_univ_three, c3, Matrix.cons_val]
    --> ⊢ (cnx ↑k.1.1 - cnx ↑j.1.1) ^ 2 + (cnx ↑k.1.2 - cnx ↑j.1.2) ^ 2 + (cnz ↑k.2 - cnz ↑j.2) ^ 2 + (wdx ↑k.1.1 ^ 2 + wdx ↑k.1.2 ^ 2 + wdz ↑k.2 ^ 2 + (wdx ↑j.1.1 ^ 2 + wdx ↑j.1.2 ^ 2 + wdz ↑j.2 ^ 2)) / 12 ≤ 1100
    linarith [a (f3 F _ k.1.1.2) (f3 F _ j.1.1.2), a (f3 F _ k.1.2.2) (f3 F _ j.1.2.2), a (f5 F _ k.2.2) (f5 F _ j.2.2), b k.1.1, b k.1.2, b j.1.1, b j.1.2, c k.2, c j.2]
  --> ⊢ ∑ w, om ↑w.1 * (gf w k * gf w j) ≤ ∑ t, ct ↑t * Real.exp (-tt ↑t * …)
  let X := fun (k l s i : ℕ) => if fsx i = s then ∑ t ∈ range 2, gx i (mr t k) * gx i (mr t l) else 0
  let Z := fun (s i : ℕ) => if fsz i = s then gz i k.2 * gz i j.2 else 0
  have X0 (k l s i) : 0 ≤ X k l s i := by simp only [X, gx]; /-> ⊢ 0 ≤ if fsx i = s then ∑ t ∈ range 2, Real.exp (-tt (fsx i) * (2 * (cnx (mr t k) - px i) ^ 2 + wdx (mr t k) ^ 2 / 12)) * Real.exp (-tt (fsx i) * (2 * (cnx (mr t l) - px i) ^ 2 + wdx (mr t l) ^ 2 / 12)) else 0 -/ positivity
  have Z0 (s i) : 0 ≤ Z s i := by simp only [Z, gz]; /-> ⊢ 0 ≤ if fsz i = s then Real.exp (-tt (fsz i) * (2 * (cnz ↑k.2 - pz i) ^ 2 + wdz ↑k.2 ^ 2 / 12)) * Real.exp (-tt (fsz i) * (2 * (cnz ↑j.2 - pz i) ^ 2 + wdz ↑j.2 ^ 2 / 12)) else 0 -/ positivity
  have P0 (s i m n) := mul_nonneg (X0 k.1.1 j.1.1 s i) (mul_nonneg (X0 k.1.2 j.1.2 s m) (Z0 s n))
  --> P0 : ∀ (s i m n : ℕ), 0 ≤ X (↑k.1.1) (↑j.1.1) s i * (X (↑k.1.2) (↑j.1.2) s m * Z s n)
  trans ∑ p ∈ univ.image fun w : Fin NW => (ws w, wi w, wj w, wk w), om0 p.1 * (X k.1.1 j.1.1 p.1 p.2.1 * (X k.1.2 j.1.2 p.1 p.2.2.1 * Z p.1 p.2.2.2))
  --> ⊢ ∑ w, om ↑w.1 * (gf w k * gf w j) ≤ ∑ p ∈ image (fun w => (ws ↑w, wi ↑w, wj ↑w, wk ↑w)) univ, om0 p.1 * (X (↑k.1.1) (↑j.1.1) p.1 p.2.1 * (X (↑k.1.2) (↑j.1.2) p.1 p.2.2.1 * Z p.1 p.2.2.2))
  · rw [sum_image fun w _ u _ h => by have := f25 F w w.2 u u.2; simp only [Prod.mk.injEq] at h; omega, Fintype.sum_prod_type]; refine sum_le_sum fun w _ => ?_
    --> w : Fin NW;  x✝ : w ∈ univ
    --> ⊢ ∑ y, om ↑(w, y).1 * (gf (w, y) k * gf (w, y) j) ≤ om0 (ws ↑w, wi ↑w, wj ↑w, wk ↑w).1 * (X ↑k.1.1 ↑j.1.1 (ws ↑w, wi ↑w, wj ↑w, wk ↑w).1 (ws ↑w, wi ↑w, wj ↑w, wk ↑w).2.1 * (X ↑k.1.2 ↑j.1.2 (ws ↑w, wi ↑w, wj ↑w, wk ↑w).1 (ws ↑w, wi ↑w, wj ↑w, wk ↑w).2.2.1 * Z (ws ↑w, wi ↑w, wj ↑w, wk ↑w).1 (ws ↑w, wi ↑w, wj ↑w, wk ↑w).2.2.2))
    obtain ⟨-, -, -, -, a, b, c, d⟩ := f24 F w w.2
    --> a : fsx (wi ↑w) = ws ↑w;  b : fsx (wj ↑w) = ws ↑w;  c : fsz (wk ↑w) = ws ↑w;  d : om ↑w ≤ om0 (ws ↑w)
    refine le_trans (le_of_eq ?_) (mul_le_mul_of_nonneg_right d (P0 _ _ _ _)); simp [X, Z, a, b, c, Fin.sum_univ_four, gf, sum_range_succ]; ring
  --> ⊢ ∑ p ∈ image (fun w => (ws ↑w, wi ↑w, wj ↑w, wk ↑w)) univ, om0 p.1 * (X (↑k.1.1) (↑j.1.1) p.1 p.2.1 * (X (↑k.1.2) (↑j.1.2) p.1 p.2.2.1 * Z p.1 p.2.2.2)) ≤ …
  refine (sum_le_sum_of_subset_of_nonneg (t := range NS ×ˢ range FX ×ˢ range FX ×ˢ range FZ) (image_subset_iff.2 fun w _ => by simp [f24 F w w.2]) fun p h _ => mul_nonneg (f21 F _ (by simp at h; exact h.1)).2.2.1 (P0 _ _ _ _)).trans ?_
  --> ⊢ ∑ i ∈ range NS ×ˢ range FX ×ˢ range FX ×ˢ range FZ, om0 i.1 * (X (↑k.1.1) (↑j.1.1) i.1 i.2.1 * (X (↑k.1.2) (↑j.1.2) i.1 i.2.2.1 * Z i.1 i.2.2.2)) ≤ …
  simp only [sum_product, ← mul_sum, ← sum_mul]; rw [sum_range]; refine sum_le_sum fun s _ => ?_
  --> s : Fin NS;  x✝ : s ∈ univ
  --> ⊢ om0 ↑s * ((∑ i ∈ range FX, X (↑k.1.1) (↑j.1.1) (↑s) i) * ((∑ i ∈ range FX, X (↑k.1.2) (↑j.1.2) (↑s) i) * ∑ i ∈ range FZ, Z (↑s) i)) ≤ ct ↑s * Real.exp (-tt ↑s * …)
  obtain ⟨-, -, o, t⟩ := f21 F s s.2
  --> o : 0 ≤ om0 ↑s;  t : om0 ↑s * (thx ↑s * thx ↑s * thz ↑s) ≤ ct ↑s
  have M {a b c d e f : ℝ} (_ : a ≤ d) (_ : b ≤ e) (_ : c ≤ f) (_ : 0 ≤ a) (_ : 0 ≤ b) (_ : 0 ≤ c) : a * (b * c) ≤ d * (e * f) := by gcongr <;> linarith
  refine (mul_le_mul_of_nonneg_left (M (f22 F _ k.1.1.2 _ j.1.1.2 s s.2) (f22 F _ k.1.2.2 _ j.1.2.2 s s.2) (f23 F _ k.2.2 _ j.2.2 s s.2) (sum_nonneg fun _ _ => X0 _ _ _ _) (sum_nonneg fun _ _ => X0 _ _ _ _) (sum_nonneg fun _ _ => Z0 _ _)) o).trans
    (le_trans (le_of_eq ?_) (mul_le_mul_of_nonneg_right t (Real.exp_nonneg _)))
  --> ⊢ om0 ↑s * (thx ↑s * Real.exp (-tt ↑s * ((cnx ↑k.1.1 - cnx ↑j.1.1) ^ 2 + (wdx ↑k.1.1 ^ 2 + wdx ↑j.1.1 ^ 2) / 12)) * (thx ↑s * Real.exp (-tt ↑s * ((cnx ↑k.1.2 - cnx ↑j.1.2) ^ 2 + (wdx ↑k.1.2 ^ 2 + wdx ↑j.1.2 ^ 2) / 12)) * (thz ↑s * Real.exp (-tt ↑s * ((cnz ↑k.2 - cnz ↑j.2) ^ 2 + (wdz ↑k.2 ^ 2 + wdz ↑j.2 ^ 2) / 12))))) = om0 ↑s * (thx ↑s * thx ↑s * thz ↑s) * …
  have e (a b c x y z w : ℝ) (h : w = x + y + z) : om0 s * (a * Real.exp x * (b * Real.exp y * (c * Real.exp z))) = om0 s * (a * b * c) * Real.exp w := by simp only [h, Real.exp_add]; /-> ⊢ … = om0 ↑s * (a * b * c) * (Real.exp x * Real.exp y * Real.exp z) -/ ring
  apply e; simp only [n2, Fin.sum_univ_three, c3, Matrix.cons_val]; /-> ⊢ -tt ↑s * ((cnx ↑k.1.1 - cnx ↑j.1.1) ^ 2 + (cnx ↑k.1.2 - cnx ↑j.1.2) ^ 2 + (cnz ↑k.2 - cnz ↑j.2) ^ 2 + (wdx ↑k.1.1 ^ 2 + wdx ↑k.1.2 ^ 2 + wdz ↑k.2 ^ 2 + (wdx ↑j.1.1 ^ 2 + wdx ↑j.1.2 ^ 2 + wdz ↑j.2 ^ 2)) / 12) = -tt ↑s * … + -tt ↑s * … + -tt ↑s * … -/ ring
lemma fld_s (t x y z) : fld t x y z = fld t y x z := by
  have l (x y) : fld t x y z = ∑ w ∈ range NW, co t w * (GS (po t) (wi w) x * GS (po t) (wj w) y) * GZ t z (wk w) := by
    have e (k : Fin FZ) := fiber (f27 F k k.2) fun w => co t w * (GS (po t) (wi w) x * GS (po t) (wj w) y)
    --> e : ∀ (k : Fin FZ), ∑ k_1 ∈ range (wn ↑k), co t (wo ↑k + k_1) * (GS (po t) (wi (wo ↑k + k_1)) x * GS (po t) (wj (wo ↑k + k_1)) y) = ∑ a, if wk ↑a = ↑k then co t ↑a * (GS (po t) (wi ↑a) x * GS (po t) (wj ↑a) y) else 0
    rw [fld, sum_range, sum_range]; simp only [CW, e, sum_mul]; rw [sum_comm]; refine sum_congr rfl fun w _ => ?_
    --> w : Fin NW;  x✝ : w ∈ univ
    --> ⊢ ∑ x_1, (if wk ↑w = ↑x_1 then co t ↑w * (GS (po t) (wi ↑w) x * GS (po t) (wj ↑w) y) else 0) * GZ t z ↑x_1 = co t ↑w * (GS (po t) (wi ↑w) x * GS (po t) (wj ↑w) y) * GZ t z (wk ↑w)
    simp only [ite_mul, zero_mul, pick (f24 F w w.2).2.2.1]
  have h (w) (m : w ∈ range NW) := (f31 F).1 w (mem_range.1 m)
  --> h : ∀ w ∈ range NW, wsw w < NW ∧ wsw (wsw w) = w ∧ wi (wsw w) = wj w ∧ wj (wsw w) = wi w ∧ wk (wsw w) = wk w ∧ om (wsw w) = om w ∧ cw (wsw w) = cw w ∧ kap (wsw w) = kap w
  rw [l, l]; refine sum_nbij' wsw wsw (fun w m => mem_range.2 (h w m).1) (fun w m => mem_range.2 (h w m).1) (fun w m => (h w m).2.1) (fun w m => (h w m).2.1) fun w m => ?_
  --> w : ℕ;  m : w ∈ range NW
  --> ⊢ co t w * (GS (po t) (wi w) x * GS (po t) (wj w) y) * GZ t z (wk w) = co t (wsw w) * (GS (po t) (wi (wsw w)) y * GS (po t) (wj (wsw w)) x) * GZ t z (wk (wsw w))
  obtain ⟨-, -, a, b, c, d, e, f⟩ := h w m
  --> a : wi (wsw w) = wj w;  b : wj (wsw w) = wi w;  c : wk (wsw w) = wk w;  d : om (wsw w) = om w
  --> e : cw (wsw w) = cw w;  f : kap (wsw w) = kap w
  simp only [co, a, b, c, d, e, f, mul_comm (GS _ _ y)]
lemma pwc_p (x) (hx : x < KX) (y) (hy : y < KX) (z) (hz : z < KZ) : 0 < pwc x y z := by
  rcases (f31 F).2 x hx y hy with h | h; swap; /-> h : ∀ z < KZ, 0 < pwc x y z -/ exact h z hz
  --> h : y < x
  have a (t) : qxy t x y = qxy t y x := add_comm _ _
  have b (t) : ref t x y z = ref t y x z := by simp only [ref, axy, mul_comm (ax _ x)]
  have c (m) : Dx m x y = Dx m y x := by simp only [Dx, tri_s x y]
  have e : pwc x y z = pwc y x z := by simp only [pwc, a, b, c, fld_s F _ x y, min_comm (lx (mi 0 x))]
  rw [e]; /-> ⊢ 0 < pwc y x z -/ exact ((f31 F).2 y hy x hx).resolve_left (by omega) z hz
lemma point (q : QQ) : ∃ U : ℝ, (∀ t, ∃ v : Fin 3 → ℝ, (∀ A, 0 < v A) ∧ U = ∑ A, ZZ A * 1.00001 * VN3 (fun d => c3 cnx cnz (E3 F 0 (t, q)) d - RR A d) (c3 wdx wdz (E3 F 0 (t, q))) (v A) ∧
      5.5 + ∑ A, ZZ A * 1.00001 * (1 / rmin (fun d => c3 cnx cnz (E3 F 0 (t, q)) d - RR A d) (c3 wdx wdz (E3 F 0 (t, q))) + v A) ≤ min (min (lx (E3 F 0 (t, q)).1.1) (lx (E3 F 0 (t, q)).1.2)) (lz q.2)) ∧
    ∀ f p r : ℝ, DT q * p ^ 2 + 0.14 * f ^ 2 + U * f ^ 2 + fld 2 q.1.1 q.1.2 q.2 * r ^ 2 + 0.06 * (fld 2 q.1.1 q.1.2 q.2 * (f - p) ^ 2) ≤
      ref 0 q.1.1 q.1.2 q.2 * f ^ 2 + ref 1 q.1.1 q.1.2 q.2 * (f - p) ^ 2 + ref 2 q.1.1 q.1.2 q.2 * r ^ 2 + fld 0 q.1.1 q.1.2 q.2 * f ^ 2 + fld 1 q.1.1 q.1.2 q.2 * f ^ 2 := by
  have h := pwc_p F _ q.1.1.2 _ q.1.2.2 _ q.2.2
  --> h : 0 < pwc ↑q.1.1 ↑q.1.2 ↑q.2
  unfold pwc at h; extract_lets H r m e v la sc t U W d k D at h
  --> H : ℝ;  r m e v : ℕ → ℝ;  la sc : ℝ;  t : ℕ → ℝ;  U W d k D : ℝ
  --> h : 0 < if (∀ A < 3, 0 < t A) ∧ 5.5 + ∑ A ∈ range 3, Zn A * (1 / m A + t A) ≤ la ∧ 0 < k ∧ d ^ 2 ≤ (d - D) * k ∧ W ≤ ref 2 ↑q.1.1 ↑q.1.2 ↑q.2 then 1 else 0
  split_ifs at h with c; swap; /-> c : ¬((∀ A < 3, 0 < t A) ∧ 5.5 + ∑ A ∈ range 3, Zn A * (1 / m A + t A) ≤ la ∧ 0 < k ∧ d ^ 2 ≤ (d - D) * k ∧ W ≤ ref 2 ↑q.1.1 ↑q.1.2 ↑q.2);  h : 0 < 0 -/ simp at h
  --> c : (∀ A < 3, 0 < t A) ∧ 5.5 + ∑ A ∈ range 3, Zn A * (1 / m A + t A) ≤ la ∧ 0 < k ∧ d ^ 2 ≤ (d - D) * k ∧ W ≤ ref 2 ↑q.1.1 ↑q.1.2 ↑q.2
  --> h : 0 < 1
  obtain ⟨t0, l, k0, dd, w⟩ := c
  --> t0 : ∀ A < 3, 0 < t A;  l : 5.5 + ∑ A ∈ range 3, Zn A * (1 / m A + t A) ≤ la;  k0 : 0 < k
  --> dd : d ^ 2 ≤ (d - D) * k;  w : W ≤ ref 2 ↑q.1.1 ↑q.1.2 ↑q.2
  refine ⟨U, fun s => ⟨fun A => t A, fun A => t0 A A.2, ?_⟩, fun f p r => ?_⟩
  --> s : Fin 4
  --> ⊢ U = ∑ A, ZZ A * 1.00001 * VN3 (fun d => c3 cnx cnz ((E3 F 0) (s, q)) d - RR A d) (c3 wdx wdz ((E3 F 0) (s, q))) ((fun A => t ↑A) A) ∧ 5.5 + ∑ A, ZZ A * 1.00001 * (1 / rmin (fun d => c3 cnx cnz ((E3 F 0) (s, q)) d - RR A d) (c3 wdx wdz ((E3 F 0) (s, q))) + (fun A => t ↑A) A) ≤ min (min (lx ↑((E3 F 0) (s, q)).1.1) (lx ↑((E3 F 0) (s, q)).1.2)) (lz ↑q.2)
  · have M (s) (k : Fin KX) : cnx (m2 F s k) ^ 2 = cnx (mi 0 k) ^ 2 ∧ |cnx (m2 F s k)| = |cnx (mi 0 k)| ∧ wdx (m2 F s k) = wdx (mi 0 k) ∧ lx (m2 F s k) = lx (mi 0 k) := by
      by_cases h : s = 0; /-> h : s = 0 -/ simp [h, m2]
      --> h : ¬s = 0
      have : mi s k = mi 1 k := by simp [mi, h]
      simp [m2, this, f1 F k k.2]
    have z (A : Fin 3) : ZZ A * 1.00001 = Zn A := by fin_cases A <;> simp [ZZ, Zn]
    have y (A : Fin 3) : RZ A = Rn A := by fin_cases A <;> simp [RZ, Rn]
    clear_value t
    simp only [z, VN3, VN, rmin, n2, Fin.sum_univ_three (fun d => (_ : ℝ) ^ 2), c3, RR, Matrix.cons_val, sub_zero, y, E3, Equiv.ofBijective_apply, mul_pow, M]
    constructor
    · simp only [U, sum_range]; sc; /-> x✝¹ : Fin 3;  x✝ : x✝¹ ∈ univ  ⊢ (long) -/ simp [r, m, e, H, qxy, qz, cellq, mul_pow, Fin.sum_univ_three, M]
    --> ⊢ 5.5 + ∑ x, Zn ↑x * (1 / √(max (|cnx (mi 0 ↑q.1.1)| - wdx (mi 0 ↑q.1.1) / 2) 0 ^ 2 + max (|cnx (mi 0 ↑q.1.2)| - wdx (mi 0 ↑q.1.2) / 2) 0 ^ 2 + max (|cnz ↑q.2 - Rn ↑x| - wdz ↑q.2 / 2) 0 ^ 2 + 9e-12) + t ↑x) ≤ min (min (lx (mi 0 ↑q.1.1)) (lx (mi 0 ↑q.1.2))) (lz ↑q.2)
    · simpa [sum_range, m, la, qxy, qz, cellq] using l
  --> f p r : ℝ
  · have : 0 ≤ (d - D) * p ^ 2 + 2 * d * p * (f - p) + k * (f - p) ^ 2 := nonneg_of_mul_nonneg_right (a := k) (by
      --> ⊢ 0 ≤ k * ((d - D) * p ^ 2 + 2 * d * p * (f - p) + k * (f - p) ^ 2)
      clear_value k d D; linarith [mul_le_mul_of_nonneg_right dd (sq_nonneg p), sq_nonneg (d * p + k * (f - p))]) k0
    change D * _ + _ + _ + _ + _ ≤ _
    --> ⊢ D * p ^ 2 + 0.14 * f ^ 2 + U * f ^ 2 + fld 2 ↑q.1.1 ↑q.1.2 ↑q.2 * r ^ 2 + … ≤ …
    simp only [k, d, W] at this w; linarith [mul_le_mul_of_nonneg_right w (sq_nonneg r)]
theorem lower : Up (Real.exp LZ + 36) := by
  have : NeZero KF := ⟨by have := f0 F; /-> this : KF = 2 * KX ∧ 0 < KX ∧ 0 < KZ ∧ KF * KF * KZ ≤ 1000000000  ⊢ KF ≠ 0 -/ omega⟩
  have : NeZero KZ := ⟨(f0 F).2.2.1.ne'⟩
  choose U u1 u2 using point F
  --> U : QQ → ℝ
  --> u1 : ∀ (q : QQ) (t : Fin 4), ∃ v, (∀ (A : Fin 3), 0 < v A) ∧ U q = ∑ A, ZZ A * 1.00001 * VN3 (fun d => c3 cnx cnz ((E3 F 0) (t, q)) d - RR A d) (c3 wdx wdz ((E3 F 0) (t, q))) (v A) ∧ 5.5 + ∑ A, ZZ A * 1.00001 * (1 / rmin (fun d => c3 cnx cnz ((E3 F 0) (t, q)) d - RR A d) (c3 wdx wdz ((E3 F 0) (t, q))) + v A) ≤ min (min (lx ↑((E3 F 0) (t, q)).1.1) (lx ↑((E3 F 0) (t, q)).1.2)) (lz ↑q.2)
  --> u2 : ∀ (q : QQ) (f p r : ℝ), DT q * p ^ 2 + 0.14 * f ^ 2 + U q * f ^ 2 + fld 2 ↑q.1.1 ↑q.1.2 ↑q.2 * r ^ 2 + 6e-2 * (fld 2 ↑q.1.1 ↑q.1.2 ↑q.2 * (f - p) ^ 2) ≤ ref 0 ↑q.1.1 ↑q.1.2 ↑q.2 * f ^ 2 + ref 1 ↑q.1.1 ↑q.1.2 ↑q.2 * (f - p) ^ 2 + ref 2 ↑q.1.1 ↑q.1.2 ↑q.2 * r ^ 2 + fld 0 ↑q.1.1 ↑q.1.2 ↑q.2 * f ^ 2 + fld 1 ↑q.1.1 ↑q.1.2 ↑q.2 * f ^ 2
  have l2 (b : Fin 4) (p) : Lin fun f => tr (UB b) (bl F f b) p := lin_tr' _ (fun q => Lin.comb _ fun t => Lin.ev _) p
  have ns {β : Fin 4 → Type} [∀ b, Fintype (β b)] (f : Sigma β → ℝ) : n2 f = ∑ b, n2 fun p => f ⟨b, p⟩ := Fintype.sum_sigma _
  have R := lower_mid (axX F) (axZ F) _ rfl (f0 F).2.2.2 (W := Fin NW × Fin 4) (γ := Σ b : Fin 4, PP b) (δ := Σ b : Fin 4, Fin (mM b)) (L := fun w => nl w.1) (fun w => om w.1) (fun w => cw w.1) gf
    (fun w l => aw w.1 l) (fun w l => pw w.1 l) (fun w l => lv 1 w.1 l ∘ (E3 F w.2).symm) (fun w l => lv 0 w.1 l ∘ (E3 F w.2).symm)
    (fun w => by obtain ⟨a, -, b, c⟩ := f26 F _ w.1.2; exact ⟨a, fun m => (c m m.2).1, fun m => (c m m.2).2.1, by rwa [sum_range] at b⟩) (kern F)
    (fun k => U ((E3 F 0).symm k).2) chem 0.99 0.36 (fun k => by obtain ⟨⟨t, q⟩, rfl⟩ := (E3 F 0).surjective k; rw [Equiv.symm_apply_apply]; /-> t : Fin 4;  q : QQ  ⊢ (long) -/ exact u1 q t)
    (fun n => ed n.1 n.2 + 0.14) (fun p f => tr (UB p.1) (bl F f p.1) p.2) (fun n f => ∑ a : Fin (mM n.1), Ed n.1 n.2 a * uM n.1 (bl F f n.1) a) (fun p => l2 _ _) (fun n => Lin.comb _ (lin_tr' _ (l2 _)))
    (fun f => by rw [ns, bl_n F]; exact sum_le_sum fun b _ => (stageB F b b.2).1 (bl F f b)) (fun f => by rw [ns, ns]; exact sum_le_sum fun b _ => bes3 F (b := b) (tr (UB b) (bl F f b))) (fun f => by
      --> f : I3 KF KZ → ℝ  ⊢ (long)
      have a := sum_le_sum fun b (_ : b ∈ univ) => block F (b := b) (bl F f b)
      --> a : ∑ i, (0.85 * n2 (bl F f i) + (0.22 - 0.85) * n2 (tr (UB ↑i) (bl F f i)) + ∑ n, (ed ↑i ↑n - 0.22) * (∑ a, Ed ↑i ↑n ↑a * uM (↑i) (bl F f i) a) ^ 2) ≤ ∑ i, (TB (↑i) (bl F f i) - lo3 ref 0 (bl F f i) - lo3 ref 1 (r1 (↑i) (bl F f i)) - lo3 ref 2 (r2 (↑i) (bl F f i)) + ∑ q, DT q * xp (UB ↑i) (xp (BB ↑i) (uM (↑i) (bl F f i))) q ^ 2 + 4 * NLb (↑i) (tr (UB ↑i) (bl F f i)) (uM (↑i) (bl F f i)))
      --> ⊢ (long)
      have b := sum_le_sum fun (b : Fin 4) (_ : b ∈ univ) => sum_le_sum fun q (_ : q ∈ univ) => u2 q (bl F f b q) (xp (UB b) (xp (BB b) (uM b (bl F f b))) q) (r2 b (bl F f b) q)
      have c := wins F (bl F f); have d := bl_T F f
      --> c : ∑ b, (lo3 fld 0 (bl F f b) + lo3 fld 1 (bl F f b) - lo3 fld 2 (r2 (↑b) (bl F f b)) - 6e-2 * lo3 fld 2 (r1 (↑b) (bl F f b)) + 4 * NLb (↑b) (tr (UB ↑b) (bl F f b)) (uM (↑b) (bl F f b))) ≤ ∑ w, om ↑w * (1 / 2 * ∑ s, WW (↑w) (asm fun b => sg b s • bl F f b))
      --> d : ∑ b, TB (↑b) (bl F f b) ≤ T3 (Tq KF ex lx) (Tq KZ ez lz) f  ⊢ (long)
      rw [ns, bl_n F, bl_v, Fintype.sum_sigma, Fintype.sum_prod_type (α₁ := Fin NW)]
      simp only [WQ_eqv, gf_e F (_, _), bl_e, ← mul_sum, show ∀ x : ℝ, x + 0.14 - 0.36 = x - 0.22 from fun x => by ring]
      simp only [sum_add_distrib, sum_sub_distrib, mul_left_comm (om _), ← mul_sum, lo3, r1, Pi.sub_apply, WW, n2] at a b c ⊢; linarith)
  --> R : Up (Real.exp (2 * (↑KF * ↑KF * ↑KZ * (8e24 * Ph chem 5.5 + Ph chem 0.99) + ↑(Fintype.card ((b : Fin 4) × PP ↑b)) * Ph chem 0.36 + ∑ n, Ph chem (ed ↑n.fst ↑n.snd + 0.14)) - ((-∑ w, om ↑w.1 * cw ↑w.1 ^ 2) / 2 + ENN + 17 * chem) / 74e-3) + 36)
  convert R using 3
  --> ⊢ LZ = 2 * (↑KF * ↑KF * ↑KZ * (8e24 * Ph chem 5.5 + Ph chem 0.99) + ↑(Fintype.card ((b : Fin 4) × PP ↑b)) * Ph chem 0.36 + ∑ n, Ph chem (ed ↑n.fst ↑n.snd + 0.14)) - ((-∑ w, om ↑w.1 * cw ↑w.1 ^ 2) / 2 + ENN + 17 * chem) / 74e-3
  simp only [LZ, ph, Ph, ENN, sum_range, Fintype.sum_sigma, Fintype.sum_prod_type, Fintype.card_sigma, Fintype.card_prod, Fintype.card_fin, sum_const, card_univ, nsmul_eq_mul]; push_cast; norm_num
end Numerics
end
section

open Finset Matrix Function
set_option maxHeartbeats 1000000

open MeasureTheory Numerics
section
variable {E E' β γ : Type} [MeasureSpace E] [MeasureSpace E'] [Fintype β] [Fintype γ]
structure Has (f : E → ℝ) (v : ℝ) : Prop where
  i : Integrable f
  e : ∫ x, f x = v
lemma Has.of {f g : E → ℝ} {v w} (h : Has f v) (a : ∀ x, f x = g x) (b : v = w) : Has g w := funext a ▸ b ▸ h
lemma Has.mul {f : E → ℝ} {v} (h : Has f v) (c : ℝ) : Has (fun x => c * f x) (c * v) := ⟨h.i.const_mul c, by rw [integral_const_mul, h.e]⟩
lemma Has.add {f g : E → ℝ} {v w} (h : Has f v) (k : Has g w) : Has (fun x => f x + g x) (v + w) := ⟨h.i.add k.i, by rw [integral_add h.i k.i, h.e, k.e]⟩
lemma Has.sum {f : β → E → ℝ} {v : β → ℝ} (h : ∀ b, Has (f b) (v b)) : Has (fun x => ∑ b, f b x) (∑ b, v b) :=
  ⟨integrable_finset_sum _ fun b _ => (h b).i, by rw [integral_finset_sum _ fun b _ => (h b).i]; /-> ⊢ ∑ i, ∫ (a : E), f i a = ∑ b, v b -/ simp only [(h _).e]⟩
lemma Has.bil {w : E → ℝ} {f : β → E → ℝ} {g : γ → E → ℝ} {v : β → γ → ℝ} (c : β → ℝ) (d : γ → ℝ) (h : ∀ a b, Has (fun x => w x * (f a x * g b x)) (v a b)) :
    Has (fun x => w x * ((∑ a, c a * f a x) * ∑ b, d b * g b x)) (∑ a, ∑ b, c a * d b * v a b) :=
  (Has.sum fun a => Has.sum fun b => (h a b).mul (c a * d b)).of (fun x => by rw [sum_mul_sum]; simp only [mul_sum]; scr) rfl
lemma Has.map {f : E → ℝ} {v} (h : Has f v) {m : E' → E} (p : MeasurePreserving m) : Has (fun x => f (m x)) v :=
  ⟨p.integrable_comp_of_integrable h.i, by rw [← h.e, ← p.map_eq, integral_map p.aemeasurable (p.map_eq ▸ h.i.1)]⟩
lemma Has.le {f g : E → ℝ} {v w} (h : Has f v) (k : Has g w) (l : ∀ x, f x ≤ g x) : v ≤ w := h.e ▸ k.e ▸ integral_mono h.i k.i l
variable [SigmaFinite (volume : Measure E)] [SigmaFinite (volume : Measure E')]
lemma Has.pi {f : β → E → ℝ} {v : β → ℝ} (h : ∀ b, Has (f b) (v b)) : Has (fun x : β → E => ∏ b, f b (x b)) (∏ b, v b) :=
  ⟨Integrable.fintype_prod fun b => (h b).i, by rw [integral_fintype_prod_volume_eq_prod]; /-> ⊢ ∏ i, ∫ (x : E), f i x = ∏ b, v b -/ simp only [(h _).e]⟩
lemma Has.pair {f : E → ℝ} {g : E' → ℝ} {v w} (h : Has f v) (k : Has g w) : Has (fun x : E × E' => f x.1 * g x.2) (v * w) :=
  ⟨h.i.mul_prod k.i, (integral_prod_mul f g).trans (by rw [h.e, k.e])⟩
lemma Has.two [DecidableEq β] {f : β → E → ℝ} {v : β → ℝ} (h : ∀ b, Has (f b) (v b)) {i j : β} (n : i ≠ j) {F : E × E → ℝ} {w} (k : Has F w) :
    Has (fun x : β → E => F (x i, x j) * ∏ b : {b // b ≠ i ∧ b ≠ j}, f b (x b)) (w * ∏ b : {b // b ≠ i ∧ b ≠ j}, v b) := by
  let e : Fin 2 ⊕ {b // b ≠ i ∧ b ≠ j} ≃ β := .ofBijective (Sum.elim ![i, j] Subtype.val) ⟨by
    --> ⊢ Injective (![i, j] ⊕ᵥ Subtype.val)
    refine Injective.sumElim (by intro a b; fin_cases a <;> fin_cases b <;> simp [n, n.symm]) Subtype.val_injective fun a b => by fin_cases a <;> simp [b.2.1.symm, b.2.2.symm],
    fun b => by
      --> b : β  ⊢ ∃ a, (![i, j] ⊕ᵥ Subtype.val) a = b
      by_cases x : b = i; exact ⟨.inl 0, x.symm⟩; by_cases y : b = j; exact ⟨.inl 1, y.symm⟩; /-> x : ¬b = i;  y : ¬b = j -/ exact ⟨.inr ⟨b, x, y⟩, rfl⟩⟩
  exact (((k.map (volume_preserving_finTwoArrow E)).pair (Has.pi fun b : {b // b ≠ i ∧ b ≠ j} => h b)).map (volume_measurePreserving_sumPiEquivProdPi fun _ => E)).map (volume_measurePreserving_piCongrLeft (fun _ => E) e).symm
end
def GE (A B C x : ℝ) := Real.exp (-A * x ^ 2 + B * x + C)
lemma ge_mul (A B C D E G x) : GE A B C x * GE D E G x = GE (A + D) (B + E) (C + G) x := by simp only [GE, ← Real.exp_add]; congr 1; /-> ⊢ -A * x ^ 2 + B * x + C + (-D * x ^ 2 + E * x + G) = -(A + D) * x ^ 2 + (B + E) * x + (C + G) -/ ring
lemma ge_sh {A : ℝ} (h : 0 < A) (B C x) : GE A B C x = Real.exp (B ^ 2 / (4 * A) + C) * Real.exp (-A * (x - B / (2 * A)) ^ 2) := by
  rw [GE, ← Real.exp_add]; congr 1; field_simp; /-> ⊢ A * (x * (-(A * x) + B) + C) * 4 * 2 ^ 2 = (B ^ 2 + A * C * 4) * 2 ^ 2 + -(4 * (A * x * 2 - B) ^ 2) -/ ring
lemma has_g {A : ℝ} (h : 0 < A) (B C) : Has (GE A B C) (gI A B C) :=
  (((Has.mk (integrable_exp_neg_mul_sq h) (integral_gaussian A)).map (measurePreserving_sub_right volume (B / (2 * A)))).mul _).of (fun x => (ge_sh h B C x).symm) (mul_comm _ _)
lemma has_k {A : ℝ} (h : 0 < A) (B C c d : ℝ) : Has (fun x => (x - c) * (x - d) * GE A B C x) (((B / (2 * A) - c) * (B / (2 * A) - d) + 1 / (2 * A)) * gI A B C) := by
  have i0 := integrable_exp_neg_mul_sq h; have i1 := integrable_mul_exp_neg_mul_sq h
  --> i0 : Integrable (fun x => Real.exp (-A * x ^ 2)) volume
  --> i1 : Integrable (fun x => x * Real.exp (-A * x ^ 2)) volume
  have i2 : Integrable fun x : ℝ => x ^ 2 * Real.exp (-A * x ^ 2) := by simpa using integrable_rpow_mul_exp_neg_mul_sq h (s := 2) (by norm_num)
  have D (x : ℝ) := ((hasDerivAt_pow 2 x).const_mul (-A)).exp
  --> D : ∀ (x : ℝ), HasDerivAt (fun x => Real.exp (-A * x ^ 2)) (Real.exp (-A * x ^ 2) * (-A * (↑2 * x ^ (2 - 1)))) x
  have z {f g : ℝ → ℝ} (a : Integrable f) (b : Integrable g) (d : ∀ x, HasDerivAt f (g x) x) : Has g 0 := ⟨b, integral_eq_zero_of_hasDerivAt_of_integrable d b a⟩
  have a := z i0 (i1.const_mul (-2 * A)) fun x => (D x).congr_deriv (by simp; /-> x : ℝ  ⊢ Real.exp (-(A * x ^ 2)) * (A * (2 * x)) = 2 * A * (x * Real.exp (-(A * x ^ 2))) -/ ring)
  --> a : Has (fun x => -2 * A * (x * Real.exp (-A * x ^ 2))) 0
  have b := z i1 (i0.fun_add (i2.const_mul (-2 * A))) fun x => ((hasDerivAt_id' x).fun_mul (D x)).congr_deriv (by simp; /-> x : ℝ  ⊢ x * (Real.exp (-(A * x ^ 2)) * (A * (2 * x))) = 2 * A * (x ^ 2 * Real.exp (-(A * x ^ 2))) -/ ring)
  --> b : Has (fun i => Real.exp (-A * i ^ 2) + -2 * A * (i ^ 2 * Real.exp (-A * i ^ 2))) 0
  refine (((((a.mul (B / A - c - d)).add b).map (measurePreserving_sub_right volume (B / (2 * A)))).mul (-Real.exp (B ^ 2 / (4 * A) + C) / (2 * A))).add ((has_g h B C).mul ((B / (2 * A) - c) * (B / (2 * A) - d) + 1 / (2 * A)))).of (fun x => ?_) (by simp)
  --> x : ℝ
  --> ⊢ -Real.exp (B ^ 2 / (4 * A) + C) / (2 * A) * ((B / A - c - d) * (-2 * A * ((x - B / (2 * A)) * Real.exp (-A * (x - B / (2 * A)) ^ 2))) + (Real.exp (-A * (x - B / (2 * A)) ^ 2) + -2 * A * ((x - B / (2 * A)) ^ 2 * Real.exp (-A * (x - B / (2 * A)) ^ 2)))) + … * GE A B C x = (x - c) * (x - d) * GE A B C x
  rw [ge_sh h]; generalize Real.exp _ = u; generalize Real.exp _ = v; field_simp; /-> u v : ℝ  ⊢ u * v * (-(-(2 * (B - A * c - A * d) * (2 * A * x - B)) + (2 * A + -(2 * A * x - B) ^ 2)) + ((B - 2 * A * c) * (B - 2 * A * d) + 2 * A)) = u * 2 ^ 2 * A ^ 2 * v * (x - c) * (x - d) -/ ring
lemma has_j {t A D : ℝ} (t0 : 0 ≤ t) (a : 0 < A) (d : 0 < D) (B C E G) : Has (fun p : ℝ × ℝ => Real.exp (-t * (p.1 - p.2) ^ 2) * (GE A B C p.1 * GE D E G p.2)) (gJ t A B C D E G) := by
  have I : Integrable fun p : ℝ × ℝ => Real.exp (-t * (p.1 - p.2) ^ 2) * (GE A B C p.1 * GE D E G p.2) :=
    ((has_g a B C).pair (has_g d E G)).i.bdd_mul (c := 1) (by fun_prop) (ae_of_all _ fun p => by simp; /-> p : ℝ × ℝ  ⊢ 0 ≤ t * (p.1 - p.2) ^ 2 -/ positivity)
  have p : 0 < D + t := by positivity
  refine ⟨I, (integral_prod _ I).trans (((has_g (A := A + t - t ^ 2 / (D + t)) (by field_simp; nlinarith) _ _).mul _).of (fun x => ?_) rfl).e⟩
  --> x : ℝ
  --> ⊢ √(Real.pi / (D + t)) * GE (A + t - t ^ 2 / (D + t)) (B + t * E / (D + t)) (C + G + E ^ 2 / (4 * (D + t))) x = ∫ (y : ℝ), Real.exp (-t * ((x, y).1 - (x, y).2) ^ 2) * (GE A B C (x, y).1 * GE D E G (x, y).2)
  refine ((has_g p (E + 2 * t * x) (-(A + t) * x ^ 2 + B * x + C + G)).of (fun y => ?_) ?_).e.symm
  --> y : ℝ  ⊢ GE (D + t) (E + 2 * t * x) (-(A + t) * x ^ 2 + B * x + C + G) y = …
  · simp only [GE, ← Real.exp_add]; congr 1; /-> ⊢ -(D + t) * y ^ 2 + (E + 2 * t * x) * y + (-(A + t) * x ^ 2 + B * x + C + G) = -t * (x - y) ^ 2 + (-A * x ^ 2 + B * x + C + (-D * y ^ 2 + E * y + G)) -/ ring
  --> ⊢ gI (D + t) (E + 2 * t * x) (-(A + t) * x ^ 2 + B * x + C + G) = …
  · unfold gI GE; congr 2; field_simp; /-> ⊢ (E + 2 * t * x) ^ 2 + 4 * (D + t) * (x * (-(x * (A + t)) + B) + C + G) = x * 4 * (-(x * ((D + t) * (A + t) - t ^ 2)) + ((D + t) * B + E * t)) + (4 * (D + t) * (C + G) + E ^ 2) -/ ring
abbrev R3 := Fin 3 → ℝ
def cu (x : XX) (i : Fin 17) : R3 := fun d => x (i, d)
lemma cu_mp : MeasurePreserving cu := by
  have m := (MeasurableEquiv.curry (Fin 17) (Fin 3) ℝ).symm.measurable
  --> m : Measurable ⇑(MeasurableEquiv.curry (Fin 17) (Fin 3) ℝ).symm
  refine MeasurePreserving.symm (MeasurableEquiv.curry (Fin 17) (Fin 3) ℝ).symm ⟨m, (Measure.pi_eq fun s h => ?_).symm⟩
  --> s : Fin 17 × Fin 3 → Set ℝ;  h : ∀ (i : Fin 17 × Fin 3), MeasurableSet (s i)
  --> ⊢ (Measure.map (⇑(MeasurableEquiv.curry (Fin 17) (Fin 3) ℝ).symm) volume) (Set.univ.pi s) = ∏ i, volume (s i)
  rw [Measure.map_apply m (.univ_pi h), show (MeasurableEquiv.curry (Fin 17) (Fin 3) ℝ).symm ⁻¹' Set.univ.pi s = Set.univ.pi fun i => Set.univ.pi fun d => s (i, d) by ext; /-> x✝ : Fin 17 → Fin 3 → ℝ  ⊢ x✝ ∈ … ↔ x✝ ∈ … -/ simp [MeasurableEquiv.curry, Equiv.curry]]
  --> ⊢ volume (Set.univ.pi fun i => Set.univ.pi fun d => s (i, d)) = ∏ i, volume (s i)
  simp only [volume_pi_pi, Fintype.prod_prod_type]
lemma pd_eq {ι : Type} [Fintype ι] [DecidableEq ι] {ψ : (ι → ℝ) → ℝ} (s : Sm ψ) {i x v} (h : HasDerivAt (fun t => ψ (update x i t)) v (x i)) : pd ψ i x = v := by
  simpa using ((pd_d s i x).d (x i)).unique h
lemma pd_at {ι : Type} [Fintype ι] [DecidableEq ι] {ψ : (ι → ℝ) → ℝ} (s : Sm ψ) (i x) : HasDerivAt (fun t => ψ (update x i t)) (pd ψ i x) (x i) := by
  simpa using (pd_d s i x).d (x i)
lemma pd_sum {ι β : Type} [Fintype ι] [DecidableEq ι] [Fintype β] {ψ : β → (ι → ℝ) → ℝ} (s : ∀ b, Sm (ψ b)) (c : β → ℝ) (i x) : pd (fun x => ∑ b, c b * ψ b x) i x = ∑ b, c b * pd (ψ b) i x :=
  pd_eq (ContDiff.sum fun b _ => contDiff_const.mul (s b)) (HasDerivAt.fun_sum fun b _ => (pd_at (s b) i x).const_mul _)
lemma d_prod {ι : Type} [Fintype ι] [DecidableEq ι] (f : ι → ℝ → ℝ) (g : ι → ℝ) (i : ι) {t v} (a : HasDerivAt (f i) v t) (b : ∀ j, j ≠ i → ∀ s, f j s = g j) :
    HasDerivAt (fun s => ∏ j, f j s) (∏ j, if j = i then v else g j) t := by
  simp only [← mul_prod_erase univ _ (mem_univ i), if_true]
  --> ⊢ HasDerivAt (fun s => f i s * ∏ j ∈ univ.erase i, f j s) (v * ∏ j ∈ univ.erase i, if j = i then v else g j) t
  rw [prod_congr rfl fun j h => if_neg (ne_of_mem_erase h)]
  --> ⊢ HasDerivAt (fun s => f i s * ∏ j ∈ univ.erase i, f j s) (v * (univ.erase i).prod g) t
  exact (a.mul_const _).congr_of_eventuallyEq (.of_forall fun s => congrArg _ (prod_congr rfl fun j h => b j (ne_of_mem_erase h) s))
section
variable {α : Type} [DecidableEq α] (φ : α → R3 → ℝ) (u : ℕ)
abbrev PM := Equiv.Perm (Fin 17)
def gd (σ : PM) := ∀ i, spn u (σ i) = spn u i
open Classical in
def sn (σ : PM) : ℝ := if gd u σ then ((Equiv.Perm.sign σ : ℤ) : ℝ) else 0
def so (σ : PM) := sn u σ / √(n2 (sn u))
lemma so_n : ∑ σ, so u σ ^ 2 = 1 := by
  have : 0 < n2 (sn u) := sum_pos' (fun _ _ => sq_nonneg _) ⟨1, mem_univ _, by simp [sn, gd]⟩
  simp only [so, div_pow, ← sum_div, Real.sq_sqrt this.le]; /-> ⊢ (∑ i, sn u i ^ 2) / n2 (sn u) = 1 -/ exact div_self this.ne'
lemma so_z {σ} (h : ¬gd u σ) : so u σ = 0 := by simp [so, sn, h]
lemma so_s (σ : PM) {i j} (n : i ≠ j) (h : spn u i = spn u j) : so u (σ * Equiv.swap i j) = -so u σ := by
  have e (k) : spn u (Equiv.swap i j k) = spn u k := by rw [Equiv.swap_apply_def]; /-> ⊢ spn u (if k = i then j else if k = j then i else k) = spn u k -/ grind
  have : gd u (σ * Equiv.swap i j) ↔ gd u σ := ⟨fun g k => by simpa [e] using g (Equiv.swap i j k), fun g k => by simp [g _, e]⟩
  by_cases g : gd u σ
  --> g : gd u σ
  · rw [so, so, sn, sn, if_pos g, if_pos (this.2 g), ← neg_div]; congr 1; /-> ⊢ ↑↑(Equiv.Perm.sign (σ * Equiv.swap i j)) = -↑↑(Equiv.Perm.sign σ) -/ simp [n]
  --> g : ¬gd u σ
  · rw [so_z u g, so_z u (mt this.1 g), neg_zero]
lemma so_av (f : PM → ℝ) (v : ℝ) (h : ∀ σ, gd u σ → f σ = so u σ ^ 2 * v) (z : ∀ σ, so u σ = 0 → f σ = 0) : ∑ σ, f σ = v := by
  rw [← one_mul v, ← so_n u, sum_mul]; refine sum_congr rfl fun σ _ => ?_
  --> σ : PM;  x✝ : σ ∈ univ  ⊢ f σ = so u σ ^ 2 * v
  by_cases g : gd u σ; exact h σ g; /-> g : ¬gd u σ -/ simp [z σ (so_z u g), so_z u g]
attribute [irreducible] so
def SL (o : Fin 17 → α) (x : XX) := ∑ σ : PM, so u σ * ∏ i, φ (o (σ i)) (cu x i)
lemma SL_a (o) {i j} (n : i ≠ j) (h : spn u i = spn u j) (x) : SL φ u o (x ∘ swp i j) = -SL φ u o x := by
  rw [SL, SL, ← Equiv.sum_comp (Equiv.mulRight (Equiv.swap i j)), ← sum_neg_distrib]; refine sum_congr rfl fun σ _ => ?_
  --> σ : Equiv.Perm (Fin 17);  x✝ : σ ∈ univ
  --> ⊢ so u ((Equiv.mulRight (Equiv.swap i j)) σ) * ∏ i_1, φ (o (((Equiv.mulRight (Equiv.swap i j)) σ) i_1)) (cu (x ∘ ⇑(swp i j)) i_1) = -(so u σ * ∏ i, φ (o (σ i)) (cu x i))
  rw [Equiv.coe_mulRight, so_s u σ n h, neg_mul, ← Equiv.prod_comp (Equiv.swap i j) fun i => φ (o (σ i)) (cu x i)]; /-> ⊢ -(so u σ * ∏ i_1, φ (o (((fun x => x * Equiv.swap i j) σ) i_1)) (cu (x ∘ ⇑(swp i j)) i_1)) = -(so u σ * ∏ i_1, φ (o (σ ((Equiv.swap i j) i_1))) (cu x ((Equiv.swap i j) i_1))) -/ rfl
variable {φ u}
lemma pr_s (s : ∀ a, Sm (φ a)) (c : Fin 17 → α) : Sm fun x : XX => ∏ i, φ (c i) (cu x i) := contDiff_prod fun i _ => (s _).comp (by unfold cu; /-> ⊢ ContDiff ℝ ↑⊤ fun x d => x (i, d) -/ fun_prop)
lemma SL_s (s : ∀ a, Sm (φ a)) (o) : Sm (SL φ u o) := ContDiff.sum fun _ _ => contDiff_const.mul (pr_s s _)
lemma SL_d (s : ∀ a, Sm (φ a)) (o i d x) : pd (SL φ u o) (i, d) x = ∑ σ : PM, so u σ * ∏ k, if k = i then pd (φ (o (σ i))) d (cu x i) else φ (o (σ k)) (cu x k) := by
  refine pd_eq (SL_s s o) (HasDerivAt.fun_sum fun σ _ => (d_prod _ _ i ?_ fun j n t => by congr 1; ext; simp [cu, n]).const_mul _)
  --> σ : PM;  x✝ : σ ∈ univ
  --> ⊢ HasDerivAt (fun t => φ (o (σ i)) (cu (update x (i, d) t) i)) (pd (φ (o (σ i))) d (cu x i)) (x (i, d))
  have e (t) : cu (update x (i, d) t) i = update (cu x i) d t := by ext; /-> ⊢ cu (update x (i, d) t) i x✝ = update (cu x i) d t x✝ -/ simp [cu, update_apply]
  simp only [e]; /-> ⊢ HasDerivAt (fun t => φ (o (σ i)) (update (cu x i) d t)) (pd (φ (o (σ i))) d (cu x i)) (x (i, d)) -/ exact pd_at (s _) d (cu x i)
lemma pm1 {σ τ : PM} (i) (h : ∀ k, k ≠ i → σ k = τ k) : τ = σ := by
  have a := σ.injective; have b := τ.injective; obtain ⟨l, e⟩ := τ.surjective (σ i)
  --> a : Injective ⇑σ;  b : Injective ⇑τ;  l : Fin 17;  e : τ l = σ i
  refine Equiv.ext fun k => ?_; have := h l; have := h k; have := @a l i; /-> k : Fin 17;  this✝¹ : l ≠ i → σ l = τ l;  this✝ : k ≠ i → σ k = τ k;  this : σ l = σ i → l = i  ⊢ τ k = σ k -/ grind
lemma pm2 {σ τ : PM} {i j} (h : ∀ k, k ≠ i ∧ k ≠ j → σ k = τ k) : τ = σ ∨ τ = σ * Equiv.swap i j := by
  obtain ⟨l, e⟩ := σ.surjective (τ j); have := τ.injective.eq_iff (a := l) (b := j); have := h l
  --> l : Fin 17;  e : σ l = τ j;  this✝ : τ l = τ j ↔ l = j;  this : l ≠ i ∧ l ≠ j → σ l = τ l
  by_cases x : l = j
  --> x : l = j
  · exact .inl (pm1 i fun k => by have := h k; /-> k : Fin 17;  this : k ≠ i ∧ k ≠ j → σ k = τ k  ⊢ k ≠ i → σ k = τ k -/ grind)
  --> x : ¬l = j
  · exact .inr (pm1 i fun k => by have := h k; simp only [Equiv.Perm.mul_apply, Equiv.swap_apply_def]; /-> k : Fin 17;  this : k ≠ i ∧ k ≠ j → σ k = τ k  ⊢ k ≠ i → σ (if k = i then j else if k = j then i else k) = τ k -/ grind)
variable (O : ∀ a b, Has (fun x => φ a x * φ b x) (if a = b then 1 else 0)) {o : Fin 17 → α} (I : ∀ i j, o i = o j → spn u i = spn u j → i = j)
include O
lemma SL_o (o p : Fin 17 → α) : Has (fun x => SL φ u o x * SL φ u p x) (∑ σ : PM, ∑ τ : PM, so u σ * so u τ * ∏ i, if o (σ i) = p (τ i) then 1 else 0) :=
  (Has.bil (w := fun _ => 1) (f := fun (σ : PM) x => ∏ i, φ (o (σ i)) (cu x i)) (g := fun (σ : PM) x => ∏ i, φ (p (σ i)) (cu x i)) _ _ fun σ τ => ((Has.pi fun i => O (o (σ i)) (p (τ i))).map cu_mp).of (fun x => by rw [one_mul, prod_mul_distrib]) rfl).of (fun _ => one_mul _) rfl
lemma SL_z {o p : Fin 17 → α} (c : α → Bool → ℕ) (h : ∑ i, c (o i) (spn u i) ≠ ∑ i, c (p i) (spn u i)) : Has (fun x => SL φ u o x * SL φ u p x) 0 := by
  refine (SL_o O o p).of (fun _ => rfl) (sum_eq_zero fun σ _ => sum_eq_zero fun τ _ => ?_)
  --> σ : PM;  x✝¹ : σ ∈ univ;  τ : PM;  x✝ : τ ∈ univ
  --> ⊢ (so u σ * so u τ * ∏ i, if o (σ i) = p (τ i) then 1 else 0) = 0
  by_cases a : gd u σ; swap; /-> a : ¬gd u σ -/ simp only [so_z u a, zero_mul]
  --> a : gd u σ
  by_cases b : gd u τ; swap; /-> b : ¬gd u τ -/ simp only [so_z u b, zero_mul, mul_zero]
  --> b : gd u τ
  rw [prod_boole, if_neg, mul_zero]; intro e; apply h
  --> e : ∀ i ∈ univ, o (σ i) = p (τ i)  ⊢ ∑ i, c (o i) (spn u i) = ∑ i, c (p i) (spn u i)
  rw [← Equiv.sum_comp σ, ← Equiv.sum_comp τ fun i => c (p i) _]; /-> ⊢ ∑ i, c (o (σ i)) (spn u (σ i)) = ∑ i, c (p (τ i)) (spn u (τ i)) -/ exact sum_congr rfl fun i m => by rw [e i m, a, b]
include I
omit O in lemma oi {σ τ : PM} (a : gd u σ) (b : gd u τ) {k} (h : o (σ k) = o (τ k)) : σ k = τ k := I _ _ h (by rw [a, b])
lemma SL_1 {w : R3 → ℝ} {χ : α → R3 → ℝ} {h : α → α → ℝ} (H : ∀ a b, Has (fun x => w x * (χ a x * χ b x)) (h a b)) :
    Has (fun x => ∑ i, w (cu x i) * (∑ σ : PM, so u σ * ∏ k, if k = i then χ (o (σ i)) (cu x i) else φ (o (σ k)) (cu x k)) ^ 2) (∑ i, h (o i) (o i)) := by
  simp only [sq]
  --> ⊢ Has (fun x => ∑ x_1, w (cu x x_1) * ((∑ σ, so u σ * ∏ k, if k = x_1 then χ (o (σ x_1)) (cu x x_1) else φ (o (σ k)) (cu x k)) * ∑ σ, so u σ * ∏ k, if k = x_1 then χ (o (σ x_1)) (cu x x_1) else φ (o (σ k)) (cu x k))) (∑ i, h (o i) (o i))
  refine (Has.sum fun i => Has.bil (v := fun σ τ : PM => ∏ k, if k = i then h (o (σ i)) (o (τ i)) else if o (σ k) = o (τ k) then 1 else 0) _ _ fun σ τ => ?_).of (fun _ => rfl) ?_
  --> i : Fin 17;  σ τ : PM
  --> ⊢ Has (fun x => w (cu x i) * ((∏ k, if k = i then χ (o (σ i)) (cu x i) else φ (o (σ k)) (cu x k)) * ∏ k, if k = i then χ (o (τ i)) (cu x i) else φ (o (τ k)) (cu x k))) (∏ k, if k = i then h (o (σ i)) (o (τ i)) else if o (σ k) = o (τ k) then 1 else 0)
  · refine ((Has.pi (f := fun k x => if k = i then w x * (χ (o (σ i)) x * χ (o (τ i)) x) else φ (o (σ k)) x * φ (o (τ k)) x) fun k => ?_).map cu_mp).of (fun x => ?_) rfl
    --> k : Fin 17
    --> ⊢ Has (fun x => if k = i then w x * (χ (o (σ i)) x * χ (o (τ i)) x) else φ (o (σ k)) x * φ (o (τ k)) x) (if k = i then h (o (σ i)) (o (τ i)) else if o (σ k) = o (τ k) then 1 else 0)
    · by_cases z : k = i <;> simp only [z, if_true, if_false]; /-> z : k = i  ⊢ Has (fun x => w x * (χ (o (σ i)) x * χ (o (τ i)) x)) (h (o (σ i)) (o (τ i))) -/ exacts [H _ _, O _ _]
    --> x : XX
    --> ⊢ (∏ b, if b = i then w (cu x b) * (χ (o (σ i)) (cu x b) * χ (o (τ i)) (cu x b)) else φ (o (σ b)) (cu x b) * φ (o (τ b)) (cu x b)) = …
    · rw [← Fintype.prod_ite_eq' i fun k => w (cu x k), ← prod_mul_distrib, ← prod_mul_distrib]; /-> ⊢ … = ∏ x_1, (if x_1 = i then w (cu x x_1) else 1) * ((if x_1 = i then χ (o (σ i)) (cu x i) else φ (o (σ x_1)) (cu x x_1)) * if x_1 = i then χ (o (τ i)) (cu x i) else φ (o (τ x_1)) (cu x x_1)) -/ exact prod_congr rfl fun k _ => by split_ifs with z <;> simp [z]
  --> ⊢ (∑ b, ∑ a, ∑ b_1, so u a * so u b_1 * ∏ k, if k = b then h (o (a b)) (o (b_1 b)) else if o (a k) = o (b_1 k) then 1 else 0) = ∑ i, h (o i) (o i)
  rw [sum_comm]; refine so_av u _ _ (fun σ a => ?_) fun σ z => by simp only [z, zero_mul, sum_const_zero]
  --> σ : PM;  a : gd u σ
  --> ⊢ (∑ x, ∑ b, so u σ * so u b * ∏ k, if k = x then h (o (σ x)) (o (b x)) else if o (σ k) = o (b k) then 1 else 0) = so u σ ^ 2 * ∑ i, h (o i) (o i)
  rw [← Equiv.sum_comp σ fun i => h (o i) (o i), mul_sum]; refine sum_congr rfl fun i _ => ?_
  --> i : Fin 17;  x✝ : i ∈ univ
  --> ⊢ (∑ b, so u σ * so u b * ∏ k, if k = i then h (o (σ i)) (o (b i)) else if o (σ k) = o (b k) then 1 else 0) = so u σ ^ 2 * h (o (σ i)) (o (σ i))
  rw [Fintype.sum_eq_single σ]; /-> ⊢ (so u σ * so u σ * ∏ k, if k = i then h (o (σ i)) (o (σ i)) else if o (σ k) = o (σ k) then 1 else 0) = so u σ ^ 2 * h (o (σ i)) (o (σ i)) -/ simp only [if_true, Fintype.prod_ite_eq', sq]
  --> ⊢ ∀ (x : PM), x ≠ σ → (so u σ * so u x * ∏ k, if k = i then h (o (σ i)) (o (x i)) else if o (σ k) = o (x k) then 1 else 0) = 0
  intro τ n; by_cases b : gd u τ; swap; /-> τ : PM;  n : τ ≠ σ;  b : ¬gd u τ  ⊢ (so u σ * so u τ * ∏ k, if k = i then h (o (σ i)) (o (τ i)) else if o (σ k) = o (τ k) then 1 else 0) = 0 -/ simp only [so_z u b, zero_mul, mul_zero]
  --> τ : PM;  n : τ ≠ σ;  b : gd u τ
  --> ⊢ (so u σ * so u τ * ∏ k, if k = i then h (o (σ i)) (o (τ i)) else if o (σ k) = o (τ k) then 1 else 0) = 0
  apply mul_eq_zero_of_right; by_contra e; /-> e : ¬(∏ k, if k = i then h (o (σ i)) (o (τ i)) else if o (σ k) = o (τ k) then 1 else 0) = 0  ⊢ False -/ exact n (pm1 i fun k z => oi I a b (by simpa [z] using prod_ne_zero_iff.1 e k (mem_univ _)))
lemma SL_w {w : R3 → ℝ} {h : α → α → ℝ} (H : ∀ a b, Has (fun x => w x * (φ a x * φ b x)) (h a b)) : Has (fun x => (∑ i, w (cu x i)) * SL φ u o x ^ 2) (∑ i, h (o i) (o i)) :=
  (SL_1 O I H).of (fun x => by rw [sum_mul]; refine sum_congr rfl fun i _ => congrArg (fun t => _ * t ^ 2) (sum_congr rfl fun σ _ => congrArg _ (prod_congr rfl fun k _ => by split_ifs with z <;> simp [z]))) rfl
lemma SL_n : Has (fun x => SL φ u o x * SL φ u o x) 1 :=
  ((SL_w O I (w := fun _ => 1) fun a b => (O a b).mul 1).mul (1 / 17)).of (fun x => by simp; ring) (by simp)
lemma SL_2 {w : R3 × R3 → ℝ} {h : α → α → α → α → ℝ} (H : ∀ a b c d, Has (fun x => w x * (φ a x.1 * φ b x.1) * (φ c x.2 * φ d x.2)) (h a b c d)) :
    Has (fun x => (∑ i, ∑ j, if i = j then 0 else w (cu x i, cu x j)) * SL φ u o x ^ 2) (∑ i, ∑ j, if i = j then 0 else h (o i) (o i) (o j) (o j) - if spn u i = spn u j then h (o i) (o j) (o j) (o i) else 0) := by
  simp only [sum_mul]
  --> ⊢ Has (fun x => ∑ x_1, ∑ i, (if x_1 = i then 0 else w (cu x x_1, cu x i)) * SL φ u o x ^ 2) …
  refine (Has.sum fun i => Has.sum (v := fun j => ∑ σ : PM, so u σ ^ 2 * if i = j then 0 else h (o (σ i)) (o (σ i)) (o (σ j)) (o (σ j)) - if spn u i = spn u j then h (o (σ i)) (o (σ j)) (o (σ j)) (o (σ i)) else 0) fun j => ?_).of (fun _ => rfl) ?_
  swap
  --> ⊢ (∑ b, ∑ b_1, ∑ σ, so u σ ^ 2 * if b = b_1 then 0 else h (o (σ b)) (o (σ b)) (o (σ b_1)) (o (σ b_1)) - if spn u b = spn u b_1 then h (o (σ b)) (o (σ b_1)) (o (σ b_1)) (o (σ b)) else 0) = ∑ i, …
  · rw [sum3]; simp only [← mul_sum]; refine so_av u _ _ (fun σ a => congrArg _ ?_) fun σ z => by rw [z]; /-> σ : PM;  z : so u σ = 0  ⊢ (0 ^ 2 * ∑ i, ∑ i_1, if i = i_1 then 0 else h (o (σ i)) (o (σ i)) (o (σ i_1)) (o (σ i_1)) - if spn u i = spn u i_1 then h (o (σ i)) (o (σ i_1)) (o (σ i_1)) (o (σ i)) else 0) = 0 -/ ring
    --> σ : PM;  a : gd u σ
    --> ⊢ (∑ i, ∑ i_1, if i = i_1 then 0 else h (o (σ i)) (o (σ i)) (o (σ i_1)) (o (σ i_1)) - if spn u i = spn u i_1 then h (o (σ i)) (o (σ i_1)) (o (σ i_1)) (o (σ i)) else 0) = …
    symm; rw [← Equiv.sum_comp σ]; sc; rw [← Equiv.sum_comp σ]; /-> x✝¹ : Fin 17;  x✝ : x✝¹ ∈ univ  ⊢ (∑ i, if σ x✝¹ = σ i then 0 else h (o (σ x✝¹)) (o (σ x✝¹)) (o (σ i)) (o (σ i)) - if spn u (σ x✝¹) = spn u (σ i) then h (o (σ x✝¹)) (o (σ i)) (o (σ i)) (o (σ x✝¹)) else 0) = ∑ i, if x✝¹ = i then 0 else h (o (σ x✝¹)) (o (σ x✝¹)) (o (σ i)) (o (σ i)) - if spn u x✝¹ = spn u i then h (o (σ x✝¹)) (o (σ i)) (o (σ i)) (o (σ x✝¹)) else 0 -/ simp only [a _, σ.injective.eq_iff]
  --> i j : Fin 17
  --> ⊢ Has (fun x => (if i = j then 0 else w (cu x i, cu x j)) * SL φ u o x ^ 2) (∑ σ, so u σ ^ 2 * if i = j then 0 else h (o (σ i)) (o (σ i)) (o (σ j)) (o (σ j)) - if spn u i = spn u j then h (o (σ i)) (o (σ j)) (o (σ j)) (o (σ i)) else 0)
  by_cases n : i = j
  --> n : i = j
  · simp only [n, if_true, mul_zero, zero_mul, sum_const_zero]; /-> ⊢ Has (fun x => 0) 0 -/ exact ⟨by simp, by simp⟩
  --> n : ¬i = j
  simp only [n, if_false, sq]
  --> ⊢ Has (fun x => w (cu x i, cu x j) * (SL φ u o x * SL φ u o x)) (∑ x, so u x * so u x * (h (o (x i)) (o (x i)) (o (x j)) (o (x j)) - if spn u i = spn u j then h (o (x i)) (o (x j)) (o (x j)) (o (x i)) else 0))
  have P (f : Fin 17 → ℝ) : ∏ k, f k = f i * f j * ∏ k : {k // k ≠ i ∧ k ≠ j}, f k := by
    rw [← prod_mul_prod_compl {i, j}, prod_pair n]; congr 1; /-> ⊢ ∏ i ∈ {i, j}ᶜ, f i = ∏ k, f ↑k -/ exact prod_subtype _ (by simp) f
  refine (Has.bil (w := fun x => w (cu x i, cu x j)) (f := fun (σ : PM) x => ∏ i, φ (o (σ i)) (cu x i)) (g := fun (σ : PM) x => ∏ i, φ (o (σ i)) (cu x i)) (so u) (so u) fun σ τ =>
    ((Has.two (fun k => O (o (σ k)) (o (τ k))) n (H (o (σ i)) (o (τ i)) (o (σ j)) (o (τ j)))).map cu_mp).of (fun x => by simp only [P, prod_mul_distrib]; ring) rfl).of (fun _ => rfl) (sum_congr rfl fun σ _ => ?_)
  --> σ : PM;  x✝ : σ ∈ univ
  --> ⊢ ∑ b, so u σ * so u b * (h (o (σ i)) (o (b i)) (o (σ j)) (o (b j)) * ∏ b_1, if o (σ ↑b_1) = o (b ↑b_1) then 1 else 0) = so u σ * so u σ * (h (o (σ i)) (o (σ i)) (o (σ j)) (o (σ j)) - if spn u i = spn u j then h (o (σ i)) (o (σ j)) (o (σ j)) (o (σ i)) else 0)
  by_cases a : gd u σ; swap; simp only [so_z u a, zero_mul, sum_const_zero]
  --> a : gd u σ
  rw [Fintype.sum_eq_add σ (σ * Equiv.swap i j) (by simpa using n)]
  --> ⊢ so u σ * so u σ * (… * ∏ b, if o (σ ↑b) = o (σ ↑b) then 1 else 0) + so u σ * so u (σ * Equiv.swap i j) * (h (o (σ i)) (o ((σ * Equiv.swap i j) i)) (o (σ j)) (o ((σ * Equiv.swap i j) j)) * ∏ b, if o (σ ↑b) = o ((σ * Equiv.swap i j) ↑b) then 1 else 0) = so u σ * so u σ * (h (o (σ i)) (o (σ i)) (o (σ j)) (o (σ j)) - …)
  · have e (k : {k // k ≠ i ∧ k ≠ j}) : Equiv.swap i j k = k := Equiv.swap_apply_of_ne_of_ne k.2.1 k.2.2
    simp only [Equiv.Perm.mul_apply, e, if_true, prod_const_one, Equiv.swap_apply_left, Equiv.swap_apply_right]; split_ifs with z
    --> z : spn u i = spn u j
    --> ⊢ so u σ * so u σ * (… * 1) + so u σ * so u (σ * Equiv.swap i j) * (… * 1) = so u σ * so u σ * (h (o (σ i)) (o (σ i)) (o (σ j)) (o (σ j)) - h (o (σ i)) (o (σ j)) (o (σ j)) (o (σ i)))
    · rw [so_s u σ n z]; /-> ⊢ … + so u σ * -so u σ * … = … -/ ring
    --> z : ¬spn u i = spn u j
    --> ⊢ so u σ * so u σ * (… * 1) + so u σ * so u (σ * Equiv.swap i j) * (… * 1) = so u σ * so u σ * (h (o (σ i)) (o (σ i)) (o (σ j)) (o (σ j)) - 0)
    · rw [so_z u (σ := σ * _) fun g => z (by simpa [a _] using g j)]; /-> ⊢ … + so u σ * 0 * … = … -/ ring
  --> ⊢ ∀ (x : PM), x ≠ σ ∧ x ≠ σ * Equiv.swap i j → so u σ * so u x * (h (o (σ i)) (o (x i)) (o (σ j)) (o (x j)) * ∏ b, if o (σ ↑b) = o (x ↑b) then 1 else 0) = 0
  intro τ m; by_cases b : gd u τ; swap; /-> τ : PM;  m : τ ≠ σ ∧ τ ≠ σ * Equiv.swap i j;  b : ¬gd u τ  ⊢ so u σ * so u τ * (h (o (σ i)) (o (τ i)) (o (σ j)) (o (τ j)) * ∏ b, if o (σ ↑b) = o (τ ↑b) then 1 else 0) = 0 -/ simp only [so_z u b, zero_mul, mul_zero]
  --> τ : PM;  m : τ ≠ σ ∧ τ ≠ σ * Equiv.swap i j;  b : gd u τ
  --> ⊢ so u σ * so u τ * (h (o (σ i)) (o (τ i)) (o (σ j)) (o (τ j)) * ∏ b, if o (σ ↑b) = o (τ ↑b) then 1 else 0) = 0
  iterate 2 apply mul_eq_zero_of_right
  --> ⊢ (∏ b, if o (σ ↑b) = o (τ ↑b) then 1 else 0) = 0
  by_contra e; /-> e : ¬(∏ b, if o (σ ↑b) = o (τ ↑b) then 1 else 0) = 0  ⊢ False -/ exact (pm2 fun k z => oi I a b (by simpa using prod_ne_zero_iff.1 e ⟨k, z⟩ (mem_univ _))).elim m.1 m.2
end
lemma En_q {n u} {ψ : Fin n → XX → ℝ} (H : ∀ b, St u (ψ b)) : IsQ fun c : Fin n → ℝ => En fun x => ∑ b, c b * ψ b x := by
  have v (a b) : Integrable fun x => VC x * (ψ a x * ψ b x) := by
    have := (VC_int (St.comb (ψ := ![ψ a, ψ b]) (u := u) (by simp [Fin.forall_fin_two, H]) 1)).1
    --> this : Integrable (fun x => VC x * (∑ b_1, 1 b_1 * ![ψ a, ψ b] b_1 x) ^ 2) volume
    exact (((this.sub (VC_int (H a)).1).sub (VC_int (H b)).1).div_const 2).congr (ae_of_all _ fun x => by simp; /-> x : XX  ⊢ (VC x * (ψ a x + ψ b x) ^ 2 - VC x * ψ a x ^ 2 - VC x * ψ b x ^ 2) / 2 = VC x * (ψ a x * ψ b x) -/ ring)
  refine ⟨fun a b => 2⁻¹ * (∑ p, ∫ x, pd (ψ a) p x * pd (ψ b) p x) + ∫ x, VC x * (ψ a x * ψ b x), fun a b => by simp only [mul_comm (ψ a _), mul_comm (pd (ψ a) _ _)], fun c => ?_⟩
  --> c : Fin n → ℝ
  --> ⊢ (fun c => En fun x => ∑ b, c b * ψ b x) c = qf (fun a b => (2⁻¹ * ∑ p, ∫ (x : Ix → ℝ), pd (ψ a) p x * pd (ψ b) p x) + ∫ (x : XX), VC x * (ψ a x * ψ b x)) c
  rw [qf_add, qf_mul, qf_sum]; simp only [En, Kin, sq, div_eq_inv_mul, pd_sum fun b => (H b).s]
  --> ⊢ (2⁻¹ * ∑ x, ∫ (x_1 : Ix → ℝ), (∑ b, c b * pd (ψ b) x x_1) * ∑ b, c b * pd (ψ b) x x_1) + ∫ (x : XX), VC x * ((∑ b, c b * ψ b x) * ∑ b, c b * ψ b x) = 2⁻¹ * ∑ c_1, qf (fun a b => ∫ (x : Ix → ℝ), pd (ψ a) c_1 x * pd (ψ b) c_1 x) c + qf (fun a b => ∫ (x : XX), VC x * (ψ a x * ψ b x)) c
  refine congrArg₂ _ (congrArg _ (sum_congr rfl fun p _ => ?_)) (int_comb _ v c c)
  --> p : Ix;  x✝ : p ∈ univ
  --> ⊢ ∫ (x : Ix → ℝ), (∑ b, c b * pd (ψ b) p x) * ∑ b, c b * pd (ψ b) p x = qf (fun a b => ∫ (x : Ix → ℝ), pd (ψ a) p x * pd (ψ b) p x) c
  simpa only [one_mul, qf] using int_comb (f := fun b => pd (ψ b) p) (fun _ => 1) (fun a b => kint ((H a).kd p) (by simp +contextual) (continuous_const.mul ((pd_c (H a).s p).mul (pd_c (H b).s p)))) c c
lemma ip_c {n u} {ψ : Fin n → XX → ℝ} (H : ∀ b, St u (ψ b)) (c d : Fin n → ℝ) : ∫ x, (∑ b, c b * ψ b x) * (∑ b, d b * ψ b x) = bf (fun a b => ∫ x, ψ a x * ψ b x) c d := by
  simpa only [one_mul, bf] using int_comb (f := ψ) (fun _ => 1) (fun a b => ((H a).im (H b)).const_mul 1) c d
lemma peierls {n u} (hn : n ≤ 10000) {ψ : Fin n → XX → ℝ} (H : ∀ b, St u (ψ b)) (B : ∀ c : Fin n → ℝ, ∫ x, (∑ b, c b * ψ b x) * (∑ b, c b * ψ b x) ≤ n2 c)
    (N : ∀ a, 0.99999 ≤ ∫ x, ψ a x * ψ a x) (e : Fin n → ℝ) (he : ∀ a, En (ψ a) ≤ e a ∧ e a ≤ 0) : ∃ Z ∈ ZS u, ∑ a, 0.99999 * Real.exp (-(e a + ENN) / 0.074) ≤ Z := by
  obtain ⟨v, l, o, K⟩ := spec (fun a b => ∫ x, ψ a x * ψ b x) fun a b => by simp only [mul_comm]
  --> v : Fin n → Fin n → ℝ;  l : Fin n → ℝ;  o : ONB v
  --> K : ∀ (a b : Fin n), ∫ (x : XX), ψ a x * ψ b x = ∑ s, l s * v s a * v s b
  have g (s t) : ∫ x, (∑ b, v s b * ψ b x) * (∑ b, v t b * ψ b x) = if s = t then l s else 0 := by
    rw [ip_c H]; simp only [K, mul_assoc, bf_sum, bf_mul, bf_one, dotProduct, o.1]; simp; /-> ⊢ (if t = s then l t else 0) = if s = t then l s else 0 -/ grind
  have l1 (s) : l s ≤ 1 := by simpa [g, n2, sq, o.1] using B (v s)
  have l0 (s) : 0 < l s := by
    have a := sum_le_sum fun a (_ : a ∈ univ) => N a
    --> a : ∑ i, 0.99999 ≤ ∑ i, ∫ (x : XX), ψ i x * ψ i x
    simp only [K] at a; rw [sum_comm] at a; simp [mul_assoc, ← mul_sum, o.1] at a
    --> a : ↑n * 0.99999 ≤ ∑ x, l x
    have b := single_le_sum (fun s _ => sub_nonneg.2 (l1 s)) (mem_univ s); simp at b
    --> b : 1 ≤ ↑n - ∑ x, l x + l s
    have : (n : ℝ) ≤ 10000 := by exact_mod_cast hn
    linarith
  obtain ⟨r, r0, rr⟩ : ∃ r : Fin n → ℝ, (∀ s, r s ≠ 0) ∧ ∀ s, l s = r s ^ 2 := ⟨fun s => √(l s), fun s => (Real.sqrt_pos.2 (l0 s)).ne', fun s => (Real.sq_sqrt (l0 s).le).symm⟩
  obtain ⟨φ, S, O, R⟩ : ∃ φ : Fin n → XX → ℝ, (∀ b, St u (φ b)) ∧ (∀ s t, ∫ x, φ s x * φ t x = if s = t then 1 else 0) ∧ ∀ a, ψ a = fun x => ∑ s, v s a * r s * φ s x := by
    refine ⟨fun s x => (r s)⁻¹ * ∑ b, v s b * ψ b x, fun s => by simp only [mul_sum, ← mul_assoc]; exact St.comb H _, fun s t => ?_, fun a => ?_⟩
    --> s t : Fin n
    --> ⊢ ∫ (x : XX), (fun s x => (r s)⁻¹ * ∑ b, v s b * ψ b x) s x * (fun s x => (r s)⁻¹ * ∑ b, v s b * ψ b x) t x = if s = t then 1 else 0
    · simp only [mul_mul_mul_comm (r s)⁻¹, integral_const_mul, g]; split_ifs with h; subst h; have := r0 s; rw [rr]; field_simp; /-> h : ¬s = t  ⊢ (r s)⁻¹ * (r t)⁻¹ * 0 = 0 -/ simp
    --> a : Fin n  ⊢ ψ a = fun x => ∑ s, v s a * r s * (fun s x => (r s)⁻¹ * ∑ b, v s b * ψ b x) s x
    · ext x; simp only [mul_assoc, mul_inv_cancel_left₀ (r0 _)]; simp only [mul_sum]; rw [sum_comm]; /-> x : XX  ⊢ ψ a x = ∑ y, ∑ x_1, v x_1 a * (v x_1 y * ψ y x) -/ simp [← mul_assoc, ← sum_mul, o.2]
  obtain ⟨w, p, D⟩ := (En_q S).diag
  --> w : Fin n → Fin n → ℝ;  p : ONB w
  --> D : ∀ (f : Fin n → ℝ), (En fun x => ∑ b, f b * φ b x) = ∑ s, (En fun x => ∑ b, w s b * φ b x) * (∑ a, w s a * f a) ^ 2
  refine ⟨_, ⟨n, fun t x => ∑ b, w t b * φ b x, ⟨fun t => St.comb S _, fun s t => by rw [ip_c S]; simp [O, bf, p.1]⟩, rfl⟩, ?_⟩
  --> ⊢ … ≤ ∑ a, Real.exp (-(En ((fun t x => ∑ b, w t b * φ b x) a) + ENN) / 74e-3)
  obtain ⟨E, hE⟩ : ∃ E : Fin n → ℝ, ∀ t, (En fun x => ∑ b, w t b * φ b x) = E t := ⟨_, fun _ => rfl⟩
  simp only [hE] at D ⊢
  --> D : ∀ (f : Fin n → ℝ), (En fun x => ∑ b, f b * φ b x) = ∑ x, E x * (∑ a, w x a * f a) ^ 2
  --> ⊢ ∑ a, 0.99999 * Real.exp (-(e a + ENN) / 74e-3) ≤ ∑ x, Real.exp (-(E x + ENN) / 74e-3)
  let M := fun a t => (∑ s, w t s * (v s a * r s)) ^ 2
  have m1 (t) : ∑ a, M a t ≤ 1 := by
    simp only [M, mul_left_comm (w _ _)]; rw [pars (v := fun a s => v s a) o.1]
    --> ⊢ (n2 fun x => w t x * r x) ≤ 1
    refine le_trans (sum_le_sum fun s _ => ?_) ((p.1 t t).trans (if_pos rfl)).le; have := l1 s; rw [rr] at this; /-> s : Fin n;  x✝ : s ∈ univ;  this : r s ^ 2 ≤ 1  ⊢ (fun x => w t x * r x) s ^ 2 ≤ w t s * w t s -/ nlinarith [sq_nonneg (w t s)]
  refine le_trans ?_ (sum_le_sum fun t _ => mul_le_of_le_one_left (Real.exp_nonneg _) (m1 t))
  --> ⊢ ∑ a, 0.99999 * Real.exp (-(e a + ENN) / 74e-3) ≤ ∑ i, (∑ a, M a i) * Real.exp (-(E i + ENN) / 74e-3)
  simp only [sum_mul]; rw [sum_comm]; refine sum_le_sum fun a _ => ?_
  --> a : Fin n;  x✝ : a ∈ univ
  --> ⊢ 0.99999 * Real.exp (-(e a + ENN) / 74e-3) ≤ ∑ x, M a x * Real.exp (-(E x + ENN) / 74e-3)
  have m2 : ∑ t, M a t = ∫ x, ψ a x * ψ a x := by simp only [M]; rw [pars p.2, K, n2]; simp only [rr]; /-> ⊢ ∑ a_1, (v a_1 a * r a_1) ^ 2 = ∑ x, r x ^ 2 * v x a * v x a -/ scr
  have m3 : ∑ t, E t * M a t ≤ e a := by have := (he a).1; /-> this : En (ψ a) ≤ e a -/ rwa [R a, D] at this
  have m4 : ∫ x, ψ a x * ψ a x ≤ 1 := by simpa [n2] using B fun t => if t = a then 1 else 0
  trans ((1 + e a / 0.074) * ∑ t, M a t - (∑ t, E t * M a t) / 0.074) * Real.exp (-(e a + ENN) / 0.074)
  --> ⊢ … ≤ ((1 + e a / 74e-3) * ∑ t, M a t - (∑ t, E t * M a t) / 74e-3) * Real.exp (-(e a + ENN) / 74e-3)
  · refine mul_le_mul_of_nonneg_right ?_ (Real.exp_nonneg _); rw [m2]; norm_num; /-> ⊢ 99999 / 100000 ≤ ((1 + e a / (37 / 500)) * ∫ (x : XX), ψ a x * ψ a x) - (∑ t, E t * M a t) / (37 / 500) -/ linarith [N a, mul_le_mul_of_nonpos_left m4 (he a).2]
  --> ⊢ ((1 + e a / 74e-3) * ∑ t, M a t - (∑ t, E t * M a t) / 74e-3) * Real.exp (-(e a + ENN) / 74e-3) ≤ …
  rw [mul_sum, sum_div, ← sum_sub_distrib, sum_mul]; refine sum_le_sum fun t _ => ?_
  --> t : Fin n;  x✝ : t ∈ univ
  --> ⊢ ((1 + e a / 74e-3) * M a t - E t * M a t / 74e-3) * Real.exp (-(e a + ENN) / 74e-3) ≤ M a t * Real.exp (-(E t + ENN) / 74e-3)
  rw [show -(E t + ENN) / 0.074 = (e a - E t) / 0.074 + -(e a + ENN) / 0.074 by ring, Real.exp_add, ← mul_assoc]
  --> ⊢ … ≤ M a t * Real.exp ((e a - E t) / 74e-3) * Real.exp (-(e a + ENN) / 74e-3)
  refine mul_le_mul_of_nonneg_right (le_trans (le_of_eq (by ring)) (mul_le_mul_of_nonneg_left (Real.add_one_le_exp _) (show 0 ≤ M a t from sq_nonneg _))) (Real.exp_nonneg _)
lemma stepf : ∃ s d : ℝ → ℝ, ContDiff ℝ (⊤ : ℕ∞) s ∧ (∀ t, HasDerivAt s (d t) t) ∧ (∀ t, 0 ≤ t → s t ^ 2 ≤ 1 ∧ 1 - 4 * t ≤ s t ^ 2 ∧ d t ^ 2 ≤ 4) ∧ ∀ t, 1 ≤ t → s t = 0 ∧ d t = 0 := by
  obtain ⟨b, c, p, l, z, i⟩ : ∃ b : ℝ → ℝ, ContDiff ℝ (⊤ : ℕ∞) b ∧ (∀ t, 0 ≤ b t) ∧ (∀ t, b t ≤ 2) ∧ support b = .Ioo 0 1 ∧ ∫ t, b t = 1 := by
    let b : ContDiffBump (1 / 2 : ℝ) := ⟨1 / 4, 1 / 2, by norm_num, by norm_num⟩
    refine ⟨b.normed volume, b.contDiff_normed, b.nonneg_normed, fun t => ?_, ?_, b.integral_normed⟩
    --> t : ℝ  ⊢ b.normed volume t ≤ 2
    · have := b.measure_closedBall_le_integral volume
      --> this : volume.real (Metric.closedBall (1 / 2) b.rIn) ≤ ∫ (x : ℝ), ↑b x
      rw [Real.volume_real_closedBall b.rIn_pos.le, show b.rIn = 1 / 4 from rfl] at this
      --> this : 2 * (1 / 4) ≤ ∫ (x : ℝ), ↑b x
      rw [ContDiffBump.normed, div_le_iff₀ b.integral_pos]; /-> ⊢ ↑b t ≤ 2 * ∫ (x : ℝ), ↑b x ∂volume -/ linarith [b.le_one (x := t)]
    --> ⊢ support (b.normed volume) = Set.Ioo 0 1
    · rw [b.support_normed_eq, Real.ball_eq_Ioo]; /-> ⊢ Set.Ioo (1 / 2 - b.rOut) (1 / 2 + b.rOut) = Set.Ioo 0 1 -/ norm_num [b]
  have D (t) := (c.continuous.integral_hasStrictDerivAt 0 t).hasDerivAt.const_sub 1
  --> D : ∀ (t : ℝ), HasDerivAt (fun x => 1 - ∫ (x : ℝ) in 0..x, b x) (-b t) t
  have one (t : ℝ) (h : 1 ≤ t) : ∫ x in 0..t, b x = 1 := by rw [intervalIntegral.integral_eq_integral_of_support_subset (by rw [z]; grind), i]
  refine ⟨_, _, contDiff_infty_iff_deriv.2 ⟨fun t => (D t).differentiableAt, by rw [funext fun t => (D t).deriv]; exact c.neg⟩, D, fun t h => ?_, fun t h => ⟨by simp [one t h], ?_⟩⟩
  --> t : ℝ;  h : 0 ≤ t
  --> ⊢ (1 - ∫ (x : ℝ) in 0..t, b x) ^ 2 ≤ 1 ∧ 1 - 4 * t ≤ (1 - ∫ (x : ℝ) in 0..t, b x) ^ 2 ∧ (-b t) ^ 2 ≤ 4
  · have x : 0 ≤ ∫ x in 0..t, b x := intervalIntegral.integral_nonneg h fun _ _ => p _
    have y := intervalIntegral.integral_mono_on (μ := volume) h (c.continuous.intervalIntegrable _ _) intervalIntegrable_const fun t _ => l t
    --> y : ∫ (u : ℝ) in 0..t, b u ≤ ∫ (u : ℝ) in 0..t, 2
    have w := intervalIntegral.integral_mono_interval (μ := volume) le_rfl h (by linarith : t ≤ t + 1) (ae_of_all _ p) (c.continuous.intervalIntegrable _ _)
    --> w : ∫ (x : ℝ) in 0..t, b x ≤ ∫ (x : ℝ) in 0..t + 1, b x
    rw [one (t + 1) (by linarith)] at w; simp at y; /-> w : ∫ (x : ℝ) in 0..t, b x ≤ 1;  y : ∫ (u : ℝ) in 0..t, b u ≤ t * 2 -/ refine ⟨?_, ?_, ?_⟩ <;> nlinarith [p t, l t]
  --> t : ℝ;  h : 1 ≤ t  ⊢ -b t = 0
  · have : t ∉ support b := by rw [z]; /-> ⊢ t ∉ Set.Ioo 0 1 -/ grind
    simpa using this
def t1d (d : Fin 3) (t : ℝ) := Real.exp (8 * t - 8 * LB d) + Real.exp (-8 * t - 8 * LB d)
def ta (x : XX) := ∑ p, t1d p.2 (x p)
lemma cutf : ∃ χ : XX → ℝ, Sm χ ∧ (∀ x, χ x ≠ 0 → ∀ p, |x p| < LB p.2) ∧ (∀ i j x, χ (x ∘ swp i j) = χ x) ∧ ∀ x, χ x ^ 2 ≤ 1 ∧ 1 - 4 * ta x ≤ χ x ^ 2 ∧ ∑ p, pd χ p x ^ 2 ≤ 256 * ta x := by
  obtain ⟨s, d, c, D, a, b⟩ := stepf
  --> s d : ℝ → ℝ;  c : ContDiff ℝ (↑⊤) s;  D : ∀ (t : ℝ), HasDerivAt s (d t) t
  --> a : ∀ (t : ℝ), 0 ≤ t → s t ^ 2 ≤ 1 ∧ 1 - 4 * t ≤ s t ^ 2 ∧ d t ^ 2 ≤ 4
  --> b : ∀ (t : ℝ), 1 ≤ t → s t = 0 ∧ d t = 0
  have p (d t) : 0 ≤ t1d d t := by unfold t1d; /-> ⊢ 0 ≤ Real.exp (8 * t - 8 * LB d) + Real.exp (-8 * t - 8 * LB d) -/ positivity
  have t0 (x) : 0 ≤ ta x := sum_nonneg fun _ _ => p _ _
  have l (x : XX) (q) : t1d q.2 (x q) ≤ ta x := single_le_sum (f := fun q : Ix => t1d q.2 (x q)) (fun _ _ => p _ _) (mem_univ q)
  have S : Sm fun x => s (ta x) := c.comp (by unfold ta t1d; /-> ⊢ ContDiff ℝ ↑⊤ fun x => ∑ p, (Real.exp (8 * x p - 8 * LB p.2) + Real.exp (-8 * x p - 8 * LB p.2)) -/ fun_prop)
  refine ⟨_, S, fun x n q => ?_, fun i j x => congrArg s (Equiv.sum_comp (swp i j) fun q => t1d q.2 (x q)), fun x => ⟨(a _ (t0 x)).1, (a _ (t0 x)).2.1, ?_⟩⟩
  --> x : XX;  n : s (ta x) ≠ 0;  q : Ix  ⊢ |x q| < LB q.2
  · have := (l x q).trans_lt (not_le.1 fun h => n (b _ h).1); unfold t1d at this
    --> this : Real.exp (8 * x q - 8 * LB q.2) + Real.exp (-8 * x q - 8 * LB q.2) < 1
    rw [abs_lt]; /-> ⊢ -LB q.2 < x q ∧ x q < LB q.2 -/ constructor <;> linarith [Real.add_one_le_exp (8 * x q - 8 * LB q.2), Real.add_one_le_exp (-8 * x q - 8 * LB q.2), Real.exp_pos (8 * x q - 8 * LB q.2), Real.exp_pos (-8 * x q - 8 * LB q.2)]
  --> x : XX  ⊢ ∑ p, pd (fun x => s (ta x)) p x ^ 2 ≤ 256 * ta x
  conv_rhs => rw [ta, mul_sum]
  --> ⊢ ∑ p, pd (fun x => s (ta x)) p x ^ 2 ≤ ∑ i, 256 * t1d i.2 (x i)
  refine sum_le_sum fun q _ => ?_
  --> q : Ix;  x✝ : q ∈ univ  ⊢ pd (fun x => s (ta x)) q x ^ 2 ≤ 256 * t1d q.2 (x q)
  have e (t) : ta (update x q t) = t1d q.2 t + ∑ k ∈ univ.erase q, t1d k.2 (x k) := by
    rw [ta, ← add_sum_erase _ _ (mem_univ q), update_self]; /-> ⊢ t1d q.2 t + ∑ x_1 ∈ univ.erase q, t1d x_1.2 (update x q t x_1) = t1d q.2 t + ∑ k ∈ univ.erase q, t1d k.2 (x k) -/ exact congrArg _ (sum_congr rfl fun k h => by rw [update_of_ne (ne_of_mem_erase h)])
  have E (c : ℝ) := (((hasDerivAt_id' (x q)).const_mul c).sub_const (8 * LB q.2)).exp
  --> E : ∀ (c : ℝ), HasDerivAt (fun x => Real.exp (c * x - 8 * LB q.2)) (Real.exp (c * x q - 8 * LB q.2) * (c * 1)) (x q)
  have T := (((E 8).fun_add (E (-8))).add_const _).congr_of_eventuallyEq (.of_forall e)
  --> T : HasDerivAt (fun x_1 => ta (update x q x_1)) (Real.exp (8 * x q - 8 * LB q.2) * (8 * 1) + Real.exp (-8 * x q - 8 * LB q.2) * (-8 * 1)) (x q)
  rw [pd_eq S ((D _).comp (x q) T), update_eq_self]
  --> ⊢ (d (ta x) * (Real.exp (8 * x q - 8 * LB q.2) * (8 * 1) + Real.exp (-8 * x q - 8 * LB q.2) * (-8 * 1))) ^ 2 ≤ 256 * t1d q.2 (x q)
  by_cases h : 1 ≤ ta x; /-> h : 1 ≤ ta x -/ simp [b _ h, p]
  --> h : ¬1 ≤ ta x
  have k := (l x q).trans (not_le.1 h).le
  --> k : t1d q.2 (x q) ≤ 1
  rw [mul_pow]; refine (mul_le_mul_of_nonneg_right (a _ (t0 x)).2.2 (sq_nonneg _)).trans ?_
  --> ⊢ 4 * … ^ 2 ≤ 256 * t1d q.2 (x q)
  unfold t1d at k ⊢; have y := Real.exp_pos (8 * x q - 8 * LB q.2); have z := Real.exp_pos (-8 * x q - 8 * LB q.2); /-> k : Real.exp (8 * x q - 8 * LB q.2) + Real.exp (-8 * x q - 8 * LB q.2) ≤ 1;  y : 0 < Real.exp (8 * x q - 8 * LB q.2);  z : 0 < Real.exp (-8 * x q - 8 * LB q.2)  ⊢ … ≤ 256 * (Real.exp (8 * x q - 8 * LB q.2) + Real.exp (-8 * x q - 8 * LB q.2)) -/ nlinarith [mul_pos y z]
lemma upper_abs {n u} (hn : n ≤ 10000) {v w : ℝ → ℝ} (cv : Continuous v) (cw : Continuous w) (h0 : ∀ s, 0 ≤ s → 0 ≤ v s ∧ w s ≤ 3000)
    (h1 : ∀ s, 0 < s → s ≤ 1100 → w s ≤ (√s)⁻¹ ∧ (√s)⁻¹ ≤ v s + 5e-7 * s⁻¹) (Φ : Fin n → XX → ℝ) (S : ∀ a, Sm (Φ a))
    (A : ∀ a i j, i ≠ j → spn u i = spn u j → ∀ x, Φ a (x ∘ swp i j) = -Φ a x) (O : ∀ a b, Has (fun x => Φ a x * Φ b x) (if a = b then 1 else 0))
    (e t : Fin n → ℝ) (T : ∀ a, Has (fun x => ta x * Φ a x ^ 2) (t a)) (te : ∀ a, e a ≤ 0 ∧ t a ≤ 1e-6)
    (E : ∀ a, Has (fun x => 0.50005 * ∑ p, pd (Φ a) p x ^ 2 + (1e7 * ta x + VV v w x) * Φ a x ^ 2) (e a)) : ∃ Z ∈ ZS u, ∑ a, 0.99999 * Real.exp (-(e a + ENN) / 0.074) ≤ Z := by
  obtain ⟨χ, s, b, y, c⟩ := cutf
  --> χ : XX → ℝ;  s : Sm χ;  b : ∀ (x : XX), χ x ≠ 0 → ∀ (p : Ix), |x p| < LB p.2
  --> y : ∀ (i j : Fin 17) (x : Ix → ℝ), χ (x ∘ ⇑(swp i j)) = χ x
  --> c : ∀ (x : XX), χ x ^ 2 ≤ 1 ∧ 1 - 4 * ta x ≤ χ x ^ 2 ∧ ∑ p, pd χ p x ^ 2 ≤ 256 * ta x
  have H (a) : St u fun x => χ x * Φ a x := ⟨s.mul (S a), fun x n => b x (left_ne_zero_of_mul n), fun i j h k x => by simp [y, A a i j h k]⟩
  refine peierls hn H (fun k => ?_) (fun a => ?_) e fun a => ⟨?_, (te a).1⟩
  --> k : Fin n → ℝ  ⊢ ∫ (x : XX), (∑ b, k b * (χ x * Φ b x)) * ∑ b, k b * (χ x * Φ b x) ≤ n2 k
  · refine ((Has.mk ((St.comb H k).im (St.comb H k)) rfl).le (Has.bil (w := fun _ => 1) k k fun a b => (O a b).mul 1) fun x => ?_).trans (by simp [n2, sq])
    --> x : XX
    --> ⊢ (∑ b, k b * (χ x * Φ b x)) * ∑ b, k b * (χ x * Φ b x) ≤ 1 * ((∑ a, k a * Φ a x) * ∑ b, k b * Φ b x)
    simp only [mul_left_comm (k _), ← mul_sum]; /-> ⊢ (χ x * ∑ i, k i * Φ i x) * (χ x * ∑ i, k i * Φ i x) ≤ 1 * ((∑ a, k a * Φ a x) * ∑ a, k a * Φ a x) -/ linarith [mul_le_mul_of_nonneg_right (c x).1 (sq_nonneg (∑ b, k b * Φ b x))]
  --> a : Fin n  ⊢ 0.99999 ≤ ∫ (x : XX), χ x * Φ a x * (χ x * Φ a x)
  · refine le_trans (by simp; linarith [(te a).2]) (((O a a).add ((T a).mul (-4))).le ⟨(H a).im (H a), rfl⟩ fun x => ?_)
    --> x : XX  ⊢ Φ a x * Φ a x + -4 * (ta x * Φ a x ^ 2) ≤ χ x * Φ a x * (χ x * Φ a x)
    linarith [mul_le_mul_of_nonneg_right (c x).2.1 (sq_nonneg (Φ a x))]
  --> a : Fin n  ⊢ (En fun x => χ x * Φ a x) ≤ e a
  have G {ψ} (H : St u ψ) : En ψ ≤ 0.500032 * Kin ψ + ∫ x, VV v w x * ψ x ^ 2 := by
    rw [En, (VC_int H).2, VV_i2 H cv cw, Kin, Fintype.sum_prod_type, mul_sum, sum_div, ← sum_add_distrib, ← sum_add_distrib]
    --> ⊢ ∑ x, ((∑ y, ∫ (x_1 : Ix → ℝ), pd ψ (x, y) x_1 ^ 2) / 2 + (∑ j < x, CI (ye x j) ψ - ∑ A, ZZ A * CI (yn x A) ψ)) ≤ ∑ x, ((0.500032 * ∑ y, ∫ (x_1 : Ix → ℝ), pd ψ (x, y) x_1 ^ 2) + ((∑ j < x, ∫ (x_1 : XX), v (n2 (ye x j x_1)) * ψ x_1 ^ 2) - ∑ A, ZZ A * ∫ (x_1 : XX), w (n2 (yn x A x_1)) * ψ x_1 ^ 2))
    refine sum_le_sum fun i _ => ?_
    --> i : Fin 17;  x✝ : i ∈ univ
    --> ⊢ (∑ y, ∫ (x : Ix → ℝ), pd ψ (i, y) x ^ 2) / 2 + (∑ j < i, CI (ye i j) ψ - ∑ A, ZZ A * CI (yn i A) ψ) ≤ (0.500032 * ∑ y, ∫ (x : Ix → ℝ), pd ψ (i, y) x ^ 2) + ((∑ j < i, ∫ (x : XX), v (n2 (ye i j x)) * ψ x ^ 2) - ∑ A, ZZ A * ∫ (x : XX), w (n2 (yn i A x)) * ψ x ^ 2)
    have B (x y : R3) (p : ∀ d, |x d| < LB d) (q : ∀ d, |y d| < LB d) : (n2 fun d => x d - y d) ≤ 1100 :=
      (sum_le_sum (g := fun d => (2 * LB d) ^ 2) fun d _ => by have a := abs_lt.1 (p d); have b := abs_lt.1 (q d); apply sq_le_sq' <;> linarith [a.1, a.2, b.1, b.2]).trans (by simp [Fin.sum_univ_three, LB]; /-> x y : R3;  p : ∀ (d : Fin 3), |x d| < LB d;  q : ∀ (d : Fin 3), |y d| < LB d  ⊢ (2 * 6.7) ^ 2 + (2 * 9.4) ^ 2 + (2 * 9.1) ^ 2 ≤ 1100 -/ norm_num)
    have a := sum_le_sum fun j (h : j ∈ Iio i) => CI_le H (re h) (w := fun x => v (n2 (ye i j x))) (cv.comp (re h).cn) (e := 5e-7) (by norm_num) fun x n => by
      --> hn : n✝ ≤ 10000;  Φ : Fin n✝ → XX → ℝ;  S : ∀ (a : Fin n✝), Sm (Φ a)
      --> A : ∀ (a : Fin n✝) (i j : Fin 17), i ≠ j → spn u i = spn u j → ∀ (x : Ix → ℝ), Φ a (x ∘ ⇑(swp i j)) = -Φ a x
      --> O : ∀ (a b : Fin n✝), Has (fun x => Φ a x * Φ b x) (if a = b then 1 else 0);  e t : Fin n✝ → ℝ
      --> T : ∀ (a : Fin n✝), Has (fun x => ta x * Φ a x ^ 2) (t a);  te : ∀ (a : Fin n✝), e a ≤ 0 ∧ t a ≤ 1e-6
      --> E : ∀ (a : Fin n✝), Has (fun x => 0.50005 * ∑ p, pd (Φ a) p x ^ 2 + (1e7 * ta x + VV v w x) * Φ a x ^ 2) (e a)
      --> H✝ : ∀ (a : Fin n✝), St u fun x => χ x * Φ a x;  a : Fin n✝;  j : Fin 17;  h : j ∈ Iio i;  x : XX
      --> n : ψ x ≠ 0  ⊢ (√(n2 (ye i j x)))⁻¹ ≤ v (n2 (ye i j x)) + 5e-7 * (n2 (ye i j x))⁻¹
      rcases (n2_nn (ye i j x)).eq_or_lt with z | z
      --> z : 0 = n2 (ye i j x)
      · simp [← z, h0]
      --> z : 0 < n2 (ye i j x)
      · exact (h1 _ z (B (cu x i) (cu x j) (fun d => H.b x n (i, d)) fun d => H.b x n (j, d))).2
    --> a : ∑ i_1 < i, CI (ye i i_1) ψ ≤ ∑ i_1 < i, ((∫ (x : XX), v (n2 (ye i i_1 x)) * ψ x ^ 2) + 4 * 5e-7 * ∑ d, ∫ (x : Ix → ℝ), pd ψ (i, d) x ^ 2)
    have b := sum_le_sum fun A (_ : A ∈ univ) => mul_le_mul_of_nonneg_left (CI_ge H (rn i A) (w := fun x => w (n2 (yn i A x))) (cw.comp (rn i A).cn) fun x n z =>
      (h1 _ z (B (cu x i) (RR A) (fun d => H.b x n (i, d)) fun d => by fin_cases A <;> fin_cases d <;> simp [RR, RZ, LB, abs_lt] <;> norm_num)).1) (ZZ_p A)
    --> b : ∑ i_1, ZZ i_1 * ∫ (x : XX), w (n2 (yn i i_1 x)) * ψ x ^ 2 ≤ ∑ i_1, ZZ i_1 * CI (yn i i_1) ψ
    simp only [sum_add_distrib, Function.comp, sum_const, Fin.card_Iio, nsmul_eq_mul] at a b
    --> a : ∑ i_1 < i, CI (ye i i_1) ψ ≤ (∑ x < i, ∫ (x_1 : XX), v (n2 (ye i x x_1)) * ψ x_1 ^ 2) + ↑↑i * (4 * 5e-7 * …)
    have p : 0 ≤ ∑ d, ∫ x, pd ψ (i, d) x ^ 2 := by positivity
    have q : ((i : ℕ) : ℝ) ≤ 16 := by exact_mod_cast Nat.le_of_lt_succ i.2
    linarith [mul_le_mul_of_nonneg_right q p]
  refine (G (H a)).trans ((((Has.sum fun p => ⟨(H a).id p, rfl⟩).mul _).add ⟨(H a).i2 (VV_c cv cw), rfl⟩).le (E a) fun x => ?_)
  --> x : Ix → ℝ
  --> ⊢ 0.500032 * ∑ b, pd (fun x => χ x * Φ a x) b x ^ 2 + VV v w x * (χ x * Φ a x) ^ 2 ≤ 0.50005 * ∑ p, pd (Φ a) p x ^ 2 + (1e7 * ta x + VV v w x) * Φ a x ^ 2
  obtain ⟨c1, c2, c3⟩ := c x
  --> c1 : χ x ^ 2 ≤ 1;  c2 : 1 - 4 * ta x ≤ χ x ^ 2;  c3 : ∑ p, pd χ p x ^ 2 ≤ 256 * ta x
  have k : ∑ p, pd (fun x => χ x * Φ a x) p x ^ 2 ≤ 1.00003 * ∑ p, pd (Φ a) p x ^ 2 + 40000 * Φ a x ^ 2 * ∑ p, pd χ p x ^ 2 := by
    rw [mul_sum, mul_sum, ← sum_add_distrib]; refine sum_le_sum fun p _ => ?_
    --> p : Ix;  x✝ : p ∈ univ
    --> ⊢ pd (fun x => χ x * Φ a x) p x ^ 2 ≤ 1.00003 * pd (Φ a) p x ^ 2 + 40000 * Φ a x ^ 2 * pd χ p x ^ 2
    rw [pd_eq (H a).s ((pd_at s p x).fun_mul (pd_at (S a) p x)), update_eq_self]
    --> ⊢ (pd χ p x * Φ a x + χ x * pd (Φ a) p x) ^ 2 ≤ 1.00003 * pd (Φ a) p x ^ 2 + 40000 * Φ a x ^ 2 * pd χ p x ^ 2
    linarith [sq_nonneg (35000 * pd χ p x * Φ a x - χ x * pd (Φ a) p x), sq_nonneg (pd χ p x * Φ a x), mul_le_mul_of_nonneg_right c1 (sq_nonneg (pd (Φ a) p x)), sq_nonneg (pd (Φ a) p x)]
  have V : -1e6 ≤ VV v w x := by
    refine le_trans ?_ (sum_le_sum fun i _ => sub_le_sub (sum_nonneg fun _ _ => (h0 _ (n2_nn _)).1) (sum_le_sum fun A _ => mul_le_mul_of_nonneg_left (h0 _ (n2_nn _)).2 (ZZ_p A)))
    --> ⊢ -1e6 ≤ ∑ i, (0 - ∑ i, ZZ i * 3000)
    simp only [← sum_mul, ZZ_s]; /-> ⊢ -1e6 ≤ ∑ x, (0 - 17 * 3000) -/ norm_num
  have p : 0 ≤ ∑ p, pd (Φ a) p x ^ 2 := by positivity
  have r : 20002 * ∑ p, pd χ p x ^ 2 + VV v w x * χ x ^ 2 ≤ 1e7 * ta x + VV v w x := by linarith [mul_nonneg (sub_nonneg.2 V) (sub_nonneg.2 c1)]
  have q : 0 ≤ Φ a x ^ 2 * ∑ p, pd χ p x ^ 2 := by positivity
  linarith [mul_le_mul_of_nonneg_right r (sq_nonneg (Φ a x))]
end
section

open Finset Matrix Function
set_option maxHeartbeats 1000000

open MeasureTheory
namespace Numerics
def pg (q f k : ℕ) := GE (ua q f k) (2 * (ua q f k * ux q f k)) (-(ua q f k * ux q f k ^ 2))
def p1 (q f : ℕ) (x : ℝ) := ∑ k : Fin (uc q f), uw q f k * pg q f k x
def p1' (q f : ℕ) (x : ℝ) := ∑ k : Fin (uc q f), uw q f k * (-2 * ua q f k * (x - ux q f k) * pg q f k x)
lemma p1_d (q f x) : HasDerivAt (p1 q f) (p1' q f x) x := HasDerivAt.fun_sum fun k _ =>
  (((((hasDerivAt_pow 2 x).const_mul _).fun_add ((hasDerivAt_id' x).const_mul _)).add_const _).exp.congr_deriv (by simp [pg, GE]; ring)).const_mul _
lemma pg_m (q f g k l x) : pg q f k x * pg q g l x = GE (uA q f g k l) (uB q f g k l) (uE q f g k l) x := by simp only [pg, ge_mul, uA, uB, uE, mul_add, neg_add]
def pb (m : Fin uNB) (x : R3) := ∏ d : Fin 3, p1 (d / 2) (ub m d) (x d)
lemma pb_s (m) : Sm (pb m) := contDiff_prod fun d _ => by unfold p1 pg GE; /-> ⊢ ContDiff ℝ ↑⊤ fun y => ∑ k, uw (↑d / 2) (ub ↑m ↑d) ↑k * Real.exp (-ua (↑d / 2) (ub ↑m ↑d) ↑k * y d ^ 2 + 2 * (ua (↑d / 2) (ub ↑m ↑d) ↑k * ux (↑d / 2) (ub ↑m ↑d) ↑k) * y d + -(ua (↑d / 2) (ub ↑m ↑d) ↑k * ux (↑d / 2) (ub ↑m ↑d) ↑k ^ 2)) -/ fun_prop
lemma pb_d (m e x) : pd (pb m) e x = ∏ d : Fin 3, if d = e then p1' (e / 2) (ub m e) (x e) else p1 (d / 2) (ub m d) (x d) :=
  pd_eq (pb_s m) (d_prod _ _ e (by simp only [update_self]; exact p1_d _ _ _) fun j n t => by rw [update_of_ne n])
def orb (a : Fin uN) (x : R3) := ∑ m : Fin uNB, uQ a m * pb m x
lemma orb_s (a) : Sm (orb a) := ContDiff.sum fun _ _ => contDiff_const.mul (pb_s _)
lemma uR_s (q f g h i t) : uR q (min f g) (max f g) (min h i) (max h i) t = uR q f g h i t := by
  have e (f g k l) : uA q f g k l = uA q g f l k ∧ uB q f g k l = uB q g f l k ∧ uE q f g k l = uE q g f l k := by unfold uA uB uE; /-> ⊢ ua q f k + ua q g l = ua q g l + ua q f k ∧ 2 * (ua q f k * ux q f k + ua q g l * ux q g l) = 2 * (ua q g l * ux q g l + ua q f k * ux q f k) ∧ -(ua q f k * ux q f k ^ 2 + ua q g l * ux q g l ^ 2) = -(ua q g l * ux q g l ^ 2 + ua q f k * ux q f k ^ 2) -/ refine ⟨?_, ?_, ?_⟩ <;> ring
  have a (h i) : uR q g f h i t = uR q f g h i t := by unfold uR; rw [sum_comm]; simp only [e g f, mul_comm (uw q g _) (uw q f _)]
  have b (f g) : uR q f g i h t = uR q f g h i t := by unfold uR; sc; sc; rw [sum_comm]; simp only [e i h, mul_comm (uw q i _) (uw q h _)]
  rcases le_total f g with x | x <;> rcases le_total h i with y | y <;> simp only [x, y, min_eq_left, min_eq_right, max_eq_left, max_eq_right, a, b]
variable (F : Facts)
include F
lemma uA_p (m n : Fin uNB) (d : Fin 3) (k : Fin (uc (d / 2) (ub m d))) (l : Fin (uc (d / 2) (ub n d))) : 0 < uA (d / 2) (ub m d) (ub n d) k l := by
  obtain ⟨a, b⟩ := f35 F; have q : (d : ℕ) / 2 < 2 := by omega
  --> a : ∀ q < 2, ∀ f < uF q, ∀ k < uc q f, 0 < ua q f k;  b : ∀ m < uNB, ∀ d < 3, ub m d < uF (d / 2)
  exact add_pos (a _ q _ (b m m.2 d d.2) k k.2) (a _ q _ (b n n.2 d d.2) l l.2)
lemma hO (m n : Fin uNB) (d : Fin 3) {t : ℝ} (h : 0 ≤ t) (b c) : Has (fun x => GE t b c x * (p1 (d / 2) (ub m d) x * p1 (d / 2) (ub n d) x)) (uO (d / 2) (ub m d) (ub n d) t b c) := by
  simp only [uO, sum_range, p1]; /-> ⊢ Has (fun x => GE t b c x * ((∑ k, uw (↑d / 2) (ub ↑m ↑d) ↑k * pg (↑d / 2) (ub ↑m ↑d) (↑k) x) * ∑ k, uw (↑d / 2) (ub ↑n ↑d) ↑k * pg (↑d / 2) (ub ↑n ↑d) (↑k) x)) (∑ i, ∑ i_1, uw (↑d / 2) (ub ↑m ↑d) ↑i * uw (↑d / 2) (ub ↑n ↑d) ↑i_1 * gI (uA (↑d / 2) (ub ↑m ↑d) (ub ↑n ↑d) ↑i ↑i_1 + t) (uB (↑d / 2) (ub ↑m ↑d) (ub ↑n ↑d) ↑i ↑i_1 + b) (uE (↑d / 2) (ub ↑m ↑d) (ub ↑n ↑d) ↑i ↑i_1 + c)) -/ exact Has.bil _ _ fun k l => (has_g (add_pos_of_pos_of_nonneg (uA_p F m n d k l) h) _ _).of (fun x => by rw [pg_m, ← ge_mul, mul_comm]) rfl
lemma hO3 (m n : Fin uNB) {t : ℝ} (h : 0 ≤ t) (b c : ℕ → ℝ) {w : R3 → ℝ} (e : ∀ x, ∏ d : Fin 3, GE t (b d) (c d) (x d) = w x) : Has (fun x => w x * (pb m x * pb n x)) (∏ d ∈ range 3, uO (d / 2) (ub m d) (ub n d) t (b d) (c d)) :=
  (Has.pi fun d => hO F m n d h (b d) (c d)).of (fun x => by simp only [prod_mul_distrib, e, pb]) (by rw [prod_range])
lemma gs (n k : ℕ) (hn : n < uN) (h : k < n) : bf (fm uN uN uGm) (fun i => uGS n i) (fun i => uGS k i) = 0 := by
  have s (a b : Fin uN) : fm uN uN uGm a b = fm uN uN uGm b a := by
    have e (m n : Fin uNB) : ∫ x, 1 * (pb m x * pb n x) = uS m n := (hO3 F m n le_rfl (fun _ => 0) (fun _ => 0) (by simp [GE])).e
    simp only [fm, uGm, sum_range, ← e]; rw [sum_comm]; /-> ⊢ ∑ y, ∑ x, uC ↑a ↑x * uC ↑b ↑y * ∫ (x_1 : R3), 1 * (pb x x_1 * pb y x_1) = ∑ x, ∑ x_1, uC ↑b ↑x * uC ↑a ↑x_1 * ∫ (x_2 : R3), 1 * (pb x x_2 * pb x_1 x_2) -/ simp only [mul_comm]
  induction n using Nat.strong_induction_on generalizing k with | _ n ih =>
  --> ih : ∀ m < n, ∀ (k : ℕ), m < uN → k < m → (bf (fm uN uN uGm) (fun i => uGS m ↑i) fun i => uGS k ↑i) = 0
  have e (m) : uGS n m = (if n = m then 1 else 0) - ∑ k ∈ range n, (∑ j ∈ range uN, uGm n j * uGS k j) / uNr k * uGS k m := by rw [uGS]; /-> ⊢ (if n = m then 1 else 0) - ∑ k ∈ range n, ((∑ j ∈ range uN, uGm n j * uGS k j) / ∑ i ∈ range uN, ∑ j ∈ range uN, uGS k i * uGm i j * uGS k j) * uGS k m = … -/ rfl
  have N : bf (fm uN uN uGm) (fun i => uGS k i) (fun i => uGS k i) = uNr k := by simp only [bf, fm, uNr, sum_range]
  trans (∑ j ∈ range uN, uGm n j * uGS k j) - ∑ l ∈ range n, (∑ j ∈ range uN, uGm n j * uGS l j) / uNr l * bf (fm uN uN uGm) (fun i => uGS l i) (fun i => uGS k i)
  --> ⊢ … = ∑ j ∈ range uN, uGm n j * uGS k j - ∑ l ∈ range n, (∑ j ∈ range uN, uGm n j * uGS l j) / uNr l * bf (fm uN uN uGm) (fun i => uGS l ↑i) fun i => uGS k ↑i
  · simp only [bf_r, dotProduct, e, sub_mul, sum_sub_distrib, ite_mul, zero_mul, one_mul, pick hn]; congr 1
    --> ⊢ xp (fm uN uN uGm) (fun i => uGS k ↑i) ⟨n, hn⟩ = ∑ j ∈ range uN, uGm n j * uGS k j
    · rw [sum_range]; /-> ⊢ xp (fm uN uN uGm) (fun i => uGS k ↑i) ⟨n, hn⟩ = ∑ i, uGm n ↑i * uGS k ↑i -/ rfl
    --> ⊢ ∑ x, (∑ k ∈ range n, (∑ j ∈ range uN, uGm n j * uGS k j) / uNr k * uGS k ↑x) * xp (fm uN uN uGm) (fun i => uGS k ↑i) x = ∑ x ∈ range n, (∑ j ∈ range uN, uGm n j * uGS x j) / uNr x * ∑ x_1, uGS x ↑x_1 * xp (fm uN uN uGm) (fun i => uGS k ↑i) x_1
    · simp only [sum_mul, mul_sum]; rw [sum_comm]; /-> ⊢ ∑ y ∈ range n, ∑ x, (∑ j ∈ range uN, uGm n j * uGS y j) / uNr y * uGS y ↑x * … = ∑ x ∈ range n, ∑ i, … * (uGS x ↑i * xp (fm uN uN uGm) (fun i => uGS k ↑i) i) -/ scr
  --> ⊢ (∑ j ∈ range uN, uGm n j * uGS k j - ∑ l ∈ range n, (∑ j ∈ range uN, uGm n j * uGS l j) / uNr l * bf (fm uN uN uGm) (fun i => uGS l ↑i) fun i => uGS k ↑i) = 0
  rw [sum_eq_single_of_mem k (mem_range.2 h), N, div_mul_cancel₀ _ (f36 F k (by omega)).ne', sub_self]
  --> ⊢ ∀ b ∈ range n, b ≠ k → ((∑ j ∈ range uN, uGm n j * uGS b j) / uNr b * bf (fm uN uN uGm) (fun i => uGS b ↑i) fun i => uGS k ↑i) = 0
  intro l m z; rw [mem_range] at m; apply mul_eq_zero_of_right; rcases z.lt_or_gt with y | y
  --> l : ℕ;  m : l < n;  z : l ≠ k;  y : l < k
  --> ⊢ (bf (fm uN uN uGm) (fun i => uGS l ↑i) fun i => uGS k ↑i) = 0
  · rw [bf_s s]; /-> ⊢ (bf (fm uN uN uGm) (fun i => uGS k ↑i) fun i => uGS l ↑i) = 0 -/ exact ih k h l (by omega) y
  --> l : ℕ;  m : l < n;  z : l ≠ k;  y : k < l
  --> ⊢ (bf (fm uN uN uGm) (fun i => uGS l ↑i) fun i => uGS k ↑i) = 0
  · exact ih l m k (by omega) y
lemma orb_o (a b) : Has (fun x => orb a x * orb b x) (if a = b then 1 else 0) := by
  have A (a b) : Has (fun x => orb a x * orb b x) (bf (fm uN uN uGm) (fun i => uGS a i) (fun i => uGS b i) / (√(uNr a) * √(uNr b))) := by
    have S (m n : Fin uNB) : Has (fun x => 1 * (pb m x * pb n x)) (uS m n) := hO3 F m n le_rfl (fun _ => 0) (fun _ => 0) (by simp [GE])
    refine (Has.bil (fun i : Fin uN => uGS a i / √(uNr a)) (fun i : Fin uN => uGS b i / √(uNr b)) fun i j => Has.bil (fun m : Fin uNB => uC i m) (fun m : Fin uNB => uC j m) S).of (fun x => ?_) ?_
    --> x : R3
    --> ⊢ 1 * ((∑ a_1, uGS ↑a ↑a_1 / √(uNr ↑a) * ∑ a, uC ↑a_1 ↑a * pb a x) * ∑ b_1, uGS ↑b ↑b_1 / √(uNr ↑b) * ∑ b, uC ↑b_1 ↑b * pb b x) = orb a x * orb b x
    · rw [one_mul]; /-> ⊢ … * … = orb a x * orb b x -/ congr 1 <;> simp only [orb, uQ, sum_range, sum_div, sum_mul, mul_sum] <;> rw [sum_comm] <;> scr
    --> ⊢ ∑ a_1, ∑ b_1, uGS ↑a ↑a_1 / √(uNr ↑a) * (uGS ↑b ↑b_1 / √(uNr ↑b)) * ∑ a, ∑ b, uC ↑a_1 ↑a * uC ↑b_1 ↑b * uS ↑a ↑b = … / (√(uNr ↑a) * √(uNr ↑b))
    · simp only [bf, fm, uGm, sum_range, sum_div]; sc; sc; /-> x✝² : x✝³ ∈ univ;  x✝ : x✝¹ ∈ univ  ⊢ uGS ↑a ↑x✝³ / √(uNr ↑a) * (uGS ↑b ↑x✝¹ / √(uNr ↑b)) * ∑ a, ∑ b, uC ↑x✝³ ↑a * uC ↑x✝¹ ↑b * uS ↑a ↑b = (uGS ↑a ↑x✝³ * ∑ i, ∑ i_1, uC ↑x✝³ ↑i * uC ↑x✝¹ ↑i_1 * uS ↑i ↑i_1) * uGS ↑b ↑x✝¹ / (√(uNr ↑a) * √(uNr ↑b)) -/ ring
  rcases lt_trichotomy a b with h | rfl | h
  --> h : a < b
  · exact (A b a).of (fun _ => mul_comm _ _) (by simp [gs F b a b.2 h, h.ne])
  --> ⊢ Has (fun x => orb a x * orb a x) (if a = a then 1 else 0)
  · have p := f36 F a a.2
    --> p : 0 < uNr ↑a
    exact (A a a).of (fun _ => rfl) (by rw [Real.mul_self_sqrt p.le, if_pos rfl, div_eq_one_iff_eq p.ne']; /-> ⊢ (bf (fm uN uN uGm) (fun i => uGS ↑a ↑i) fun i => uGS ↑a ↑i) = uNr ↑a -/ simp only [bf, fm, uNr, sum_range])
  --> h : b < a
  · exact (A a b).of (fun _ => rfl) (by simp [gs F a b a.2 h, h.ne'])
lemma hT (m n : Fin uNB) : Has (fun x => (∑ d, t1d d (x d)) * (pb m x * pb n x)) (uTl m n) := by
  simp only [uTl, sum_range, sum_mul, t1d, add_mul]
  --> ⊢ Has (fun x => ∑ x_1, (Real.exp (8 * x x_1 - 8 * LB x_1) * (pb m x * pb n x) + Real.exp (-8 * x x_1 - 8 * LB x_1) * (pb m x * pb n x))) (∑ i, (∏ d ∈ range 3, uO (d / 2) (ub (↑m) d) (ub (↑n) d) 0 (if d = ↑i then 8 else 0) (if d = ↑i then -8 * uL ↑i else 0) + ∏ d ∈ range 3, uO (d / 2) (ub (↑m) d) (ub (↑n) d) 0 (if d = ↑i then -8 else 0) (if d = ↑i then -8 * uL ↑i else 0)))
  refine Has.sum fun e => Has.add (hO3 F m n le_rfl _ _ fun x => ?_) (hO3 F m n le_rfl _ _ fun x => ?_) <;> fin_cases e <;> simp [Fin.prod_univ_three, GE, uL, LB, sub_eq_add_neg]
lemma hN (m n : Fin uNB) : Has (fun x => (∑ A, ZZ A * uvl (n2 fun d => x d - RR A d)) * (pb m x * pb n x)) (uNu m n) := by
  have z (A : Fin 3) : (if (A : ℕ) = 2 then 3 else 7) = ZZ A := by fin_cases A <;> simp [ZZ]
  have y (A d : Fin 3) : uP A d = RR A d := by fin_cases A <;> fin_cases d <;> simp [uP, RR, RZ]
  simp only [uNu, uvl, sum_range, sum_mul, z, mul_assoc (ZZ _), mul_assoc (unc _)]
  --> ⊢ Has (fun x => ∑ x_1, ZZ x_1 * ∑ x_2, unc ↑x_2 * (Real.exp (-unt ↑x_2 * n2 fun d => x d - RR x_1 d) * (pb m x * pb n x))) (∑ x, ZZ x * ∑ i, unc ↑i * ∏ d ∈ range 3, uO (d / 2) (ub (↑m) d) (ub (↑n) d) (unt ↑i) (2 * unt ↑i * uP (↑x) d) (-unt ↑i * uP (↑x) d ^ 2))
  refine Has.sum fun A => (Has.sum fun t : Fin uW => (hO3 F m n ((f37 F).2.1 t t.2).2 _ _ fun x => ?_).mul _).mul _
  --> A : Fin 3;  t : Fin uW;  x : R3
  --> ⊢ ∏ d, GE (unt ↑t) (2 * unt ↑t * uP ↑A ↑d) (-unt ↑t * uP ↑A ↑d ^ 2) (x d) = Real.exp (-unt ↑t * n2 fun d => x d - RR A d)
  simp only [GE, ← Real.exp_sum, n2, mul_sum, y]; congr 1; /-> ⊢ ∑ x_1, (-unt ↑t * x x_1 ^ 2 + 2 * unt ↑t * RR A x_1 * x x_1 + -unt ↑t * RR A x_1 ^ 2) = ∑ i, -unt ↑t * (x i - RR A i) ^ 2 -/ scr
lemma hK (e : Fin 3) (m n : Fin uNB) : Has (fun x => 1 * (pd (pb m) e x * pd (pb n) e x)) (∏ d : Fin 3, if d = e then uK (d / 2) (ub m d) (ub n d) else uO (d / 2) (ub m d) (ub n d) 0 0 0) := by
  refine (Has.pi (f := fun (d : Fin 3) x => if d = e then 1 * (p1' (d / 2) (ub m d) x * p1' (d / 2) (ub n d) x) else GE 0 0 0 x * (p1 (d / 2) (ub m d) x * p1 (d / 2) (ub n d) x)) fun d => ?_).of (fun x => ?_) rfl
  --> d : Fin 3
  --> ⊢ Has (fun x => if d = e then 1 * (p1' (↑d / 2) (ub ↑m ↑d) x * p1' (↑d / 2) (ub ↑n ↑d) x) else GE 0 0 0 x * (p1 (↑d / 2) (ub ↑m ↑d) x * p1 (↑d / 2) (ub ↑n ↑d) x)) (if d = e then uK (↑d / 2) (ub ↑m ↑d) (ub ↑n ↑d) else …)
  · split_ifs; swap; /-> h✝ : ¬d = e  ⊢ Has (fun x => …) (uO (↑d / 2) (ub ↑m ↑d) (ub ↑n ↑d) 0 0 0) -/ exact hO F m n d le_rfl 0 0
    --> h✝ : d = e
    --> ⊢ Has (fun x => 1 * (p1' (↑d / 2) (ub ↑m ↑d) x * p1' (↑d / 2) (ub ↑n ↑d) x)) (uK (↑d / 2) (ub ↑m ↑d) (ub ↑n ↑d))
    simp only [uK, sum_range, p1']; exact Has.bil _ _ fun k l => ((has_k (uA_p F m n d k l) _ _ _ _).mul _).of (fun x => by rw [← pg_m]; ring) rfl
  --> x : Fin 3 → ℝ
  --> ⊢ (∏ b, if b = e then 1 * (p1' (↑b / 2) (ub ↑m ↑b) (x b) * p1' (↑b / 2) (ub ↑n ↑b) (x b)) else GE 0 0 0 (x b) * (p1 (↑b / 2) (ub ↑m ↑b) (x b) * p1 (↑b / 2) (ub ↑n ↑b) (x b))) = 1 * (pd (pb m) e x * pd (pb n) e x)
  · rw [one_mul, pb_d, pb_d, ← prod_mul_distrib]; /-> ⊢ … = ∏ x_1, (if x_1 = e then p1' (↑e / 2) (ub ↑m ↑e) (x e) else p1 (↑x_1 / 2) (ub ↑m ↑x_1) (x x_1)) * if x_1 = e then p1' (↑e / 2) (ub ↑n ↑e) (x e) else p1 (↑x_1 / 2) (ub ↑n ↑x_1) (x x_1) -/ exact prod_congr rfl fun d _ => by split_ifs with h <;> simp [h, GE]
omit F in lemma bil2 {E α β γ δ : Type} [MeasureSpace E] [Fintype α] [Fintype β] [Fintype γ] [Fintype δ] {w : E → ℝ} {f : α → E → ℝ} {g : β → E → ℝ} {h : γ → E → ℝ} {k : δ → E → ℝ} {v : α → β → γ → δ → ℝ}
    (p : α → ℝ) (q : β → ℝ) (r : γ → ℝ) (s : δ → ℝ) (H : ∀ a b c d, Has (fun x => w x * (f a x * g b x) * (h c x * k d x)) (v a b c d)) :
    Has (fun x => w x * ((∑ a, p a * f a x) * ∑ a, q a * g a x) * ((∑ a, r a * h a x) * ∑ a, s a * k a x)) (∑ a, ∑ b, p a * q b * ∑ c, ∑ d, r c * s d * v a b c d) :=
  (Has.bil (w := fun x => w x * ((∑ a, r a * h a x) * ∑ a, s a * k a x)) (f := f) (g := g) p q fun a b => (Has.bil r s (H a b)).of (fun _ => mul_right_comm _ _ _) rfl).of (fun _ => mul_right_comm _ _ _) rfl
lemma hV (m n r s : Fin uNB) : Has (fun x : R3 × R3 => uvu (n2 fun d => x.1 d - x.2 d) * (pb m x.1 * pb n x.1) * (pb r x.2 * pb s x.2)) (uV m n r s) := by
  have A (t : Fin uT) (d : Fin 3) : Has (fun x : ℝ × ℝ => Real.exp (-urt t * (x.1 - x.2) ^ 2) * (p1 (d / 2) (ub m d) x.1 * p1 (d / 2) (ub n d) x.1) * (p1 (d / 2) (ub r d) x.2 * p1 (d / 2) (ub s d) x.2)) (uR (d / 2) (ub m d) (ub n d) (ub r d) (ub s d) t) := by
    simp only [uR, sum_range, p1]
    exact bil2 _ _ _ _ fun a b c e => (has_j ((f37 F).1 t t.2).2 (uA_p F m n d a b) (uA_p F r s d c e) _ _ _ _).of (fun x => by rw [pg_m, pg_m, ← mul_assoc]) rfl
  refine (Has.sum fun t : Fin uT => ((Has.pi (A t)).map (volume_measurePreserving_arrowProdEquivProdArrow ℝ ℝ (Fin 3)).symm).mul (urc t)).of (fun x => ?_) ?_
  --> x : (Fin 3 → ℝ) × (Fin 3 → ℝ)  ⊢ (long)
  · simp only [uvu, sum_range, sum_mul, n2, mul_sum, Real.exp_sum, prod_mul_distrib, mul_assoc, pb]; rfl
  --> ⊢ ∑ b, urc ↑b * ∏ b_1, uR (↑b_1 / 2) (ub ↑m ↑b_1) (ub ↑n ↑b_1) (ub ↑r ↑b_1) (ub ↑s ↑b_1) ↑b = uV ↑m ↑n ↑r ↑s
  · rw [uV, sum_range]; sc; simp [Fin.prod_univ_three, uRX, uRZ, uRX0, uRZ0, uR_s]; /-> x✝¹ : Fin uT;  x✝ : x✝¹ ∈ univ  ⊢ urc ↑x✝¹ * (uR 0 (ub (↑m) 0) (ub (↑n) 0) (ub (↑r) 0) (ub (↑s) 0) ↑x✝¹ * uR 0 (ub (↑m) 1) (ub (↑n) 1) (ub (↑r) 1) (ub (↑s) 1) ↑x✝¹ * uR 1 (ub (↑m) 2) (ub (↑n) 2) (ub (↑r) 2) (ub (↑s) 2) ↑x✝¹) = uR 0 (ub (↑m) 0) (ub (↑n) 0) (ub (↑r) 0) (ub (↑s) 0) ↑x✝¹ * uR 0 (ub (↑m) 1) (ub (↑n) 1) (ub (↑r) 1) (ub (↑s) 1) ↑x✝¹ * (urc ↑x✝¹ * uR 1 (ub (↑m) 2) (ub (↑n) 2) (ub (↑r) 2) (ub (↑s) 2) ↑x✝¹) -/ ring
lemma det_e (u D : ℕ) (o : Fin 17 → Fin uN) (e : ∀ i, (o i : ℕ) = uo u D i) (I : ∀ i j, o i = o j → spn u i = spn u j → i = j) :
    Has (fun x => ta x * SL orb u o x ^ 2) (∑ i ∈ range 17, uht (uo u D i)) ∧ Has (fun x => 0.50005 * ∑ p, pd (SL orb u o) p x ^ 2 + (1e7 * ta x + VV uvu uvl x) * SL orb u o x ^ 2) (uEn u D) := by
  let Q := fun (a : Fin uN) (m : Fin uNB) => uQ a m
  have T : Has (fun x => ta x * SL orb u o x ^ 2) (∑ i ∈ range 17, uht (uo u D i)) :=
    (SL_w (orb_o F) I fun a b => Has.bil (Q a) (Q b) (hT F)).of (fun x => by rw [ta, Fintype.sum_prod_type]; rfl) (by simp only [uht, uQQ, sum_range, Q, e])
  have N : Has _ (∑ i ∈ range 17, uhn (uo u D i)) := (SL_w (orb_o F) I fun a b => Has.bil (Q a) (Q b) (hN F)).of (fun x => rfl) (by simp only [uhn, uQQ, sum_range, Q, e])
  --> N : Has (fun x => (∑ i, ∑ A, ZZ A * uvl (n2 fun d => cu x i d - RR A d)) * SL orb u o x ^ 2) (∑ i ∈ range 17, uhn (uo u D i))
  have K : Has (fun x => ∑ p, pd (SL orb u o) p x ^ 2) (∑ i ∈ range 17, uhk (uo u D i)) := by
    refine (Has.sum fun d => SL_1 (orb_o F) I (w := fun _ => 1) (χ := fun a => pd (orb a) d) fun a b => (Has.bil (Q a) (Q b) (hK F d)).of (fun x => by unfold orb; simp only [pd_sum pb_s, Q]) rfl).of (fun x => ?_) ?_
    --> x : XX
    --> ⊢ ∑ b, ∑ i, 1 * (∑ σ, so u σ * ∏ k, if k = i then pd (orb (o (σ i))) b (cu x i) else orb (o (σ k)) (cu x k)) ^ 2 = ∑ p, pd (SL orb u o) p x ^ 2
    · rw [Fintype.sum_prod_type_right]; /-> ⊢ … = ∑ y, ∑ x_1, pd (SL orb u o) (x_1, y) x ^ 2 -/ simp only [SL_d orb_s, one_mul]
    --> ⊢ (∑ b, ∑ i, ∑ a, ∑ b_1, Q (o i) a * Q (o i) b_1 * ∏ d, if d = b then uK (↑d / 2) (ub ↑a ↑d) (ub ↑b_1 ↑d) else uO (↑d / 2) (ub ↑a ↑d) (ub ↑b_1 ↑d) 0 0 0) = ∑ i ∈ range 17, uhk (uo u D i)
    · simp only [uhk, uQQ, uKin, sum_range, prod_range, Fin.val_inj, mul_sum, Q, e]; rw [sum_comm]; sc; /-> x✝¹ : Fin 17;  x✝ : x✝¹ ∈ univ  ⊢ (∑ x, ∑ x_1, ∑ x_2, uQ (uo u D ↑x✝¹) ↑x_1 * uQ (uo u D ↑x✝¹) ↑x_2 * ∏ d, if d = x then uK (↑d / 2) (ub ↑x_1 ↑d) (ub ↑x_2 ↑d) else uO (↑d / 2) (ub ↑x_1 ↑d) (ub ↑x_2 ↑d) 0 0 0) = ∑ i, ∑ i_1, ∑ i_2, uQ (uo u D ↑x✝¹) ↑i * uQ (uo u D ↑x✝¹) ↑i_1 * ∏ x, if x = i_2 then uK (↑x / 2) (ub ↑i ↑x) (ub ↑i_1 ↑x) else uO (↑x / 2) (ub ↑i ↑x) (ub ↑i_1 ↑x) 0 0 0 -/ rw [← sum3]
  have V := SL_2 (orb_o F) I fun a b c d => bil2 (Q a) (Q b) (Q c) (Q d) (hV F)
  --> V : Has (fun x => (∑ i, ∑ j, if i = j then 0 else uvu (n2 fun d => (cu x i, cu x j).1 d - (cu x i, cu x j).2 d)) * SL orb u o x ^ 2) (∑ i, ∑ j, if i = j then 0 else ∑ a, ∑ b, Q (o i) a * Q (o i) b * ∑ c, ∑ d, Q (o j) c * Q (o j) d * uV ↑a ↑b ↑c ↑d - if spn u i = spn u j then ∑ a, ∑ b, Q (o i) a * Q (o j) b * ∑ c, ∑ d, Q (o j) c * Q (o i) d * uV ↑a ↑b ↑c ↑d else 0)
  refine ⟨T, ((((K.mul 0.50005).add (T.mul 10000000)).add (N.mul (-1))).add (V.mul 2⁻¹)).of (fun x => ?_) ?_⟩
  --> x : Ix → ℝ
  --> ⊢ … + 10000000 * (ta x * SL orb u o x ^ 2) + -1 * ((∑ i, ∑ A, ZZ A * uvl (n2 fun d => cu x i d - RR A d)) * SL orb u o x ^ 2) + 2⁻¹ * ((∑ i, ∑ j, if i = j then 0 else uvu (n2 fun d => (cu x i, cu x j).1 d - (cu x i, cu x j).2 d)) * SL orb u o x ^ 2) = 0.50005 * ∑ p, pd (SL orb u o) p x ^ 2 + …
  · have S (P : Fin 17 → Fin 17 → ℝ) (h : ∀ i j, P i j = P j i) : 2 * ∑ i, ∑ j ∈ Iio i, P i j = ∑ i, ∑ j, if i = j then 0 else P i j := by
      simp only [← filter_gt_eq_Iio, sum_filter, two_mul]; nth_rw 1 [sum_comm]; simp only [← sum_add_distrib]; sc; sc; grind
    dsimp only; rw [← S _ fun i j => by congr 1; unfold n2; scr]; unfold VV ye yn cu; rw [sum_sub_distrib]; /-> ⊢ … + -1 * ((∑ i, ∑ A, ZZ A * uvl (n2 fun d => x (i, d) - RR A d)) * SL orb u o x ^ 2) + 2⁻¹ * ((2 * ∑ i, ∑ j < i, uvu (n2 fun d => x (i, d) - x (j, d))) * SL orb u o x ^ 2) = … + (1e7 * ta x + (∑ x_1, ∑ j < x_1, uvu (n2 fun d => x (x_1, d) - x (j, d)) - ∑ x_1, ∑ A, ZZ A * uvl (n2 fun d => x (x_1, d) - RR A d))) * SL orb u o x ^ 2 -/ ring
  --> ⊢ (0.50005 * ∑ i ∈ range 17, uhk (uo u D i) + 10000000 * ∑ i ∈ range 17, uht (uo u D i) + -1 * ∑ i ∈ range 17, uhn (uo u D i) + 2⁻¹ * ∑ i, ∑ j, if i = j then 0 else ∑ a, ∑ b, Q (o i) a * Q (o i) b * ∑ c, ∑ d, Q (o j) c * Q (o j) d * uV ↑a ↑b ↑c ↑d - if spn u i = spn u j then ∑ a, ∑ b, Q (o i) a * Q (o j) b * ∑ c, ∑ d, Q (o j) c * Q (o i) d * uV ↑a ↑b ↑c ↑d else 0) = uEn u D
  rw [uEn, neg_one_mul, ← sub_eq_add_neg, div_eq_inv_mul]; refine congrArg _ (congrArg _ ?_)
  --> ⊢ (∑ i, …) = ∑ i ∈ range 17, ∑ j ∈ range 17, if i = j then 0 else uJ (uo u D i) (uo u D j) - if i < u ∧ j < u ∨ u ≤ i ∧ u ≤ j then uX (uo u D i) (uo u D j) else 0
  simp only [sum_range, Fin.val_inj]; refine sum_congr rfl fun i _ => sum_congr rfl fun j _ => if_congr .rfl rfl (congrArg₂ _ ?_ (if_congr (by simp only [spn, decide_eq_decide]; omega) ?_ rfl))
  --> i : Fin 17;  x✝¹ : i ∈ univ;  j : Fin 17;  x✝ : j ∈ univ  ⊢ … = uJ (uo u D ↑i) (uo u D ↑j)
  · simp only [uJ, uJ1, uQQ, sum_range, Q, e]
  --> i : Fin 17;  x✝¹ : i ∈ univ;  j : Fin 17;  x✝ : j ∈ univ  ⊢ … = uX (uo u D ↑i) (uo u D ↑j)
  · simp only [uX, uK1, uQQ, sum_range, Q, e, mul_sum]; sc; rw [sum3]; /-> x✝¹ : Fin uNB;  x✝ : x✝¹ ∈ univ  ⊢ ∑ c, ∑ a, ∑ b, uQ (uo u D ↑i) ↑x✝¹ * uQ (uo u D ↑j) ↑a * (uQ (uo u D ↑j) ↑b * uQ (uo u D ↑i) ↑c * uV ↑x✝¹ ↑a ↑b ↑c) = ∑ i_1, ∑ x, ∑ i_2, uQ (uo u D ↑i) ↑x✝¹ * uQ (uo u D ↑i) ↑i_1 * (uQ (uo u D ↑j) ↑x * uQ (uo u D ↑j) ↑i_2 * uV ↑x✝¹ ↑x ↑i_2 ↑i_1) -/ scr
theorem upper (u : ℕ) (h : u ∈ range 18) : ∃ Z ∈ ZS u, ∑ D ∈ range (uD u), 0.99999 * Real.exp (-(uEn u D + ENN) / 0.074) ≤ Z := by
  obtain ⟨n, H⟩ := f39 F u (mem_range.1 h); obtain ⟨a, b, c, d⟩ := f37 F
  --> n : uD u ≤ 10000
  --> H : ∀ D < uD u, uEn u D ≤ 0 ∧ ∑ i ∈ range 17, uht (uo u D i) ≤ 1e-6 ∧ (∀ i < 17, uo u D i < uN ∧ ∀ j < 17, i = j ∨ uo u D i ≠ uo u D j ∨ i < u ∧ u ≤ j ∨ j < u ∧ u ≤ i) ∧ ∀ E < D, ucode u D ≠ ucode u E
  --> a : ∀ t < uT, 0 ≤ urc t ∧ 0 ≤ urt t;  b : ∀ t < uW, 0 ≤ unc t ∧ 0 ≤ unt t;  c : uvl 0 ≤ 3000
  --> d : 1100 ≤ ugr (uG + 1)
  obtain ⟨o, e⟩ : ∃ o : Fin (uD u) → Fin 17 → Fin uN, ∀ D i, (o D i : ℕ) = uo u D i := ⟨fun D i => ⟨_, ((H D D.2).2.2.1 i i.2).1⟩, fun _ _ => rfl⟩
  have I (D i j) (x : o D i = o D j) (y : spn u i = spn u j) : i = j := by
    have := ((H D D.2).2.2.1 i i.2).2 j j.2; rw [← e, ← e] at this; simp only [spn, decide_eq_decide] at y; /-> this : ↑i = ↑j ∨ ↑(o D i) ≠ ↑(o D j) ∨ ↑i < u ∧ u ≤ ↑j ∨ ↑j < u ∧ u ≤ ↑i;  y : ↑i < u ↔ ↑j < u -/ omega
  have m1 : Antitone uvu := fun x y l => sum_le_sum fun t m => by obtain ⟨p, q⟩ := a t (mem_range.1 m); /-> x y : ℝ;  l : x ≤ y;  t : ℕ;  m : t ∈ range uT;  p : 0 ≤ urc t;  q : 0 ≤ urt t  ⊢ urc t * Real.exp (-urt t * y) ≤ urc t * Real.exp (-urt t * x) -/ exact mul_le_mul_of_nonneg_left (Real.exp_le_exp.2 (by nlinarith)) p
  have m2 : Antitone uvl := fun x y l => sum_le_sum fun t m => by obtain ⟨p, q⟩ := b t (mem_range.1 m); /-> x y : ℝ;  l : x ≤ y;  t : ℕ;  m : t ∈ range uW;  p : 0 ≤ unc t;  q : 0 ≤ unt t  ⊢ unc t * Real.exp (-unt t * y) ≤ unc t * Real.exp (-unt t * x) -/ exact mul_le_mul_of_nonneg_left (Real.exp_le_exp.2 (by nlinarith)) p
  have p1 (s) : 0 ≤ uvu s := sum_nonneg fun t m => mul_nonneg (a t (mem_range.1 m)).1 (Real.exp_nonneg _)
  have p2 (s) : 0 ≤ uvl s := sum_nonneg fun t m => mul_nonneg (b t (mem_range.1 m)).1 (Real.exp_nonneg _)
  have E (D : Fin (uD u)) := det_e F u D (o D) (e D) (I D)
  --> E : ∀ (D : Fin (uD u)), Has (fun x => ta x * SL orb u (o D) x ^ 2) (∑ i ∈ range 17, uht (uo u (↑D) i)) ∧ Has (fun x => 0.50005 * ∑ p, pd (SL orb u (o D)) p x ^ 2 + (1e7 * ta x + VV uvu uvl x) * SL orb u (o D) x ^ 2) (uEn u ↑D)
  rw [sum_range]
  --> ⊢ ∃ Z ∈ ZS u, ∑ i, 0.99999 * Real.exp (-(uEn u ↑i + ENN) / 74e-3) ≤ Z
  refine upper_abs n (v := uvu) (w := uvl) (by unfold uvu; fun_prop) (by unfold uvl; fun_prop) (fun s z => ⟨p1 s, (m2 z).trans c⟩) (fun s z l => ?_) (fun D => SL orb u (o D)) (fun _ => SL_s orb_s _)
    (fun _ _ _ n h => SL_a _ _ _ n h) (fun D G => ?_) _ _ (fun D => (E D).1) (fun D => ⟨(H D D.2).1, (H D D.2).2.1⟩) fun D => (E D).2
  --> s : ℝ;  z : 0 < s;  l : s ≤ 1100  ⊢ uvl s ≤ (√s)⁻¹ ∧ (√s)⁻¹ ≤ uvu s + 5e-7 * s⁻¹
  · obtain ⟨k, m, x, y⟩ := grid ugr uG s (by simpa [ugr] using z.le) (l.trans d)
    --> k : ℕ;  m : k < uG + 1;  x : ugr k ≤ s;  y : s ≤ ugr (k + 1)
    obtain ⟨A, B⟩ := f38 F k m; have r := Real.sqrt_pos.2 z
    --> A : uvl (ugr k) * √(ugr (k + 1)) ≤ 1
    --> B : 500000 ≤ uvu (ugr (k + 1)) ∨ 1 ≤ uvu (ugr (k + 1)) * √(ugr k);  r : 0 < √s
    refine ⟨by rw [← one_div, le_div_iff₀ r]; exact (mul_le_mul (m2 x) (Real.sqrt_le_sqrt y) r.le (p2 _)).trans A, ?_⟩
    --> ⊢ (√s)⁻¹ ≤ uvu s + 5e-7 * s⁻¹
    rcases B with B | B
    --> B : 500000 ≤ uvu (ugr (k + 1))
    · have : (√s)⁻¹ ^ 2 = s⁻¹ := by simp [z.le]
      linarith [m1 y, sq_nonneg ((√s)⁻¹ - 1000000)]
    --> B : 1 ≤ uvu (ugr (k + 1)) * √(ugr k)
    · refine le_add_of_le_of_nonneg ?_ (by positivity); rw [← one_div, div_le_iff₀ r]; /-> ⊢ 1 ≤ uvu s * √s -/ exact B.trans (mul_le_mul (m1 y) (Real.sqrt_le_sqrt x) (by simp) (p1 _))
  --> D G : Fin (uD u)  ⊢ Has (fun x => SL orb u (o D) x * SL orb u (o G) x) (if D = G then 1 else 0)
  split_ifs with z
  --> z : D = G  ⊢ Has (fun x => SL orb u (o D) x * SL orb u (o G) x) 1
  · subst z; /-> ⊢ Has (fun x => SL orb u (o D) x * SL orb u (o D) x) 1 -/ exact SL_n (orb_o F) (I D)
  --> z : ¬D = G  ⊢ Has (fun x => SL orb u (o D) x * SL orb u (o G) x) 0
  refine SL_z (orb_o F) (fun a s => 2 ^ (2 * (a : ℕ) + if s then 1 else 0)) ?_
  --> ⊢ ∑ i, 2 ^ (2 * ↑(o D i) + if spn u i = true then 1 else 0) ≠ ∑ i, 2 ^ (2 * ↑(o G i) + if spn u i = true then 1 else 0)
  have : ucode u D ≠ ucode u G := by rcases Ne.lt_or_gt z with y | y; /-> y : D < G -/ exacts [((H G G.2).2.2.2 D y).symm, (H D D.2).2.2.2 G y]
  simpa only [ucode, sum_range, e, spn, decide_eq_true_eq] using this
end Numerics
end
end
theorem main : Facts → Claim (-122.9303) ∧ ¬Claim (-116.3267) :=
  fun F => finish (Numerics.lower F) _ (Numerics.upper F) (f34 F) (f40 F)
```
